# BeH₂⁺: compton profile: bounds proved in Lean

## Problem

I want rigorous lower and upper bounds on the Fourier transform of the Compton profile in the ground state of the cluster BeH₂⁺ in a distorted geometry. That is the mean of Σ cos(pᵢ · s), where pᵢ is electron i's momentum in atomic units and s = (0, 1.5, 0) bohr. The Hamiltonian is the nonrelativistic Coulomb one, with fixed point nuclei, whose positions the Lean file below gives in bohr. If the lowest level is degenerate, I want the least value over its real wave functions.

## Result

The exact value is between 2.07719 and 2.44551. The bounds differ by 15% of the upper one.

## The claim in Lean 4

```lean
import Mathlib

open MeasureTheory

abbrev Space := EuclideanSpace ℝ (Fin 3)

/-- `N` quantum particles: their masses, their potential energy, and a condition on their wave function. -/
structure Particles (N : ℕ) where
  mass : Fin N → ℝ
  potential : (Fin N → Space) → ℝ
  Allowed : ((Fin N → Space) → ℝ) → Prop

def Particles.IsState {N : ℕ} (S : Particles N) (ψ : (Fin N → Space) → ℝ) : Prop :=
  ContDiff ℝ (⊤ : ℕ∞) ψ ∧ HasCompactSupport ψ ∧ S.Allowed ψ ∧ ∫ x, ψ x ^ 2 = 1

noncomputable def kinetic {N : ℕ} (mass : Fin N → ℝ) (ψ : (Fin N → Space) → ℝ)
    (x : Fin N → Space) : ℝ :=
  ∑ i, ∑ k, fderiv ℝ ψ x (Pi.single i (EuclideanSpace.single k 1)) ^ 2 / (2 * mass i)

noncomputable def Particles.energy {N : ℕ} (S : Particles N) (ψ : (Fin N → Space) → ℝ) : ℝ :=
  ∫ x, (kinetic S.mass ψ x + S.potential x * ψ x ^ 2)

noncomputable def Particles.groundEnergy {N : ℕ} (S : Particles N) : ℝ :=
  sInf (S.energy '' {ψ | S.IsState ψ})

/-- The Pauli principle for electrons, of which the first `up` have spin up and the rest spin down. -/
def Pauli {N : ℕ} (up : ℕ) (ψ : (Fin N → Space) → ℝ) : Prop :=
  ∀ i j : Fin N, i ≠ j → (i.val < up ↔ j.val < up) → ∀ x, ψ (x ∘ Equiv.swap i j) = -ψ x

/-- The Coulomb energy of electrons at `x`, among nuclei given as (charge, position). -/
noncomputable def coulomb {N : ℕ} (nuclei : List (ℝ × Space)) (x : Fin N → Space) : ℝ :=
  ∑ i, ((∑ j ∈ Finset.Iio i, 1 / ‖x i - x j‖) - (nuclei.map fun n => n.1 / ‖x i - n.2‖).sum)

/-- The Coulomb repulsion of the nuclei, with each pair counted once. -/
noncomputable def nuclearRepulsion : List (ℝ × Space) → ℝ
  | [] => 0
  | n :: rest => (rest.map fun m => n.1 * m.1 / ‖n.2 - m.2‖).sum + nuclearRepulsion rest

/-- `N` electrons, `up` of them with spin up, among fixed nuclei. -/
noncomputable def molecule (N up : ℕ) (nuclei : List (ℝ × Space)) : Particles N where
  mass _ := 1
  potential x := coulomb nuclei x + nuclearRepulsion nuclei
  Allowed := Pauli up

/-- The same particles, with a further condition on their wave function. -/
def Particles.restrict {N : ℕ} (S : Particles N) (P : ((Fin N → Space) → ℝ) → Prop) : Particles N :=
  { S with Allowed := fun ψ => S.Allowed ψ ∧ P ψ }

/-- The same particles, with `V` added to their potential energy. -/
def Particles.perturb {N : ℕ} (S : Particles N) (V : (Fin N → Space) → ℝ) : Particles N :=
  { S with potential := fun x => S.potential x + V x }

/-- The energy levels, by the min-max principle. They are counted from 0, with multiplicity. -/
noncomputable def Particles.level {N : ℕ} (S : Particles N) (k : ℕ) : ℝ :=
  sInf {E | ∃ ψ : Fin (k + 1) → (Fin N → Space) → ℝ, ∀ c : Fin (k + 1) → ℝ, ∑ a, c a ^ 2 = 1 →
    S.IsState (∑ a, c a • ψ a) ∧ S.energy (∑ a, c a • ψ a) ≤ E}

noncomputable def mean {N : ℕ} (f ψ : (Fin N → Space) → ℝ) : ℝ :=
  ∫ x, f x * ψ x ^ 2

/-- The value of `A` in the ground state, or its least value if there are several: the lower limit of
`A ψ` as the energy of `ψ` tends to the lowest. -/
noncomputable def Particles.groundValue {N : ℕ} (S : Particles N) (A : ((Fin N → Space) → ℝ) → ℝ) : ℝ :=
  sSup {a | ∃ ε > 0, ∀ ψ, S.IsState ψ → S.energy ψ ≤ S.groundEnergy + ε → a ≤ A ψ}

/-- The overlap of `ψ` with itself when one electron is moved by `s`, summed over the electrons. -/
noncomputable def autocorrelation {N : ℕ} (s : Space) (ψ : (Fin N → Space) → ℝ) : ℝ :=
  ∑ i, ∫ x, ψ x * ψ (Function.update x i (x i + s))

noncomputable def nuclei : List (ℝ × Space) :=
  [(4, !₂[-1.017, -0.018, 0]), (1, !₂[1.865, 0.666, 0]), (1, !₂[2.204, -0.596, 0])]

noncomputable def quantity : ℝ :=
  (molecule 5 3 nuclei).groundValue (autocorrelation !₂[0, 1.5, 0])

def Claim (bound : ℝ) : Prop :=
  bound ≤ quantity
```

## Numerical facts

These assertions were checked in ball arithmetic. The proof assumes them, as the proposition `Facts` about exact real numbers, with their definitions in the namespace `Numerics`. A body of `...` stands for an array in the certificate.

```python
bits = 100
PI = pi

# ---------- Gaussians ----------
def nM() -> Nat: ...
def nm() -> Nat: ...
def nP() -> Nat: ...
def nU() -> Nat: ...
def nF() -> Nat: ...
def nC() -> Nat: ...
def nK() -> Nat: ...
M = nM()
m = nm()
NP = nP()
NU = nU()
NF = nF()
NC = nC()
NK = nK()
NG = NU + NF + NC
def gl(i: Nat) -> Real: ...
def gc(i: Nat, d: Nat) -> Real: ...
@table(NG)
def ga(i: Nat) -> Real:
    return exp(gl(i))
def sq3(x: Real, y: Real, z: Real) -> Real:
    return x * x + y * y + z * z
def gn(a: Real) -> Real:
    return PI / a * sqrt(PI / a)
# The product of two Gaussians: its centre (d < 3), inverse exponent (d = 3) and integral (d = 4).
def pd(a: Real, ax: Real, ay: Real, az: Real, b: Real, bx: Real, by: Real, bz: Real, d: Nat) -> Real:
    return (a * ax + b * bx) / (a + b) if d == 0 else (a * ay + b * by) / (a + b) if d == 1 else (a * az + b * bz) / (a + b) if d == 2 else 1 / (a + b) if d == 3 else gn(a + b) * exp(-(a * b / (a + b) * sq3(ax - bx, ay - by, az - bz)))
def gk(g: Real, s: Real, r: Real) -> Real:
    t = 1 + g * s
    return exp(-(g * r / t)) / (t * sqrt(t))
def cl(s: Real, r: Real) -> Real:
    return erf(sqrt(r / s)) / sqrt(r) if 0.00000000000000000001 < r else 2 / sqrt(PI) / sqrt(s) * boys(0, r / s)
def gg(i: Nat, j: Nat, d: Nat) -> Real:
    return pd(ga(i), gc(i, 0), gc(i, 1), gc(i, 2), ga(j), gc(j, 0), gc(j, 1), gc(j, 2), d)
def gt(i: Nat, j: Nat) -> Real:
    u = ga(i) * ga(j) / (ga(i) + ga(j))
    return u * (3 - 2 * u * sq3(gc(i, 0) - gc(j, 0), gc(i, 1) - gc(j, 1), gc(i, 2) - gc(j, 2))) * gg(i, j, 4)
def dl(i: Nat, j: Nat, x: Real) -> Real:
    return x if i == j else 0

# ---------- The nuclei ----------
@table(3)
def ZN(n: Nat) -> Real:
    return real(4) if n == 0 else 1
@table(3, 3)
def RN(n: Nat, d: Nat) -> Real:
    return (-1.017 if n == 0 else 1.865 if n == 1 else 2.204) if d == 0 else (-0.018 if n == 0 else 0.666 if n == 1 else -0.596) if d == 1 else 0
def rep(a: Nat, b: Nat) -> Real:
    return ZN(a) * ZN(b) / sqrt(sq3(RN(a, 0) - RN(b, 0), RN(a, 1) - RN(b, 1), RN(a, 2) - RN(b, 2)))
EN = rep(0, 1) + rep(0, 2) + rep(1, 2)

# ---------- Radial kernels: u, w - cp, (w - cp)^2, a constant, and two majorants of 1/r ----------
def sc(i: Nat) -> Real: ...
e0 = sc(0)
cp = sc(1)
u0 = sc(2)
theta = sc(3)
Eup = sc(4)
def wb(j: Nat) -> Real: ...
def wg(j: Nat) -> Real: ...
def dn(k: Nat) -> Nat: ...
def d0(k: Nat) -> Real: ...
def db(k: Nat, j: Nat) -> Real: ...
def dg(k: Nat, j: Nat) -> Real: ...
def hardy(k: Nat) -> Real: ...
def kn(k: Nat) -> Nat:
    return 2 if k == 1 else 5 if k == 2 else 0 if k == 3 else dn(k)
@table(6)
def k0(k: Nat) -> Real:
    return -cp if k == 1 else cp * cp if k == 2 else e0 - cp if k == 3 else d0(k)
@table(6, 24)
def kb(k: Nat, j: Nat) -> Real:
    return wb(j % 2) if k == 1 else (-2 * cp * wb(j) if j < 2 else wb(j % 2) * wb(j % 2) if j < 4 else 2 * wb(0) * wb(1)) if k == 2 else db(k, j)
@table(6, 24)
def kg(k: Nat, j: Nat) -> Real:
    return abs(wg(j % 2)) if k == 1 else (abs(wg(j)) if j < 2 else abs(wg(j % 2)) + abs(wg(j % 2)) if j < 4 else abs(wg(0)) + abs(wg(1))) if k == 2 else abs(dg(k, j))
def grid(i: Nat) -> Real: ...
def nR() -> Nat: ...
def node(i: Nat) -> Real:
    return abs(grid(i // 1000) + (grid(i // 1000 + 1) - grid(i // 1000)) * (i % 1000) / 1000)
def klo(k: Nat, a: Real, b: Real) -> Real:
    return k0(k) + sum(kb(k, j) * exp(-(kg(k, j) * (b if 0 < kb(k, j) else a))) for j in range(kn(k)))
def ktail(k: Nat, a: Real) -> Real:
    return k0(k) + sum(min(kb(k, j), 0) * exp(-(kg(k, j) * a)) for j in range(kn(k)))
def wf(a: Real) -> Real:
    return wb(0) * exp(-(abs(wg(0)) * a)) + wb(1) * exp(-(abs(wg(1)) * a))
def ucheck(a: Real, b: Real) -> Real:
    return max(klo(0, a * a, b * b), 0) * (1 / b + e0 - wf(a * a))
def vcheck(k: Nat, a: Real, b: Real) -> Real:
    x = klo(k, a * a, b * b)
    return min(x * a, x * b) + abs(hardy(k)) / b
far = node(nR())
assert node(0) == 0 and 0 <= wb(0) and 0 <= wb(1) and wb(0) + wb(1) <= 2 * cp
assert all(1 <= ucheck(node(i), node(i + 1)) for i in range(nR()))
assert 1 <= max(ktail(0, far * far), 0) * (e0 - wf(far * far))
assert all(1 <= vcheck(4 + k, node(i), node(i + 1)) for k in range(2) for i in range(nR()))
assert all(1 <= ktail(4 + k, far * far) * far for k in range(2))

# ---------- The background charges, and the four one-electron forms: 1, T - V, W, A ----------
def nB(n: Nat) -> Nat: ...
def bq(n: Nat, j: Nat) -> Real: ...
def bc(n: Nat, j: Nat, d: Nat) -> Real: ...
WC = sum(wb(n) * (5 + sum(bq(n, i) * bq(n, j) * exp(-(abs(wg(n)) * sq3(bc(n, i, 0) - bc(n, j, 0), bc(n, i, 1) - bc(n, j, 1), bc(n, i, 2) - bc(n, j, 2)))) for i in range(nB(n)) for j in range(nB(n)))) / 2 for n in range(2))
def nk(n: Nat) -> Nat:
    return 4 + min(n, 1)
@table(4)
def tkin(t: Nat) -> Real:
    return 1 - sum(8 * ZN(n) * abs(hardy(nk(n))) for n in range(3)) if t == 1 else 0
def ng(t: Nat) -> Nat:
    return 1 if t == 0 else 3 if t == 1 else 2
def nt(t: Nat, n: Nat) -> Nat:
    return kn(nk(n)) + 1 if t == 1 else nB(n) if t == 2 else 1
def tc(t: Nat, n: Nat, j: Nat) -> Real:
    return 1 if t == 0 else -ZN(n) * (k0(nk(n)) if j == 0 else kb(nk(n), j - 1)) if t == 1 else wb(n) * bq(n, j) if t == 2 else 1 / 2
def te(t: Nat, n: Nat, j: Nat) -> Real:
    return (0 if j == 0 else kg(nk(n), j - 1)) if t == 1 else abs(wg(n)) if t == 2 else 0
def tp(t: Nat, n: Nat, j: Nat, d: Nat) -> Real:
    return bc(n, j, d) if t == 2 else RN(n, d)
def ts(t: Nat, n: Nat) -> Real:
    return (1.5 if n == 0 else -1.5) if t == 3 else 0

# ---------- A cover of the attractive potential by Gaussians: two inequalities on all of space ----------
def fc(n: Nat) -> Real: ...
def cgroup(h: Nat) -> Nat:
    return 6 if h == 0 else 1
def ccount(g: Nat) -> Nat:
    return NF if g == 0 else nt(1 + (g - 1) // 3, (g - 1) % 3)
@table(2, 6, NF, 5)
def CV(h: Nat, g: Nat, j: Nat, d: Nat) -> Real:
    t = 1 + (g - 1) // 3
    n = (g - 1) % 3
    return ((gc(NU + j, d) if d < 3 else ga(NU + j) if d == 3 else -fc(j) if h == 0 else fc(j) / ga(NU + j)) if g == 0 else (tp(t, n, j, d) if d < 3 else te(t, n, j) if d == 3 else -tc(t, n, j))) if j < ccount(g) else 0
# The test for a distant term is only a heuristic. The bound is valid whichever way it goes.
def fi(j: Nat, d: Nat) -> Nat: ...
def nd(a: Nat, b: Nat) -> Nat:
    return ((a - b) + (b - a)) * ((a - b) + (b - a))
@table(40)
def pow2(k: Nat) -> Nat:
    return 2 ** k
def rnd(k: Nat, x: Real) -> Nat:
    return 0 if k == 0 else pow2(k - 1) + rnd(k - 1, x - pow2(k - 1)) if pow2(k - 1) < x else rnd(k - 1, x)
tiny = exp(-12)
def flat(c: Real, a: Real, r: Real, p: Real) -> Real:
    return 0 if c < 0 else c * tiny if c < 1.0001 and 12 < a * (r * 0.5 - p * p) else c * exp(-(a * max(sqrt(r) - p, 0) ** 2))
def slope(c: Real, a: Real, r: Real, p: Real) -> Real:
    return 0 if 0.7123456789 < a * p * p else c * exp(-(a * r))
def level(c: Real, a: Real, r: Real, p: Real) -> Real:
    return flat(c, a, r, p) if 0.7123456789 < a * p * p else c * exp(-(a * r)) * (1 - a * p * p if c < 0 else exp(2 * a * sqrt(r) * p) - 2 * a * sqrt(r) * p)
@table(2, NF, 3)
def edge(e: Nat, j: Nat, d: Nat) -> Real:
    return CV(1, 0, j, d) + sqrt(12 / CV(1, 0, j, 3)) if e == 1 else CV(1, 0, j, d) - sqrt(12 / CV(1, 0, j, 3))
@table(NF)
def CT(j: Nat) -> Real:
    return max(CV(1, 0, j, 4), 0) * tiny
@table(2, NF)
def CN(h: Nat, j: Nat) -> Nat:
    return 2 if CV(h, 0, j, 4) < 0 else 1
def ball(h: Nat, x: Real, y: Real, z: Real, p: Real) -> Real:
    ix = rnd(14, 64 * x + 8000.3)
    iy = rnd(14, 64 * y + 8000.3)
    iz = rnd(14, 64 * z + 8000.3)
    x0 = x - p
    x1 = x + p
    y0 = y - p
    y1 = y + p
    z0 = z - p
    z1 = z + p
    @table(NF)
    def skip0(j: Nat) -> Nat:
        return CN(h, j) if fi(j, 3) < nd(ix, fi(j, 0)) + nd(iy, fi(j, 1)) + nd(iz, fi(j, 2)) else 0
    def skip(g: Nat, j: Nat) -> Nat:
        return skip0(j) if g == 0 else 0
    def dist(g: Nat, j: Nat) -> Real:
        return sq3(x - CV(h, g, j, 0), y - CV(h, g, j, 1), z - CV(h, g, j, 2))
    @table(cgroup(h), 24)
    def s0(g: Nat, j: Nat) -> Real:
        return slope(CV(h, g, j, 4), CV(h, g, j, 3), dist(g, j), p) if g != 0 and j < ccount(g) else 0
    def grad(d: Nat, v: Real) -> Real:
        return sum((slope(CV(h, g, j, 4), CV(h, g, j, 3), dist(g, j), p) if g == 0 else s0(g, j)) * CV(h, g, j, 3) * (v - CV(h, g, j, d)) if skip(g, j) == 0 else 0 for g in range(cgroup(h)) for j in range(ccount(g)))
    return sum(level(CV(h, g, j, 4), CV(h, g, j, 3), dist(g, j), p) if skip(g, j) == 0 else 0 if skip(g, j) == 2 else CT(j) if h == 1 and g == 0 and (edge(1, j, 2) < z0 or edge(1, j, 0) < x0 or x1 < edge(0, j, 0) or edge(1, j, 1) < y0 or y1 < edge(0, j, 1) or z1 < edge(0, j, 2)) else flat(CV(h, g, j, 4), CV(h, g, j, 3), dist(g, j), p) for g in range(cgroup(h)) for j in range(ccount(g))) + 2 * p * sqrt(sq3(grad(0, x), grad(1, y), grad(2, z)))
def target(h: Nat) -> Real:
    return u0 if h == 0 else theta
def cube(k: Nat, h: Nat, x: Real, y: Real, z: Real, s: Real) -> Nat:
    return 1 if k == 0 else 0 if ball(h, x + s / 2, y + s / 2, z + s / 2, 0.8661 * s) < target(h) else sum(cube(k - 1, h, x + a * (s / 2), y + b * (s / 2), z + c * (s / 2), s / 2) for a in range(2) for b in range(2) for c in range(2))
assert all(0 < fc(j) for j in range(NF))
assert all(abs(CV(h, g, j, d)) <= 20 for h in range(2) for g in range(cgroup(h)) for j in range(ccount(g)) for d in range(3))
assert all(sum(max(CV(h, g, j, 4), 0) * exp(-(CV(h, g, j, 3) * 3600)) for g in range(cgroup(h)) for j in range(ccount(g))) <= target(h) for h in range(2))
assert all(cube(40, h, -80 + real(a % 32) * 5, -80 + real(a // 32) * 5, real(c) * 5, 5) == 0 for h in range(2) for a in range(1024) for c in range(16))
def fm(j: Nat) -> Nat: ...
def bm(n: Nat, j: Nat) -> Nat: ...
assert all(fm(j) < NF and fm(fm(j)) == j and fc(fm(j)) == fc(j) and gl(NU + fm(j)) == gl(NU + j) and gc(NU + fm(j), 0) == gc(NU + j, 0) and gc(NU + fm(j), 1) == gc(NU + j, 1) and gc(NU + fm(j), 2) == -gc(NU + j, 2) for j in range(NF))
assert all(bm(n, j) < nB(n) and bm(n, bm(n, j)) == j and bq(n, bm(n, j)) == bq(n, j) and bc(n, bm(n, j), 0) == bc(n, j, 0) and bc(n, bm(n, j), 1) == bc(n, j, 1) and bc(n, bm(n, j), 2) == -bc(n, j, 2) for n in range(2) for j in range(nB(n)))

# ---------- Orthonormal orbitals ----------
def C0(p: Nat, a: Nat) -> Real: ...
@table(M, M)
def S1(p: Nat, b: Nat) -> Real:
    return sum(C0(p, a) * gg(a, b, 4) for a in range(M))
@table(M, M)
def S0(p: Nat, q: Nat) -> Real:
    return sum(C0(q, b) * S1(p, b) for b in range(M))
assert psd(M, lambda p, q: S0(p, q) - dl(p, q, 0.5))
@table(M + 1, M, M)
def GS(k: Nat, i: Nat, a: Nat) -> Real:
    return dl(i, a, 1) if k == 0 else GS(k - 1, i, a) - sum(GS(k - 1, i, b) * S0(b, k - 1) for b in range(M)) / sum(GS(k - 1, k - 1, b) * S0(b, k - 1) for b in range(M)) * GS(k - 1, k - 1, a) if k - 1 < i and a <= k - 1 else GS(k - 1, i, a)
@table(M, M)
def CO(p: Nat, a: Nat) -> Real:
    return sum(GS(M, p, q) * C0(q, a) for q in range(M)) / sqrt(sum(GS(M, p, b) * S0(b, p) for b in range(M)))

# ---------- The two certificates' parameters, and their generators O ----------
def par(k: Nat, i: Nat) -> Real: ...
def lam(k: Nat) -> Real:
    return par(k, 0)
def mu(k: Nat) -> Real:
    return par(k, 1)
def tau(k: Nat) -> Real:
    return par(k, 2)
@table(2)
def kap(k: Nat) -> Real:
    return tkin(1) - tau(k) - theta
assert all(0 <= tau(k) and 0 < kap(k) and mu(k) + u0 <= tau(k) * 50 - abs(lam(k)) for k in range(2))
assert all(mu(k) + u0 <= tau(k) * (i / 1000) ** 2 / 2 + lam(k) * cos(1.5 * (i / 1000)) - abs(lam(k)) * 0.0015 for k in range(2) for i in range(10000))
def O0(k: Nat, p: Nat, q: Nat) -> Real: ...
@table(2, m, m)
def OM(k: Nat, p: Nat, q: Nat) -> Real:
    return O0(k, p, q) - O0(k, q, p)
@table(2, M, M)
def OC(k: Nat, a: Nat, i: Nat) -> Real:
    return sum(OM(k, p, a) * CO(p, i) for p in range(m)) if a < m else 0

# ---------- The one-electron inequality ----------
def cnt(t: Nat) -> Nat:
    return NG if t == 0 else NU if t < 4 else 0
# A fast approximation to cl. The proof bounds its error, and the diagonal of the Gram matrix pays for it.
@table(1024)
def YB(i: Nat) -> Real:
    return i * 0.048828125
@table(1024)
def YC(i: Nat) -> Real:
    return (i + 0.5) * 0.048828125
@table(1024, 10)
def TB(i: Nat, k: Nat) -> Real:
    return 2 / sqrt(PI) * boys(k, YC(i)) / factorial(k)
def find(k: Nat, i: Nat, y: Real) -> Nat:
    return i if k == 0 else find(k - 1, i + pow2(k - 1) if YB(i + pow2(k - 1)) < y else i, y)
def horner(i: Nat, h: Real) -> Real:
    return TB(i, 0) + h * (TB(i, 1) + h * (TB(i, 2) + h * (TB(i, 3) + h * (TB(i, 4) + h * (TB(i, 5) + h * (TB(i, 6) + h * (TB(i, 7) + h * (TB(i, 8) + h * (TB(i, 9))))))))))
def near(s: Real, r: Real) -> Real:
    y = r / s
    i = find(10, 0, y)
    h = YC(i) - y
    return horner(i, h) / sqrt(s) if abs(h) < 0.0245 else cl(s, r)
def cla(s: Real, r: Real) -> Real:
    return 1 / sqrt(r) if 49.0 * s < r else near(s, r)
def tcl(t: Nat, i: Nat, n: Nat, j: Nat, d: Nat) -> Real:
    return (tc(t, n, j) if d == 4 else 1) * pd(te(t, n, j), tp(t, n, j, 0), tp(t, n, j, 1), tp(t, n, j, 2), ga(i), gc(i, 0), gc(i, 1) + ts(t, n), gc(i, 2), d)
@table(4, NG, 3, 24, 5)
def PC(t: Nat, i: Nat, n: Nat, j: Nat, d: Nat) -> Real:
    return tcl(t, i, n, j, d) if n < ng(t) and j < nt(t, n) else 0
def cov(x: Real, y: Real, z: Real, s: Real, l: Nat) -> Real:
    return gk(ga(l), s, sq3(x - gc(l, 0), y - gc(l, 1), z - gc(l, 2)))
@table(4, NG, NU)
def PO(t: Nat, i: Nat, l: Nat) -> Real:
    return sum(PC(t, i, n, j, 4) * cov(PC(t, i, n, j, 0), PC(t, i, n, j, 1), PC(t, i, n, j, 2), PC(t, i, n, j, 3), l) for n in range(ng(t)) for j in range(nt(t, n))) if i < cnt(t) else 0
def field(x: Real, y: Real, z: Real, s: Real, t: Nat, i: Nat) -> Real:
    return sum(PC(t, i, n, j, 4) * cla(s + PC(t, i, n, j, 3), sq3(x - PC(t, i, n, j, 0), y - PC(t, i, n, j, 1), z - PC(t, i, n, j, 2))) for n in range(ng(t)) for j in range(nt(t, n)))
def wt(t: Nat, i: Nat) -> Real:
    return sum(abs(PC(t, i, n, j, 4)) * (1 + 1 / sqrt(PC(t, i, n, j, 3))) for n in range(ng(t)) for j in range(nt(t, n)))
def gsum(t: Nat, i: Nat, u: Nat, l: Nat) -> Real:
    return sum(PC(t, i, n, j, 4) * field(PC(t, i, n, j, 0), PC(t, i, n, j, 1), PC(t, i, n, j, 2), PC(t, i, n, j, 3), u, l) for n in range(ng(t)) for j in range(nt(t, n)))
# Only one of each mirror-image pair of these sums is computed.
def gm(i: Nat) -> Nat: ...
assert all(gl(gm(i)) == gl(i) and gc(gm(i), 0) == gc(i, 0) and gc(gm(i), 1) == gc(i, 1) and gc(gm(i), 2) == -gc(i, 2) for i in range(NG))
def has(t: Nat, i: Nat, u: Nat, l: Nat) -> Nat:
    return 1 if t != 0 and l < cnt(u) and ((u < t and i * NG + l <= gm(i) * NG + gm(l)) or (u == t and l <= i and i * NG + l <= max(gm(i), gm(l)) * NG + min(gm(i), gm(l)))) else 0
@table(NU, 4, 4, NG)
def GA(i: Nat, t: Nat, u: Nat, l: Nat) -> Real:
    return gsum(t, i, u, l) if has(t, i, u, l) == 1 else 0
def glook(t: Nat, i: Nat, u: Nat, l: Nat) -> Real:
    return GA(i, t, u, l) if has(t, i, u, l) == 1 else GA(gm(i), t, u, gm(l)) if has(t, gm(i), u, gm(l)) == 1 else GA(gm(l), u, t, gm(i)) if has(u, gm(l), t, gm(i)) == 1 else gsum(t, i, u, l)
def gram(t: Nat, i: Nat, u: Nat, l: Nat) -> Real:
    return glook(t, i, u, l) / (2 * PI) + (tkin(1) * PO(t, i, l) if u == 1 else 0) + (tkin(1) * (PO(u, l, i) + tkin(u) * gt(i, l)) if t == 1 else 0) + (0.0000000000000000000001 * sum(cnt(v) for v in range(4)) * wt(t, i) ** 2 if t == u and i == l else 0)
@table(NG, NG)
def N0(i: Nat, l: Nat) -> Real:
    return gram(0, i, 0, l) if l <= i else 0
@table(NU, 3, 4, NG)
def N1(i: Nat, t: Nat, u: Nat, l: Nat) -> Real:
    return gram(t + 1, i, u, l) if l < cnt(u) and (u <= t or (u == t + 1 and l <= i)) else 0
def NN(t: Nat, i: Nat, u: Nat, l: Nat) -> Real:
    return (N0(i, l) if t == 0 else N1(i, t - 1, u, l)) if u < t or (u == t and l <= i) else (N0(l, i) if u == 0 else N1(l, u - 1, t, i))
@table(4, NG, NU)
def EV(t: Nat, i: Nat, l: Nat) -> Real:
    return PO(t, i, l) + tkin(t) * gt(i, l)
def UT(k: Nat, x: Nat, i: Nat) -> Real: ...
def XT(k: Nat, x: Nat, p: Nat) -> Real: ...
def bt(k: Nat, t: Nat) -> Real:
    return -mu(k) if t == 0 else lam(k) if t == 3 else 1
@table(NF)
def fw(n: Nat) -> Real:
    return fc(n) / gn(ga(NU + n))
@table(2, 4, NG, NK)
def EU(k: Nat, t: Nat, i: Nat, x: Nat) -> Real:
    return sum(UT(k, x, l) * EV(t, i, l) for l in range(NU)) if i < cnt(t) else 0
@table(2, NK, M)
def XC(k: Nat, x: Nat, a: Nat) -> Real:
    return sum(XT(k, x, p) * CO(p, a) for p in range(M))
@table(2, NK, NF)
def XF(k: Nat, x: Nat, n: Nat) -> Real:
    return fw(n) * EU(k, 0, NU + n, x)
@table(2, 4, NG, NU)
def NB(k: Nat, t: Nat, i: Nat, l: Nat) -> Real:
    return sum(bt(k, u) * NN(t, i, u, l) for u in range(4)) if i < cnt(t) else 0
@table(2, 4, NG, NK)
def NR(k: Nat, t: Nat, i: Nat, x: Nat) -> Real:
    return sum(XC(k, x, a) * NN(t, i, 0, a) for a in range(M)) - (sum(UT(k, x, l) * NB(k, t, i, l) for l in range(NU)) + sum(XF(k, x, n) * NN(t, i, 0, NU + n) for n in range(NF))) if i < cnt(t) else 0
@table(2, 4, NG, NK)
def NE(k: Nat, t: Nat, i: Nat, x: Nat) -> Real:
    return EU(k, t, i, x) + NR(k, t, i, x) / kap(k)
def EM(k: Nat, y: Nat, x: Nat) -> Real:
    return sum(XC(k, y, a) * EU(k, 0, a, x) for a in range(M)) + (sum(XC(k, y, a) * NE(k, 0, a, x) for a in range(M)) - (sum(UT(k, y, l) * sum(bt(k, u) * NE(k, u, l, x) for u in range(4)) for l in range(NU)) + sum(XF(k, y, n) * NE(k, 0, NU + n, x) for n in range(NF))))
NV = NF + NC
@table(2, NV + M, NK)
def CM(k: Nat, v: Nat, x: Nat) -> Real:
    return -NE(k, 0, NU + v, x) if v < NV else XT(k, x, v - NV) + sum(OC(k, v - NV, i) * NE(k, 1, i, x) for i in range(M))
@table(2, 2, NG, M)
def NZ(k: Nat, t: Nat, i: Nat, a: Nat) -> Real:
    return -sum(OC(k, a, l) * NN(t, i, 1, l) for l in range(M)) if i < cnt(t) else 0
def NA(k: Nat, t: Nat, i: Nat, w: Nat) -> Real:
    return NN(t, i, 0, NU + w) if w < NV else NZ(k, t, i, w - NV)
def GV(k: Nat, v: Nat, w: Nat) -> Real:
    return sum(CM(k, v, x) * CM(k, w, x) for x in range(NK)) - (NA(k, 0, NU + v, w) if v < NV else -sum(OC(k, v - NV, i) * NA(k, 1, i, w) for i in range(M))) / kap(k)
def lab(n: Nat) -> Nat: ...
def KA(k: Nat, e: Nat) -> Real: ...
def KR(k: Nat, e: Nat) -> Nat: ...
def KS(k: Nat, e: Nat, r: Nat) -> Real: ...
def KP(k: Nat, e: Nat, r: Nat) -> Real: ...
def KL(k: Nat, n: Nat, r: Nat) -> Real: ...
def row(n: Nat) -> Nat: ...
def side(n: Nat) -> Nat: ...
def oh(k: Nat, n: Nat, p: Nat) -> Real: ...
def op(p: Nat) -> Real: ...
def nKR() -> Nat: ...
def KD(k: Nat, n: Nat) -> Real: ...
@table(2, NC, M)
def oo(k: Nat, n: Nat, p: Nat) -> Real:
    return oh(k, row(n), p) * op(p) ** side(n)
@table(2, 2, NC, nKR())
def KF(k: Nat, s: Nat, n: Nat, r: Nat) -> Real:
    return KL(k, row(n), r) * KP(k, lab(n), r) ** side(n) * KS(k, lab(n), r) ** s
@table(2, NC, NC)
def KT(k: Nat, n: Nat, l: Nat) -> Real:
    return KA(k, lab(n)) * N0(NU + NF + n, NU + NF + l) + dl(n, l, KD(k, n)) + sum(KF(k, 0, n, r) * KF(k, 1, l, r) for r in range(KR(k, lab(n)))) if lab(n) == lab(l) and l <= n else 0
def KK(k: Nat, n: Nat, l: Nat) -> Real:
    return KT(k, max(n, l), min(n, l)) if lab(n) == lab(l) else 0
def XX(k: Nat, p: Nat, q: Nat) -> Real: ...
@table(M, M)
def DH(i: Nat, j: Nat) -> Real:
    return EV(1, i, j) - (gt(i, j) - sum(ZN(n) * (gg(i, j, 4) * cl(gg(i, j, 3), sq3(gg(i, j, 0) - RN(n, 0), gg(i, j, 1) - RN(n, 1), gg(i, j, 2) - RN(n, 2)))) for n in range(3)))
def BR(k: Nat, a: Nat, b: Nat) -> Real:
    return sum(OC(k, a, i) * DH(i, j) * OC(k, b, j) for i in range(M) for j in range(M))
def base(k: Nat, v: Nat, w: Nat) -> Real:
    return (1 / fw(v) if v == w else 0) if v < NF else 0 if w < NF else (KK(k, v - NF, w - NF) if w < NV else 2 * oo(k, v - NF, w - NV)) if v < NV else 0 if w < NV else BR(k, v - NV, w - NV) - XX(k, v - NV, w - NV)
assert m <= M and M <= NU and all(lab(n) < 2 for n in range(NC))
assert all(psd(NK, lambda y, x: dl(y, x, 1) - EM(k, y, x)) for k in range(2))
assert all(psd(NV + M, lambda v, w: base(k, v, w) + (2 * GV(k, v, w) if w < v else GV(k, v, w) if w == v else 0)) for k in range(2))

# ---------- Two-electron integrals of u, W, W^2, 1/r + const and delta ----------
def tri(p: Nat, q: Nat) -> Nat: ...
def pa(x: Nat) -> Nat: ...
def pb(x: Nat) -> Nat: ...
assert all(tri(p, q) < NP and ((pa(tri(p, q)) == p and pb(tri(p, q)) == q) if q <= p else (pa(tri(p, q)) == q and pb(tri(p, q)) == p)) for p in range(M) for q in range(M))
@table(NP, 5)
def PP(x: Nat, d: Nat) -> Real:
    return gg(pa(x), pb(x), d)
def kv(k: Nat, s: Real, r: Real) -> Real:
    return exp(-(r / s)) / gn(1 / s) if k == 4 else k0(k) + sum(kb(k, j) * gk(kg(k, j), s, r) for j in range(kn(k))) + (cl(s, r) if k == 3 else 0)
def ao(k: Nat, x: Nat, y: Nat) -> Real:
    return PP(x, 4) * PP(y, 4) * kv(k, PP(x, 3) + PP(y, 3), sq3(PP(x, 0) - PP(y, 0), PP(x, 1) - PP(y, 1), PP(x, 2) - PP(y, 2)))
@table(3, NP, NP + 1)
def AT(h: Nat, x: Nat, y: Nat) -> Real:
    return ao(h, x, y) if y <= x else 0 if h == 2 else ao(h + 3, y - 1, x)
def AO(k: Nat, x: Nat, y: Nat) -> Real:
    return AT(k, max(x, y), min(x, y)) if k < 3 else AT(k - 3, min(x, y), max(x, y) + 1)
@table(NP, M, M)
def U1(x: Nat, b: Nat, p: Nat) -> Real:
    return sum(CO(p, a) * AT(0, max(tri(a, b), x), min(tri(a, b), x)) for a in range(M))
@table(NP, NP)
def U2(x: Nat, y: Nat) -> Real:
    return sum(CO(pb(y), b) * U1(x, b, pa(y)) for b in range(M))
@table(NP, M, M)
def U3(y: Nat, b: Nat, q: Nat) -> Real:
    return sum(CO(q, a) * U2(tri(a, b), y) for a in range(M)) if q <= pa(y) else 0
@table(NP, NP)
def U4(y: Nat, x: Nat) -> Real:
    return sum(CO(pb(x), b) * U3(y, b, pa(x)) for b in range(M)) if pa(x) <= pa(y) else 0
def UU(p: Nat, q: Nat, r: Nat, s: Nat) -> Real:
    return U4(tri(p, r), tri(q, s)) if pa(tri(q, s)) <= pa(tri(p, r)) else U4(tri(q, s), tri(p, r))
@table(4, NP, M, m)
def L1(k: Nat, x: Nat, b: Nat, p: Nat) -> Real:
    return sum(CO(p, a) * AO(k + 1, tri(a, b), x) for a in range(M))
@table(4, NP, m, M)
def L2(k: Nat, x: Nat, p: Nat, r: Nat) -> Real:
    return sum(CO(r, b) * L1(k, x, b, p) for b in range(M)) if k < 3 or r < m else 0
@table(4, m, M, M, M)
def L3(k: Nat, p: Nat, r: Nat, b: Nat, q: Nat) -> Real:
    return sum(CO(q, a) * L2(k, tri(a, b), p, r) for a in range(M)) if k < 3 or r < m else 0
@table(4, m, M, NP)
def L4(k: Nat, p: Nat, r: Nat, x: Nat) -> Real:
    return sum(CO(pb(x), b) * L3(k, p, r, b, pa(x)) for b in range(M)) if k < 3 or r < m else 0
def LL(k: Nat, p: Nat, q: Nat, r: Nat, s: Nat) -> Real:
    return L4(k, p, r, tri(q, s)) if p < m else L4(k, q, s, tri(p, r)) if q < m else 0

# ---------- A lower bound on the inverse of U, block by block, in exact integer arithmetic ----------
def nb(b: Nat) -> Nat: ...
def nbm() -> Nat: ...
def bi(b: Nat, p: Nat, q: Nat) -> Nat: ...
def bp(b: Nat, i: Nat) -> Nat: ...
def br(b: Nat, i: Nat) -> Nat: ...
def ph(h: Nat, b: Nat, p: Nat, q: Nat) -> Real: ...
def oy() -> Nat: ...
def ou() -> Nat: ...
su = sc(5)
sy = sc(6)
eu = sc(7)
er = sc(8)
ed = sc(9)
def ylo(i: Nat) -> Nat: ...
def yhi(i: Nat) -> Nat: ...
def yoff(b: Nat) -> Nat: ...
def ystep(b: Nat, i: Nat) -> Nat: ...
assert all(bi(b, p, q) == bi(c, p, q) or nb(b) <= bi(b, p, q) or nb(c) <= bi(c, p, q) for p in range(M) for q in range(M) for b in range(4) for c in range(4))
assert all(sum(ph(0, b, p, q) * ph(1, c, p, q) if bi(b, p, q) == i and bi(c, p, q) < nb(c) else 0 for p in range(M) for q in range(M)) == dl(b, c, 1) for b in range(4) for c in range(4) for i in range(nb(b)))
@table(4, nbm(), nbm())
def YN(b: Nat, i: Nat, j: Nat) -> Nat:
    x = yoff(b) + max(i, j) * (max(i, j) + 1) // 2 + min(i, j) if max(i, j) < nb(b) else 0
    z = ylo(x) + 256 * yhi(x)
    d = (z + 1) // 2 * min(ystep(b, i), ystep(b, j))
    return oy() + d if z % 2 == 0 else oy() - d
def ublock(b: Nat, p: Nat, q: Nat, r: Nat, s: Nat) -> Real:
    return (UU(p, q, r, s) + UU(p, q, s, r) if b < 2 else UU(p, q, r, s) - UU(p, q, s, r)) / 2
@table(4, nbm(), nbm())
def UL(b: Nat, i: Nat, j: Nat) -> Nat:
    return rnd(38, ublock(b, bp(b, i), br(b, i), bp(b, j), br(b, j)) / su + dl(i, j, (eu + er) * ph(1, b, bp(b, i), br(b, i)) / su) + ou() + 0.5) if j <= i and i < nb(b) else 0
@table(4, nbm(), nbm())
def UN(b: Nat, i: Nat, j: Nat) -> Nat:
    return UL(b, max(i, j), min(i, j))
def UE(p: Nat, q: Nat, r: Nat, s: Nat) -> Real:
    return sum(ph(0, b, p, q) * ((real(UN(b, bi(b, p, q), bi(b, r, s))) - ou()) * su) * ph(0, b, r, s) if bi(b, p, q) < nb(b) and bi(b, r, s) < nb(b) else 0 for b in range(4)) - UU(p, q, r, s) - (eu + er if p == r and q == s else 0)
assert 0 < er and all(sum(abs(UE(p, q, r, s)) for r in range(M) for s in range(M)) <= eu for p in range(M) for q in range(M))
assert all(nb(b) <= 2560 for b in range(4))
@table(26214400)
def YNF(x: Nat) -> Nat:
    return YN(x // 6553600, x // 2560 % 2560, x % 2560) if x // 2560 % 2560 < nb(x // 6553600) and x % 2560 < nb(x // 6553600) else 0
@table(26214400)
def UNF(x: Nat) -> Nat:
    return UN(x // 6553600, x // 2560 % 2560, x % 2560) if x // 2560 % 2560 < nb(x // 6553600) and x % 2560 < nb(x // 6553600) else 0
def dot1(x: Nat, y: Nat, n: Nat) -> Nat:
    return sum(YNF(x + l) * UNF(y + l) for l in range(n))
@table(4, nbm(), nbm())
def YU(b: Nat, i: Nat, j: Nat) -> Nat:
    return dot1(b * 6553600 + i * 2560, b * 6553600 + j * 2560, nb(b)) if i < nb(b) and j < nb(b) else 0
@table(4, nbm())
def YS(b: Nat, i: Nat) -> Real:
    return sum(real(YN(b, i, l)) - oy() for l in range(nb(b)))
@table(4, nbm())
def US(b: Nat, j: Nat) -> Real:
    return sum(real(UN(b, j, l)) for l in range(nb(b)))
@table(4, nbm())
def YUS(b: Nat, i: Nat) -> Real:
    return sum(real(YU(b, i, l)) for l in range(nb(b)))
@table(4, nbm())
def USY(b: Nat, j: Nat) -> Real:
    return sum(US(b, l) * (real(YN(b, j, l)) - oy()) for l in range(nb(b)))
@table(26214400)
def YUF(x: Nat) -> Nat:
    return YU(x // 6553600, x // 2560 % 2560, x % 2560) if x // 2560 % 2560 < nb(x // 6553600) and x % 2560 < nb(x // 6553600) else 0
def dothi(x: Nat, y: Nat, n: Nat) -> Nat:
    return sum(YUF(x + l) // 4294967296 * YNF(y + l) for l in range(n))
def dotlo(x: Nat, y: Nat, n: Nat) -> Nat:
    return sum(YUF(x + l) % 4294967296 * YNF(y + l) for l in range(n))
def yuy(b: Nat, i: Nat, j: Nat) -> Real:
    return real(dothi(b * 6553600 + i * 2560, b * 6553600 + j * 2560, nb(b))) * 4294967296 + dotlo(b * 6553600 + i * 2560, b * 6553600 + j * 2560, nb(b)) - oy() * (YUS(b, i) + USY(b, j)) - ou() * YS(b, i) * YS(b, j)
@table(4, nbm(), nbm())
def YH(b: Nat, i: Nat, j: Nat) -> Real:
    return (real(YN(b, i, j)) - oy() + (real(YN(b, j, i)) - oy())) * sy - yuy(b, i, j) * sy * sy * su if j <= i and i < nb(b) else 0
def YY(p: Nat, q: Nat, r: Nat, s: Nat) -> Real:
    return sum(ph(1, b, p, q) * YH(b, max(bi(b, p, q), bi(b, r, s)), min(bi(b, p, q), bi(b, r, s))) * ph(1, b, r, s) if bi(b, p, q) < nb(b) and bi(b, r, s) < nb(b) else 0 for b in range(4))

# ---------- Two more pair functions, for the cusps ----------
def cx(n: Nat) -> Real: ...
def cc(e: Nat, n: Nat) -> Real:
    return cx(n) if lab(n) == e else 0
NX = NU + NF
@table(NC, M, 5)
def XP(n: Nat, a: Nat, d: Nat) -> Real:
    return gg(NX + n, a, d)
@table(2, NP)
def XA(e: Nat, x: Nat) -> Real:
    a = pa(x)
    b = pb(x)
    return sum(cx(n) * (XP(n, a, 4) * XP(n, b, 4) * kv(0, XP(n, a, 3) + XP(n, b, 3), sq3(XP(n, a, 0) - XP(n, b, 0), XP(n, a, 1) - XP(n, b, 1), XP(n, a, 2) - XP(n, b, 2)))) if lab(n) == e else 0 for n in range(NC))
@table(2, M, M)
def XU(e: Nat, p: Nat, q: Nat) -> Real:
    return sum(CO(p, a) * XA(e, tri(a, b)) * CO(q, b) for a in range(M) for b in range(M))
@table(NC, 2)
def XE(n: Nat, f: Nat) -> Real:
    return sum(cx(l) * (gg(NX + n, NX + l, 4) ** 2 * kv(0, 2 * gg(NX + n, NX + l, 3), 0)) if lab(l) == f else 0 for l in range(NC))
def rho(e: Nat, p: Nat, q: Nat) -> Real: ...
@table(2, M, M)
def XR(e: Nat, r: Nat, s: Nat) -> Real:
    return XU(e, r, s) - sum(rho(e, p, q) * UU(p, q, r, s) for p in range(M) for q in range(M))
@table(2, 2)
def XG(e: Nat, f: Nat) -> Real:
    return sum(cc(e, n) * XE(n, f) for n in range(NC)) - sum(rho(e, p, q) * XU(f, p, q) for p in range(M) for q in range(M)) - sum(rho(f, p, q) * XR(e, p, q) for p in range(M) for q in range(M)) + dl(e, f, 2 / er * sum(XR(e, p, q) * XR(e, p, q) for p in range(M) for q in range(M)))
@table(NC, M)
def XO(n: Nat, p: Nat) -> Real:
    return sum(CO(p, a) * XP(n, a, 4) for a in range(M))
@table(2, NC, M)
def XD(k: Nat, n: Nat, a: Nat) -> Real:
    return sum(OM(k, p, a) * XO(n, p) for p in range(m)) if a < m else 0
@table(2, 2, M, M)
def XI(k: Nat, e: Nat, p: Nat, q: Nat) -> Real:
    return sum(cc(e, n) * (oo(k, n, p) * oo(k, n, q) + XD(k, n, p) * oo(k, n, q) + oo(k, n, p) * XD(k, n, q)) for n in range(NC)) - rho(e, p, q) + ((sum(OM(k, p, a) * rho(e, a, q) for a in range(m)) if p < m else 0) + (sum(OM(k, q, a) * rho(e, p, a) for a in range(m)) if q < m else 0))
@table(2, NC, M)
def XS(k: Nat, n: Nat, p: Nat) -> Real:
    return oo(k, n, p) / 2 + XD(k, n, p)
@table(2, NC, M)
def XW(k: Nat, n: Nat, p: Nat) -> Real:
    return XS(k, n, p) + XO(n, p)
@table(2, NC)
def XK(k: Nat, n: Nat) -> Real:
    return sum(cx(n) * KK(k, n, l) * cx(l) * (gg(NX + n, NX + l, 4) / 4 + sum(XS(k, n, p) * XW(k, l, p) for p in range(M))) if lab(n) == lab(l) else 0 for l in range(NC))
@table(2, 2)
def cost(k: Nat, e: Nat) -> Real:
    return sum(XK(k, n) if lab(n) == e else 0 for n in range(NC))
def ta0(k: Nat, e: Nat, p: Nat, q: Nat) -> Real: ...
@table(2, 2, M, M)
def ta(k: Nat, e: Nat, p: Nat, q: Nat) -> Real:
    return ta0(k, e, max(p, q), min(p, q))
@table(2, 2, M, M)
def XV(k: Nat, e: Nat, p: Nat, q: Nat) -> Real:
    return 2 * XI(k, e, p, q) - sum(XG(e, f) * ta(k, f, p, q) for f in range(2)) - 2 * cost(k, e) * ta(k, e, p, q)

# ---------- What the hypervirial term costs outside the orbital space ----------
def LJ(k: Nat, a: Nat) -> Real: ...
@table(2, m, m, m, m)
def I4(k: Nat, a: Nat, b: Nat, c: Nat, d: Nat) -> Real:
    return sum(OM(k, p, a) * (OM(k, r, b) * (OM(k, q, c) * (OM(k, s, d) * L4(3, p, r, tri(q, s))))) for p in range(m) for r in range(m) for q in range(m) for s in range(m))
def JD(k: Nat, a: Nat, b: Nat, c: Nat, d: Nat) -> Real:
    return par(k, 8) * (dl(a, b, LJ(k, a)) * dl(c, d, LJ(k, c))) + (1 - par(k, 8)) * (dl(a, c, LJ(k, a)) * dl(b, d, LJ(k, b))) - 4 * PI / (3 * par(k, 7)) * I4(k, a, b, c, d)
assert all(0 < par(k, 3 + i) for k in range(2) for i in range(5)) and all(0 <= LJ(k, a) for k in range(2) for a in range(m))
assert all(psd(m * m, lambda i, j: JD(k, i // m, i % m, j // m, j % m)) for k in range(2))
c2 = (wb(0) + wb(1)) / 2
@table(2)
def kq(k: Nat) -> Real:
    return par(k, 4) + c2 / par(k, 6)
@table(2, M, M)
def PN(k: Nat, a: Nat, b: Nat) -> Real:
    return 2 * (1 + 1 / par(k, 3)) * dl(a, b, LJ(k, a)) + (2 * (1 + 1 / par(k, 3)) * (par(k, 7) + e0) + par(k, 5) + c2 * par(k, 6)) * sum(OM(k, p, a) * OM(k, p, b) for p in range(m)) if a < m and b < m else 0
def A1(k: Nat, p: Nat, q: Nat, r: Nat, s: Nat) -> Real:
    return (1 + par(k, 3)) * (YY(p, q, r, s) - LL(2, p, q, r, s) + LL(0, p, q, r, s)) - LL(1, p, q, r, s) / par(k, 4)
def A2(k: Nat, p: Nat, q: Nat, r: Nat, s: Nat) -> Real:
    return 2 * (YY(p, q, r, s) + LL(0, p, q, r, s)) - ((sum(OM(k, r, a) * A1(k, p, q, a, s) for a in range(m)) if r < m else 0) + (sum(OM(k, s, a) * A1(k, p, q, r, a) for a in range(m)) if s < m else 0))
@table(2, 2, m, M, M, M)
def A3(k: Nat, h: Nat, p: Nat, q: Nat, r: Nat, s: Nat) -> Real:
    return A2(k, p, q, r, s) if h == 0 else A2(k, q, p, r, s)
def YF(k: Nat, p: Nat, q: Nat, r: Nat, s: Nat) -> Real:
    return YY(p, q, r, s) - ((sum(OM(k, p, a) * A3(k, 0, a, q, r, s) for a in range(m)) if p < m else 0) + (sum(OM(k, q, a) * A3(k, 1, a, p, r, s) for a in range(m)) if q < m else 0)) - (LL(1, p, q, r, s) * (real(1) if r < m or s < m else 2) / par(k, 5) if p < m or q < m else 0) + (kq(k) - (0 if p < m or q < m else cp * cp / par(k, 5)) if p == r and q == s else 0) + dl(q, s, PN(k, p, r)) + dl(p, r, PN(k, q, s)) + ta(k, 0, p, q) * XV(k, 0, r, s) + ta(k, 1, p, q) * XV(k, 1, r, s)

# ---------- Sums of squares: G (singlet, triplet), Q, T2', and two one-electron conditions ----------
def nL(c: Nat) -> Nat: ...
def nLm() -> Nat: ...
def nh() -> Nat: ...
def lblk(c: Nat, i: Nat) -> Nat: ...
def llen(k: Nat, c: Nat, i: Nat) -> Nat: ...
def lpos(k: Nat, c: Nat, i: Nat) -> Nat: ...
def lscale(k: Nat, c: Nat, i: Nat) -> Real: ...
def lb0(i: Nat) -> Nat: ...
def lb1(i: Nat) -> Nat: ...
def lb2(i: Nat) -> Nat: ...
def nLD() -> Nat: ...
def i2(c: Nat, p: Nat, q: Nat) -> Nat: ...
def i3(p: Nat, q: Nat, r: Nat) -> Nat: ...
def i1(p: Nat) -> Nat: ...
def i0() -> Nat: ...
def LS(k: Nat, c: Nat, p: Nat, q: Nat) -> Real: ...
@table(nLD())
def LD(i: Nat) -> Real:
    z = lb0(i) + 256 * lb1(i) + 65536 * lb2(i)
    return real(z // 2) if z % 2 == 0 else -real(z // 2 + 1)
@table(2, 4, nLm(), nLm())
def LT(k: Nat, c: Nat, i: Nat, j: Nat) -> Real:
    return lscale(k, c, i) * lscale(k, c, j) * sum(LD(lpos(k, c, i) + r) * LD(lpos(k, c, j) + r) for r in range(min(llen(k, c, i), llen(k, c, j)))) + dl(i, j, 0.000000000000001) if j <= i and i < nL(c) and lblk(c, i) == lblk(c, j) else 0
def LA(k: Nat, c: Nat, i: Nat, j: Nat) -> Real:
    return LT(k, c, max(i, j), min(i, j)) if i < nL(c) and j < nL(c) else 0
assert all(psd(M, lambda p, q: LS(k, c, p, q)) and 0 <= par(k, 9) for k in range(2) for c in range(2))
@table(M, M, M)
def it(p: Nat, q: Nat, r: Nat) -> Nat:
    return i3(p, q, r) if q < nh() and r < nh() else nL(3)
def ZT(k: Nat, a: Nat, b: Nat, c: Nat, d: Nat) -> Real:
    return sum(LA(k, 3, it(x, a, b), it(x, c, d)) - LA(k, 3, it(c, x, b), it(a, x, d)) + 2 * LA(k, 3, it(d, b, x), it(a, c, x)) - LA(k, 3, it(d, b, x), it(a, x, c)) - LA(k, 3, it(d, x, b), it(a, c, x)) for x in range(M)) if b < nh() and (c < nh() or d < nh()) else 0
def Z2(k: Nat, a: Nat, b: Nat, c: Nat, d: Nat) -> Real:
    return LA(k, 0, i2(0, c, a), i2(0, b, d)) - LA(k, 1, i2(1, c, a), i2(1, b, d)) + LA(k, 2, i2(2, a, b), i2(2, c, d)) + ZT(k, a, b, c, d) - 2 * (LA(k, 1, i2(1, d, a), i2(1, b, c)) + LA(k, 3, i1(a), it(b, d, c))) + (LS(k, 1, a, c) + dl(a, c, par(k, 9)) if b == d else 0)
def Z1(k: Nat, a: Nat, b: Nat) -> Real:
    return sum(LA(k, 0, i2(0, x, a), i2(0, x, b)) + 3 * LA(k, 1, i2(1, x, a), i2(1, x, b)) - 2 * LA(k, 2, i2(2, a, x), i2(2, b, x)) - 2 * LA(k, 2, i2(2, x, a), i2(2, x, b)) + LA(k, 2, i2(2, a, x), i2(2, x, b)) + LA(k, 2, i2(2, x, a), i2(2, b, x)) for x in range(M)) + sum(2 * LA(k, 3, it(a, x, y), it(b, x, y)) - LA(k, 3, it(a, x, y), it(b, y, x)) for x in range(M) for y in range(M)) + 2 * LA(k, 0, i0(), i2(0, a, b)) + LA(k, 3, i1(a), i1(b)) - LS(k, 0, a, b) - 4 * LS(k, 1, a, b) - dl(a, b, 2 * sum(LS(k, 1, x, x) for x in range(M)) + 8 * par(k, 9))
def Z0(k: Nat) -> Real:
    return LA(k, 0, i0(), i0()) + sum(4 * LA(k, 2, i2(2, x, y), i2(2, x, y)) - 2 * LA(k, 2, i2(2, x, y), i2(2, y, x)) for x in range(M) for y in range(M)) + sum(2 * LS(k, 0, x, x) + 10 * LS(k, 1, x, x) for x in range(M)) + 20 * par(k, 9)
@table(2, M, M)
def ZE(k: Nat, a: Nat, b: Nat) -> Real:
    return (XX(k, a, b) - Z1(k, a, b)) / 4 - PN(k, a, b)
assert all(psd(M, lambda a, b: ZE(k, a, b)) for k in range(2))
def DR(k: Nat, p: Nat, q: Nat, r: Nat, s: Nat) -> Real:
    return YF(k, p, q, r, s) - 2 * (Z2(k, p, q, r, s) - dl(q, s, ZE(k, p, r)))
@table(2, NP, M, M)
def DT(k: Nat, x: Nat, r: Nat, s: Nat) -> Real:
    return DR(k, pa(x), pb(x), r, s) + DR(k, pb(x), pa(x), s, r)
def DU(k: Nat, p: Nat, q: Nat, r: Nat, s: Nat) -> Real:
    return DT(k, tri(p, q), r, s) if q <= p else DT(k, tri(p, q), s, r)
def DS(k: Nat, p: Nat, q: Nat, r: Nat, s: Nat) -> Real:
    return DU(k, p, q, r, s) + DU(k, r, s, p, q)
def dblock(k: Nat, b: Nat, p: Nat, q: Nat, r: Nat, s: Nat) -> Real:
    return (DS(k, p, q, r, s) + DS(k, p, q, s, r) if b < 2 else DS(k, p, q, r, s) - DS(k, p, q, s, r)) * 0.5
def DB(k: Nat, b: Nat, i: Nat, j: Nat) -> Real:
    return dblock(k, b, bp(b, i), br(b, i), bp(b, j), br(b, j)) - (ed * ph(1, b, bp(b, i), br(b, i)) if i == j else 0)
def DE(k: Nat, p: Nat, q: Nat, r: Nat, s: Nat) -> Real:
    return sum(ph(0, b, p, q) * DB(k, b, max(bi(b, p, q), bi(b, r, s)), min(bi(b, p, q), bi(b, r, s))) * ph(0, b, r, s) if bi(b, p, q) < nb(b) and bi(b, r, s) < nb(b) else 0 for b in range(4)) - DS(k, p, q, r, s) + (ed if p == r and q == s else 0)
assert all(sum(abs(DE(k, p, q, r, s)) for r in range(M) for s in range(M)) <= ed for k in range(2) for p in range(M) for q in range(M))
assert all(psd(nb(b), lambda i, j: DB(k, b, max(i, j), min(i, j))) for k in range(2) for b in range(4))
def low(k: Nat) -> Real:
    return 5 * mu(k) + EN - WC - 10 * (e0 + kq(k)) - Z0(k)

# ---------- The upper bound on the energy, from explicitly correlated Gaussians ----------
def nE() -> Nat: ...
def ec(n: Nat) -> Real: ...
def ea0(n: Nat, i: Nat, j: Nat) -> Real: ...
def es(n: Nat, i: Nat, d: Nat) -> Real: ...
@table(nE(), 5, 5)
def ea(n: Nat, i: Nat, j: Nat) -> Real:
    return ea0(n, max(i, j), min(i, j))
assert all(psd(5, lambda i, j: ea(n, i, j) - dl(i, j, 0.0001)) for n in range(nE()))
@table(12, 5)
def pm(g: Nat, i: Nat) -> Nat:
    return (i * (1 + g // 3 % 2) + g) % 3 if i < 3 else 3 + (i + 1 + g // 6) % 2
# cl itself (o = 0), an upper bound on it (o = 1), or a lower bound (o = 2).
def clo(o: Nat, s: Real, r: Real) -> Real:
    return cl(s, r) if o == 0 or s < 0.00000001 else cla(s, r) + 0.00000000000000001 if o == 1 else cla(s, r) - 0.00000000000000001
def elem(n: Nat, l: Nat, g: Nat, o: Nat) -> Real:
    @table(5, 5)
    def B(i: Nat, j: Nat) -> Real:
        return ea(l, pm(g, i), pm(g, j))
    @table(5, 5)
    def C(i: Nat, j: Nat) -> Real:
        return ea(n, i, j) + B(i, j)
    @table(5, 5)
    def G0(i: Nat, a: Nat) -> Real:
        return dl(i, a, 1)
    @table(5, 5)
    def G1(i: Nat, a: Nat) -> Real:
        return G0(i, a) - sum(G0(i, b) * C(b, 0) for b in range(5)) / sum(G0(0, b) * C(b, 0) for b in range(5)) * G0(0, a) if 0 < i and a <= 0 else G0(i, a)
    @table(5, 5)
    def G2(i: Nat, a: Nat) -> Real:
        return G1(i, a) - sum(G1(i, b) * C(b, 1) for b in range(5)) / sum(G1(1, b) * C(b, 1) for b in range(5)) * G1(1, a) if 1 < i and a <= 1 else G1(i, a)
    @table(5, 5)
    def G3(i: Nat, a: Nat) -> Real:
        return G2(i, a) - sum(G2(i, b) * C(b, 2) for b in range(5)) / sum(G2(2, b) * C(b, 2) for b in range(5)) * G2(2, a) if 2 < i and a <= 2 else G2(i, a)
    @table(5, 5)
    def G4(i: Nat, a: Nat) -> Real:
        return G3(i, a) - sum(G3(i, b) * C(b, 3) for b in range(5)) / sum(G3(3, b) * C(b, 3) for b in range(5)) * G3(3, a) if 3 < i and a <= 3 else G3(i, a)
    @table(5)
    def D(i: Nat) -> Real:
        return sum(G4(i, b) * C(b, i) for b in range(5))
    @table(5, 5)
    def V(i: Nat, j: Nat) -> Real:
        return sum(G4(b, i) * G4(b, j) / D(b) for b in range(5))
    @table(5, 3)
    def f(i: Nat, d: Nat) -> Real:
        return sum(B(i, j) * (es(l, pm(g, j), d) - es(n, j, d)) for j in range(5))
    @table(5, 3)
    def x(i: Nat, d: Nat) -> Real:
        return es(n, i, d) + sum(V(i, j) * f(j, d) for j in range(5))
    @table(5, 3)
    def q(i: Nat, d: Nat) -> Real:
        return sum(ea(n, i, j) * (x(j, d) - es(n, j, d)) for j in range(5))
    S = exp(-sum(q(i, d) * (es(l, pm(g, i), d) - es(n, i, d)) for d in range(3) for i in range(5))) * prod(gn(D(i)) for i in range(5))
    T = sum(3 * sum(ea(n, i, j) * sum(V(j, b) * B(i, b) for b in range(5)) for j in range(5)) - 2 * sum(q(i, d) * q(i, d) for d in range(3)) for i in range(5))
    P = sum(sum(clo(o, V(i, i) - 2 * V(i, j) + V(j, j), sq3(x(i, 0) - x(j, 0), x(i, 1) - x(j, 1), x(i, 2) - x(j, 2))) if j < i else 0 for j in range(5)) - sum(ZN(a) * clo(2 * o % 3, V(i, i), sq3(x(i, 0) - RN(a, 0), x(i, 1) - RN(a, 1), x(i, 2) - RN(a, 2))) for a in range(3)) for i in range(5))
    return S * (T + P + (EN - Eup))
def HE(n: Nat, l: Nat) -> Real:
    return sum((-1) ** (g // 3 + g // 6) * elem(n, l, g, 1 if 0 < ec(n) * (-1) ** (g // 3 + g // 6) * ec(l) else 2) for g in range(12))
assert sum(ec(n) * (2 * HE(n, l) if l < n else HE(n, l) if l == n else 0) * ec(l) for n in range(nE()) for l in range(nE())) < 0

# ---------- The result ----------
assert 0 < lam(0) and lam(1) < 0 and Eup + lam(0) * 2.07719 < low(0) and Eup + lam(1) * 2.44551 < low(1)
```

The certificate's arrays, by value or by size: nU = 281; nF = 1643; nC = 1800; gl: 3724; gc: 3724 × 3; sc: 10; wb = [0.084, 0.021]; wg = [0.0035279999999999995, 0.000275625]; dn = [16, 0, 0, 0, 22, 15]; d0 = [1716.4049384103844, 0.0, 0.0, 0.0, 0.028000084560049838, 0.028000084560015598]; db: 7 × 24; dg: 7 × 24; hardy = [0.0, 0.0, 0.0, 0.0, 2.040204e-07, 4.080408e-07]; grid: 1538; nR = 1536000; nB = [6, 2]; bq: 2 × 6; bc: 2 × 6 × 3; fm: 1643; bm = [[0, 1, 2, 3, 5, 4], [0, 1, 0, 0, 0, 0]]; fc: 1643; fi: 1643 × 4; nE = 640; ec: 640; ea0: 640 × 5 × 5; es: 640 × 5 × 3; nM = 88; nm = 8; nP = 3916; nK = 215; C0: 88 × 88; par: 2 × 10; O0: 2 × 8 × 8; UT: 2 × 215 × 281; XT: 2 × 215 × 88; lab: 1800; KA = [[2.2005611705592703, 2.5095700626124717], [1.863514038785937, 2.105636642990163]]; KR = [[260, 160], [260, 160]]; KS: 2 × 2 × 260; KP: 2 × 2 × 260; KL: 2 × 900 × 260; row: 1800; side: 1800; oh: 2 × 900 × 88; op: 88; nKR = 260; KD: 2 × 1800; XX: 2 × 88 × 88; tri: 88 × 88; pa: 3916; pb: 3916; cx: 1800; rho: 2 × 88 × 88; ta0: 2 × 2 × 88 × 88; LJ: 2 × 8; nb = [2556, 1360, 2468, 1360]; nbm = 2556; bi: 4 × 88 × 88; ph: 2 × 4 × 88 × 88; bp: 4 × 2556; br: 4 × 2556; oy = 129829; ou = 1311212749; ylo: 8165552; yhi: 8165552; yoff = [0, 3267846, 4193326, 7240072, 8165552]; ystep: 4 × 2556; nL = [1921, 1920, 3600, 2108]; nLm = 3600; nh = 13; lblk: 4 × 3600; llen: 2 × 4 × 3600; lpos: 2 × 4 × 3600; lscale: 2 × 4 × 3600; nLD = 822555; LS: 2 × 2 × 88 × 88; i0 = 1284; i1: 88; i2: 3 × 88 × 88; i3: 88 × 13 × 13; ….

## Proof

Comments that start with `-->` or `/->` are Lean's own output: what is new in the first goal and its hypotheses before the next tactic, apart from very long entries. In them, … is a subterm that hasn't changed since that goal or hypothesis was last shown.

```lean
-- Left out here: 32 repetitive declarations (f_w, f_u, f_ut, …, f_fin).
open MeasureTheory Finset Real SchwartzMap LineDeriv
open scoped ContDiff
noncomputable section
namespace Numerics
section
section
variable {V : Type} [NormedAddCommGroup V] [NormedSpace ℝ V]

theorem temp_cg {f g : V → ℝ} (h : f.HasTemperateGrowth) (e : ∀ x, g x = f x) : g.HasTemperateGrowth := funext e ▸ h

theorem exists_schwartz (Q : V → ℝ) (hQ : Q.HasTemperateGrowth) (c : ℝ) (hc : 0 < c) (z : V)
    (h : ∀ x, c * ‖x - z‖ ^ 2 ≤ Q x) : ∃ f : 𝓢(V, ℝ), ∀ x, f x = exp (-Q x) := by
  have hN : (fun x => -Q x).HasTemperateGrowth := hQ.neg
  refine ⟨⟨fun x => exp (-Q x), contDiff_exp.comp hN.1, fun k n => ?_⟩, fun _ => rfl⟩
  --> k n : ℕ  ⊢ ∃ C, ∀ (x : V), ‖x‖ ^ k * ‖iteratedFDeriv ℝ n (fun x => rexp (-Q x)) x‖ ≤ C
  obtain ⟨l, C, hC, hb⟩ := hN.norm_iteratedFDeriv_le_uniform n
  --> l : ℕ;  C : ℝ;  hC : 0 ≤ C
  --> hb : ∀ N ≤ n, ∀ (x : V), ‖iteratedFDeriv ℝ N (fun x => -Q x) x‖ ≤ C * (1 + ‖x‖) ^ l
  set K : ℕ := k + l * n with hK
  refine ⟨n.factorial * (C + 1) ^ n * exp (K * ‖z‖ + K ^ 2 / (4 * c)), fun x => ?_⟩
  --> x : V  ⊢ … ≤ ↑n.factorial * (C + 1) ^ n * rexp (↑K * ‖z‖ + ↑K ^ 2 / (4 * c))
  have h1 : 1 + ‖x‖ ≤ exp ‖x‖ := by linarith [add_one_le_exp ‖x‖]
  have h2 : 1 ≤ (C + 1) * exp ‖x‖ ^ l :=
    one_le_mul_of_one_le_of_one_le (by linarith) (one_le_pow₀ (one_le_exp (norm_nonneg _)))
  have h3 := norm_iteratedFDeriv_comp_le (g := exp) (n := n) contDiff_exp hN.1 (by exact_mod_cast le_top) x
    (C := exp (-Q x)) (D := (C + 1) * exp ‖x‖ ^ l)
    (fun i _ => by simp [norm_iteratedFDeriv_eq_norm_iteratedDeriv, iteratedDeriv_eq_iterate])
    (fun i a b => (hb i b x).trans (le_trans (by gcongr; linarith) (le_self_pow₀ h2 (by omega))))
  --> h3 : ‖iteratedFDeriv ℝ n (rexp ∘ fun x => -Q x) x‖ ≤ ↑n.factorial * rexp (-Q x) * ((C + 1) * rexp ‖x‖ ^ l) ^ n
  calc _ ≤ exp ‖x‖ ^ k * (n.factorial * exp (-Q x) * ((C + 1) * exp ‖x‖ ^ l) ^ n) :=
        mul_le_mul (by gcongr; linarith) h3 (norm_nonneg _) (by positivity)
    _ = n.factorial * (C + 1) ^ n * exp (K * ‖x‖ + -Q x) := by
        rw [exp_add, exp_nat_mul, mul_pow, hK]; /-> ⊢ rexp ‖x‖ ^ k * (↑n.factorial * rexp (-Q x) * ((C + 1) ^ n * (rexp ‖x‖ ^ l) ^ n)) = ↑n.factorial * (C + 1) ^ n * (rexp ‖x‖ ^ (k + l * n) * rexp (-Q x)) -/ ring
    _ ≤ _ := by
        refine mul_le_mul_of_nonneg_left (exp_le_exp.2 ?_) (by positivity)
        --> ⊢ ↑K * ‖x‖ + -Q x ≤ ↑K * ‖z‖ + ↑K ^ 2 / (4 * c)
        have : K * ‖x - z‖ - c * ‖x - z‖ ^ 2 ≤ K ^ 2 / (4 * c) := by
          rw [le_div_iff₀ (by positivity)]; /-> ⊢ (↑K * ‖x - z‖ - c * ‖x - z‖ ^ 2) * (4 * c) ≤ ↑K ^ 2 -/ nlinarith [sq_nonneg (K - 2 * c * ‖x - z‖)]
        nlinarith [h x, norm_sub_norm_le x z, K.cast_nonneg (α := ℝ)]

theorem sw_hasDeriv (f : 𝓢(V, ℝ)) (x v : V) (t : ℝ) :
    HasDerivAt (fun t : ℝ => f (x + t • v)) (∂_{v} f (x + t • v)) t := by
  have := (f.hasFDerivAt (x + t • v)).comp_hasDerivAt t (((hasDerivAt_id' t).smul_const v).const_add x)
  --> this : HasDerivAt (⇑f ∘ fun x_1 => x + x_1 • v) ((fderiv ℝ (⇑f) (x + t • v)) (1 • v)) t
  rw [one_smul] at this; /-> this : HasDerivAt (⇑f ∘ fun x_1 => x + x_1 • v) ((fderiv ℝ (⇑f) (x + t • v)) v) t -/ exact this

theorem sw_deriv (f : 𝓢(V, ℝ)) (x v : V) {d} (h : HasDerivAt (fun t : ℝ => f (x + t • v)) d 0) :
    ∂_{v} f x = d := by simpa using (sw_hasDeriv f x v 0).unique h

theorem sw_deriv_exp (f : 𝓢(V, ℝ)) (x v : V) (Q : V → ℝ) (hf : ∀ x, f x = exp (-Q x)) (a b : ℝ)
    (h : ∀ t : ℝ, Q (x + t • v) = Q x + a * t + b * t ^ 2) : ∂_{v} f x = -a * f x := by
  apply sw_deriv; simp only [hf, h]
  --> ⊢ HasDerivAt (fun t => rexp (-(Q x + a * t + b * t ^ 2))) (-a * rexp (-Q x)) 0
  refine (((((hasDerivAt_id' (0:ℝ)).const_mul a).const_add (Q x)).fun_add ((hasDerivAt_pow 2 (0:ℝ)).const_mul b)).fun_neg.exp).congr_deriv ?_
  --> ⊢ rexp (-(Q x + a * 0 + b * 0 ^ 2)) * -(a * 1 + b * (↑2 * 0 ^ (2 - 1))) = -a * rexp (-Q x)
  simp; /-> ⊢ rexp (-Q x) * a = a * rexp (-Q x) -/ ring

variable [MeasurableSpace V] [BorelSpace V] [FiniteDimensional ℝ V] (μ : Measure V) [μ.IsAddHaarMeasure]

theorem temp_int (f : 𝓢(V, ℝ)) {g : V → ℝ} (hg : g.HasTemperateGrowth) : Integrable (fun x => g x * f x) μ := by
  simpa [smulLeftCLM_apply hg] using (smulLeftCLM ℝ g f).integrable (μ := μ)

theorem int_deriv (f : 𝓢(V, ℝ)) (v : V) : ∫ x, ∂_{v} f x ∂μ = 0 := by
  have := integral_mul_fderiv_eq_neg_fderiv_mul_of_integrable (μ := μ) (f := fun _ => (1:ℝ)) (g := f) (v := v)
    (by simp) (by simp only [one_mul]; exact (∂_{v} f).integrable) (by simpa using f.integrable) (by simp)
    (fun _ _ => f.differentiableAt)
  --> this : ∫ (x : V), 1 * (fderiv ℝ (⇑f) x) v ∂μ = -∫ (x : V), (fderiv ℝ (fun x => 1) x) v * f x ∂μ
  simpa [lineDerivOp_apply_eq_fderiv] using this
end

section
variable {α : Type} [MeasurableSpace α] {μ : Measure α} {f g : α → ℝ} {a b : ℝ}
/-- `f` is integrable, with integral `a`. -/
def HI (μ : Measure α) (f : α → ℝ) (a : ℝ) : Prop := Integrable f μ ∧ ∫ x, f x ∂μ = a
theorem hi (h : Integrable f μ) : HI μ f (∫ x, f x ∂μ) := ⟨h, rfl⟩
theorem HI.add (h : HI μ f a) (k : HI μ g b) : HI μ (fun x => f x + g x) (a + b) :=
  ⟨h.1.add k.1, by rw [integral_add h.1 k.1, h.2, k.2]⟩
theorem HI.sub (h : HI μ f a) (k : HI μ g b) : HI μ (fun x => f x - g x) (a - b) :=
  ⟨h.1.sub k.1, by rw [integral_sub h.1 k.1, h.2, k.2]⟩
theorem HI.mul (h : HI μ f a) (c : ℝ) : HI μ (fun x => c * f x) (c * a) :=
  ⟨h.1.const_mul c, by rw [integral_const_mul, h.2]⟩
theorem HI.sum {ι : Type} (s : Finset ι) {f : ι → α → ℝ} {a : ι → ℝ} (h : ∀ i ∈ s, HI μ (f i) (a i)) :
    HI μ (fun x => ∑ i ∈ s, f i x) (∑ i ∈ s, a i) := …  -- left out, as it's much like another proof
theorem HI.le (h : HI μ f a) (k : HI μ g b) (l : ∀ x, f x ≤ g x) : a ≤ b := by
  rw [← h.2, ← k.2]; exact integral_mono h.1 k.1 l
theorem HI.le_ae (h : HI μ f a) (k : HI μ g b) (l : ∀ᵐ x ∂μ, f x ≤ g x) : a ≤ b := by
  rw [← h.2, ← k.2]; exact integral_mono_ae h.1 k.1 l
theorem HI.nn (h : HI μ f a) (l : ∀ x, 0 ≤ f x) : 0 ≤ a := h.2 ▸ integral_nonneg l
theorem HI.cg (h : HI μ f a) (l : ∀ x, f x = g x) (e : a = b) : HI μ g b := by rwa [← funext l, ← e]
theorem HI.eq (h : HI μ f a) (k : HI μ g b) (l : ∀ x, f x = g x) : a = b := (h.cg l rfl).2.symm.trans k.2
end

theorem parts {V : Type} [NormedAddCommGroup V] [NormedSpace ℝ V] [MeasurableSpace V] [BorelSpace V]
    [FiniteDimensional ℝ V] (μ : Measure V) [μ.IsAddHaarMeasure] (f : 𝓢(V, ℝ)) (v : V) (g g' : V → ℝ)
    (hg : g.HasTemperateGrowth) (h : ∀ x, HasDerivAt (fun t : ℝ => g (x + t • v)) (g' x) 0) :
    HI μ (fun x => g' x * f x + g x * ∂_{v} f x) 0 := by
  refine (hi (∂_{v} (smulLeftCLM ℝ g f)).integrable).cg (fun x => sw_deriv _ _ _ ?_) (int_deriv _ _ _)
  --> x : V  ⊢ HasDerivAt (fun t => ((smulLeftCLM ℝ g) f) (x + t • v)) (g' x * f x + g x * (∂_{v} f) x) 0
  simpa [smulLeftCLM_apply hg] using (h x).fun_mul (sw_hasDeriv f x v 0)

abbrev Sw := 𝓢(Space, ℝ)
def vec (c : ℕ → ℝ) : Space := !₂[c 0, c 1, c 2]
def ev3 (k : Fin 3) : Space := EuclideanSpace.single k 1
theorem nsq (x : Space) : ‖x‖ ^ 2 = sq3 (x 0) (x 1) (x 2) := by
  simp [EuclideanSpace.norm_sq_eq, Fin.sum_univ_three, sq3]; ring
theorem vsq (a b : ℕ → ℝ) : ‖vec a - vec b‖ ^ 2 = sq3 (a 0 - b 0) (a 1 - b 1) (a 2 - b 2) := by
  simp [nsq, vec]
def gf (a : ℝ) (z x : Space) : ℝ := exp (-(a * ‖x - z‖ ^ 2))
theorem gf_pos (a z x) : 0 < gf a z x := exp_pos _
theorem gf_le {a} (h : 0 ≤ a) (z x) : gf a z x ≤ 1 := exp_le_one_iff.2 (neg_nonpos.2 (by positivity))
theorem gf_comm (a z x) : gf a z x = gf a x z := by simp only [gf, norm_sub_rev]
@[simp] theorem gf_zero (z x) : gf 0 z x = 1 := by simp [gf]
theorem exists_gs {a : ℝ} (h : 0 < a) (z : Space) : ∃ f : Sw, ∀ x, f x = gf a z x :=
  exists_schwartz (fun x => a * ‖x - z‖ ^ 2) ((Function.HasTemperateGrowth.const a).mul
    ((Function.hasTemperateGrowth_norm_sq Space).comp (f := fun x => x - z) (by fun_prop))) a h z fun _ => le_rfl
def gs (a : ℝ) (z : Space) : Sw := if h : 0 < a then (exists_gs h z).choose else 0
theorem gs_apply {a} (h : 0 < a) (z x) : gs a z x = gf a z x := by
  rw [gs, dif_pos h]; exact (exists_gs h z).choose_spec x
theorem gn_pos {a} (h : 0 < a) : 0 < gn a := by unfold gn PI; /-> ⊢ 0 < π / a * √(π / a) -/ positivity
theorem rpow32 {a : ℝ} (h : 0 < a) : (π / a) ^ (3 / 2 : ℝ) = gn a := by
  rw [show (3 / 2 : ℝ) = 1 + 1 / 2 by norm_num, rpow_add (by positivity), rpow_one, ← sqrt_eq_rpow]; /-> ⊢ π / a * √(π / a) = gn a -/ rfl
theorem gf_int {a} (h : 0 < a) (z) : HI volume (gf a z) (gn a) := by
  refine ⟨by rw [← funext (gs_apply h z)]; exact (gs a z).integrable, ?_⟩
  --> ⊢ ∫ (x : Space), gf a z x = gn a
  have := GaussianFourier.integral_rexp_neg_mul_sq_norm (V := Space) h
  --> this : ∫ (v : Space), rexp (-a * ‖v‖ ^ 2) = (π / a) ^ (↑(Module.finrank ℝ Space) / 2)
  rw [← integral_sub_right_eq_self _ z] at this
  --> this : ∫ (x : Space), rexp (-a * ‖x - z‖ ^ 2) ∂volume = (π / a) ^ (↑(Module.finrank ℝ Space) / 2)
  simpa [rpow32 h, gf] using this
theorem gn_mul {a t : ℝ} (h : 0 < t) : gn (a * t) = gn a / (t * √t) := by
  unfold gn; rw [← div_div PI, sqrt_div' _ h.le]; /-> ⊢ PI / a / t * (√(PI / a) / √t) = PI / a * √(PI / a) / (t * √t) -/ ring
def ug (s : ℝ) (z x : Space) : ℝ := gf (1 / s) z x / gn (1 / s)
theorem ug_pos {s} (h : 0 < s) (z x) : 0 < ug s z x := div_pos (gf_pos ..) (gn_pos (by positivity))
theorem ug_int {s} (h : 0 < s) (z) : HI volume (ug s z) 1 :=
  ((gf_int (one_div_pos.2 h) z).mul (gn (1 / s))⁻¹).cg (fun x => by unfold ug; /-> ⊢ (gn (1 / s))⁻¹ * gf (1 / s) z x = gf (1 / s) z x / gn (1 / s) -/ ring)
    (inv_mul_cancel₀ (gn_pos (by positivity)).ne')
def pdv (a : ℝ) (A : Space) (b : ℝ) (B : Space) := pd a (A 0) (A 1) (A 2) b (B 0) (B 1) (B 2)
theorem pdv3 (a A b B) : pdv a A b B 3 = 1 / (a + b) := by simp [pdv, pd]
theorem pdv4 (a A b B) : pdv a A b B 4 = gn (a + b) * gf (a * b / (a + b)) B A := by simp [pdv, pd, gf, nsq]
def cloud (c : ℕ → ℝ) (x : Space) := c 4 * ug (c 3) (vec c) x
theorem gf_mul {a b : ℝ} (h : 0 < a + b) (A B x) : gf a A x * gf b B x = cloud (pdv a A b B) x := by
  have := gn_pos h
  --> this : 0 < gn (a + b)
  rw [cloud, pdv3, pdv4, ug, one_div_one_div]
  --> ⊢ gf a A x * gf b B x = gn (a + b) * gf (a * b / (a + b)) B A * (gf (a + b) (vec (pdv a A b B)) x / gn (a + b))
  suffices gf a A x * gf b B x = gf (a * b / (a + b)) B A * gf (a + b) (vec (pdv a A b B)) x by
    --> this : gf a A x * gf b B x = gf (a * b / (a + b)) B A * gf (a + b) (vec (pdv a A b B)) x
    rw [this]; /-> ⊢ gf (a * b / (a + b)) B A * gf (a + b) (vec (pdv a A b B)) x = … -/ field_simp
  simp only [gf, ← exp_add, nsq]; congr 1
  --> ⊢ -(a * sq3 ((x - A).ofLp 0) ((x - A).ofLp 1) ((x - A).ofLp 2)) + -(b * sq3 ((x - B).ofLp 0) ((x - B).ofLp 1) ((x - B).ofLp 2)) = -(a * b / (a + b) * sq3 ((A - B).ofLp 0) ((A - B).ofLp 1) ((A - B).ofLp 2)) + -((a + b) * sq3 ((x - vec (pdv a A b B)).ofLp 0) ((x - vec (pdv a A b B)).ofLp 1) ((x - vec (pdv a A b B)).ofLp 2))
  simp [vec, pdv, pd, sq3]; field_simp; ring
theorem cloud_int {c : ℕ → ℝ} (h : 0 < c 3) : HI volume (cloud c) (c 4) :=
  ((ug_int h (vec c)).mul (c 4)).cg (fun _ => rfl) (mul_one _)
theorem gf_mul_int {a b : ℝ} (h : 0 < a + b) (A B) :
    HI volume (fun x => gf a A x * gf b B x) (gn (a + b) * gf (a * b / (a + b)) B A) :=
  (cloud_int (by rw [pdv3]; positivity)).cg (fun x => (gf_mul h A B x).symm) (pdv4 ..)
theorem ug_gf {s g} (h : 0 < s) (hg : 0 ≤ g) (z y) :
    HI volume (fun x => ug s z x * gf g y x) (gk g s (‖z - y‖ ^ 2)) := by
  refine ((gf_mul_int (a := 1 / s) (b := g) (by positivity) z y).mul (gn (1 / s))⁻¹).cg (fun x => by unfold ug; ring) ?_
  --> ⊢ (gn (1 / s))⁻¹ * (gn (1 / s + g) * gf (1 / s * g / (1 / s + g)) y z) = gk g s (‖z - y‖ ^ 2)
  have := gn_pos (one_div_pos.2 h)
  --> this : 0 < gn (1 / s)
  rw [show 1 / s + g = 1 / s * (1 + g * s) by field_simp, gn_mul (by positivity)]
  --> ⊢ (gn (1 / s))⁻¹ * (gn (1 / s) / ((1 + g * s) * √(1 + g * s)) * gf (1 / s * g / (1 / s * (1 + g * s))) y z) = gk g s (‖z - y‖ ^ 2)
  simp only [gk, gf]; /-> ⊢ (gn (1 / s))⁻¹ * (… * rexp (-(1 / s * g / (1 / s * (1 + g * s)) * ‖z - y‖ ^ 2))) = rexp (-(g * ‖z - y‖ ^ 2 / (1 + g * s))) / ((1 + g * s) * √(1 + g * s)) -/ field_simp
theorem ug_ug {s t} (h : 0 < s) (ht : 0 < t) (z y) :
    HI volume (fun x => ug s z x * ug t y x) (exp (-(‖z - y‖ ^ 2 / (s + t))) / gn (1 / (s + t))) := by
  refine ((ug_gf h (one_div_pos.2 ht).le z y).mul (gn (1 / t))⁻¹).cg (fun x => by unfold ug; ring) ?_
  --> ⊢ (gn (1 / t))⁻¹ * gk (1 / t) s (‖z - y‖ ^ 2) = rexp (-(‖z - y‖ ^ 2 / (s + t))) / gn (1 / (s + t))
  have := gn_pos (one_div_pos.2 (add_pos h ht))
  --> this : 0 < gn (1 / (s + t))
  rw [show gn (1 / t) = gn (1 / (s + t) * (1 + 1 / t * s)) by congr 1; field_simp; ring, gn_mul (by positivity)]
  --> ⊢ (gn (1 / (s + t)) / ((1 + 1 / t * s) * √(1 + 1 / t * s)))⁻¹ * gk (1 / t) s (‖z - y‖ ^ 2) = …
  simp only [gk]; rw [add_comm s t]; /-> ⊢ (gn (1 / (t + s)) / …)⁻¹ * (rexp (-(1 / t * ‖z - y‖ ^ 2 / (1 + 1 / t * s))) / ((1 + 1 / t * s) * √(1 + 1 / t * s))) = rexp (-(‖z - y‖ ^ 2 / (t + s))) / gn (1 / (t + s)) -/ field_simp
theorem ug_gk {s t g} (h : 0 < s) (ht : 0 < t) (hg : 0 ≤ g) (z y) :
    HI volume (fun x => ug s z x * gk g t (‖y - x‖ ^ 2)) (gk g (s + t) (‖z - y‖ ^ 2)) := by
  refine ((ug_gf h (g := g / (1 + g * t)) (by positivity) z y).mul ((1 + g * t) * √(1 + g * t))⁻¹).cg (fun x => ?_) ?_
  --> x : Space
  --> ⊢ ((1 + g * t) * √(1 + g * t))⁻¹ * (ug s z x * gf (g / (1 + g * t)) y x) = ug s z x * gk g t (‖y - x‖ ^ 2)
  · simp only [gk, gf, norm_sub_rev y]; /-> ⊢ ((1 + g * t) * √(1 + g * t))⁻¹ * (ug s z x * rexp (-(g / (1 + g * t) * ‖x - y‖ ^ 2))) = ug s z x * (rexp (-(g * ‖x - y‖ ^ 2 / (1 + g * t))) / ((1 + g * t) * √(1 + g * t))) -/ field_simp
  --> ⊢ ((1 + g * t) * √(1 + g * t))⁻¹ * gk (g / (1 + g * t)) s (‖z - y‖ ^ 2) = gk g (s + t) (‖z - y‖ ^ 2)
  · simp only [gk]
    --> ⊢ ((1 + g * t) * √(1 + g * t))⁻¹ * (rexp (-(g / (1 + g * t) * ‖z - y‖ ^ 2 / (1 + g / (1 + g * t) * s))) / ((1 + g / (1 + g * t) * s) * √(1 + g / (1 + g * t) * s))) = rexp (-(g * ‖z - y‖ ^ 2 / (1 + g * (s + t)))) / ((1 + g * (s + t)) * √(1 + g * (s + t)))
    rw [show 1 + g / (1 + g * t) * s = (1 + g * (s + t)) / (1 + g * t) by field_simp; ring, sqrt_div (by positivity)]
    --> ⊢ ((1 + g * t) * √(1 + g * t))⁻¹ * (rexp (-(g / (1 + g * t) * ‖z - y‖ ^ 2 / ((1 + g * (s + t)) / (1 + g * t)))) / ((1 + g * (s + t)) / (1 + g * t) * (√(1 + g * (s + t)) / √(1 + g * t)))) = …
    field_simp

theorem cl_boys {s r} (hs : 0 < s) : cl s r = 2 / √π / √s * boys 0 (r / s) := by
  unfold cl; split_ifs with h
  swap; /-> h : ¬1e-20 < r  ⊢ 2 / √PI / √s * boys 0 (r / s) = 2 / √π / √s * boys 0 (r / s) -/ rfl
  --> h : 1e-20 < r  ⊢ erf √(r / s) / √r = 2 / √π / √s * boys 0 (r / s)
  have hr : 0 < r := lt_trans (by norm_num) h
  have := intervalIntegral.mul_integral_comp_mul_left (a := 0) (b := 1) (c := √(r / s)) (f := fun t => exp (-t ^ 2))
  --> this : √(r / s) * ∫ (x : ℝ) in 0..1, rexp (-(√(r / s) * x) ^ 2) = ∫ (x : ℝ) in √(r / s) * 0..√(r / s) * 1, rexp (-x ^ 2)
  simp only [mul_zero, mul_one, mul_pow, sq_sqrt (div_pos hr hs).le] at this
  --> this : √(r / s) * ∫ (x : ℝ) in 0..1, rexp (-(r / s * x ^ 2)) = ∫ (x : ℝ) in 0..√(r / s), rexp (-x ^ 2)
  simp only [erf, boys, ← this, mul_zero, pow_zero, one_mul, neg_mul]
  --> ⊢ 2 / √π * (√(r / s) * ∫ (x : ℝ) in 0..1, rexp (-(r / s * x ^ 2))) / √r = 2 / √π / √s * ∫ (t : ℝ) in 0..1, rexp (-(r / s * t ^ 2))
  rw [sqrt_div hr.le]; /-> ⊢ 2 / √π * (√r / √s * …) / √r = … -/ field_simp

theorem gk_int {s r} (hs : 0 < s) : HI (volume.restrict (Set.Ioi 0)) (fun t => gk (t ^ 2) s r) (√π / 2 * cl s r) := by
  set f : ℝ → ℝ := fun t => √s * t / √(1 + t ^ 2 * s) with hf
  set f' : ℝ → ℝ := fun t => √s / ((1 + t ^ 2 * s) * √(1 + t ^ 2 * s)) with hf'
  have f2 (t) : f t ^ 2 = s * t ^ 2 / (1 + t ^ 2 * s) := by
    rw [hf, div_pow, mul_pow, sq_sqrt hs.le, sq_sqrt (by positivity)]
  have hd (t) : HasDerivAt f (f' t) t := by
    have p : 0 < 1 + t ^ 2 * s := by positivity
    refine (((hasDerivAt_id' t).const_mul √s).fun_div ((((hasDerivAt_pow 2 t).mul_const s).const_add 1).sqrt p.ne') (by positivity)).congr_deriv ?_
    --> ⊢ (√s * 1 * √(1 + t ^ 2 * s) - √s * t * (↑2 * t ^ (2 - 1) * s / (2 * √(1 + t ^ 2 * s)))) / √(1 + t ^ 2 * s) ^ 2 = f' t
    have q := sq_sqrt p.le
    --> q : √(1 + t ^ 2 * s) ^ 2 = 1 + t ^ 2 * s
    have := sqrt_pos.2 p
    --> this : 0 < √(1 + t ^ 2 * s)
    simp only [hf', q]; generalize √(1 + t ^ 2 * s) = u at *
    --> u : ℝ;  q : u ^ 2 = 1 + t ^ 2 * s;  this : 0 < u
    --> ⊢ (√s * 1 * u - √s * t * (↑2 * t ^ (2 - 1) * s / (2 * u))) / (1 + t ^ 2 * s) = √s / ((1 + t ^ 2 * s) * u)
    field_simp; rw [q]; norm_num; /-> ⊢ (1 + t ^ 2 * s) * 2 - t * 2 * t * s = 2 -/ ring
  have im : f '' Set.Ioi 0 = Set.Ioo 0 1 := by
    ext u; constructor
    --> u : ℝ  ⊢ u ∈ f '' Set.Ioi 0 → u ∈ Set.Ioo 0 1
    · rintro ⟨t, ht : 0 < t, rfl⟩
      --> t : ℝ;  ht : 0 < t  ⊢ f t ∈ Set.Ioo 0 1
      have : f t ^ 2 < 1 := by rw [f2, div_lt_one (by positivity)]; /-> ⊢ s * t ^ 2 < 1 + t ^ 2 * s -/ linarith
      exact ⟨by positivity, by nlinarith⟩
    --> u : ℝ  ⊢ u ∈ Set.Ioo 0 1 → u ∈ f '' Set.Ioi 0
    · rintro ⟨a, b⟩
      --> a : 0 < u;  b : u < 1
      have : 0 < 1 - u ^ 2 := by nlinarith
      refine ⟨√(u ^ 2 / (1 - u ^ 2) / s), Set.mem_Ioi.2 (by positivity), (sq_eq_sq₀ (by positivity) a.le).1 ?_⟩
      --> ⊢ f √(u ^ 2 / (1 - u ^ 2) / s) ^ 2 = u ^ 2
      rw [f2, sq_sqrt (by positivity)]; field_simp; /-> ⊢ 1 = 1 - u ^ 2 + u ^ 2 -/ simp
  have inj := (strictMono_of_hasDerivAt_pos hd fun t => by positivity).injective.injOn (s := Set.Ioi 0)
  --> inj : Set.InjOn f (Set.Ioi 0)
  have A := integral_image_eq_integral_abs_deriv_smul measurableSet_Ioi (fun t _ => (hd t).hasDerivWithinAt) inj (fun u => exp (-(r / s) * u ^ 2))
  --> A : ∫ (x : ℝ) in f '' Set.Ioi 0, rexp (-(r / s) * x ^ 2) = ∫ (x : ℝ) in Set.Ioi 0, |f' x| • rexp (-(r / s) * f x ^ 2)
  have B := integrableOn_image_iff_integrableOn_abs_deriv_smul measurableSet_Ioi (fun t _ => (hd t).hasDerivWithinAt) inj (fun u => exp (-(r / s) * u ^ 2))
  --> B : IntegrableOn (fun u => rexp (-(r / s) * u ^ 2)) (f '' Set.Ioi 0) volume ↔ IntegrableOn (fun x => |f' x| • rexp (-(r / s) * f x ^ 2)) (Set.Ioi 0) volume
  rw [im] at A B
  --> A : ∫ (x : ℝ) in Set.Ioo 0 1, rexp (-(r / s) * x ^ 2) = ∫ (x : ℝ) in Set.Ioi 0, |f' x| • rexp (-(r / s) * f x ^ 2)
  --> B : IntegrableOn (fun u => rexp (-(r / s) * u ^ 2)) (Set.Ioo 0 1) volume ↔ …
  refine (HI.mul ⟨B.1 ((Continuous.integrableOn_Icc (by fun_prop)).mono_set Set.Ioo_subset_Icc_self), A.symm⟩ (√s)⁻¹).cg (fun t => ?_) ?_
  --> t : ℝ  ⊢ (√s)⁻¹ * |f' t| • rexp (-(r / s) * f t ^ 2) = gk (t ^ 2) s r
  · rw [abs_of_pos (by positivity), f2]; simp only [hf', gk, smul_eq_mul]; /-> ⊢ (√s)⁻¹ * (√s / ((1 + t ^ 2 * s) * √(1 + t ^ 2 * s)) * rexp (-(r / s) * (s * t ^ 2 / (1 + t ^ 2 * s)))) = rexp (-(t ^ 2 * r / (1 + t ^ 2 * s))) / ((1 + t ^ 2 * s) * √(1 + t ^ 2 * s)) -/ field_simp
  --> ⊢ (√s)⁻¹ * ∫ (x : ℝ) in Set.Ioo 0 1, rexp (-(r / s) * x ^ 2) = √π / 2 * cl s r
  · rw [cl_boys hs, boys, intervalIntegral.integral_of_le zero_le_one, integral_Ioc_eq_integral_Ioo]
    --> ⊢ … = √π / 2 * (2 / √π / √s * ∫ (t : ℝ) in Set.Ioo 0 1, t ^ (2 * 0) * rexp (-(r / s) * t ^ 2) ∂volume)
    simp only [mul_zero, pow_zero, one_mul]; /-> ⊢ … = √π / 2 * (2 / √π / √s * ∫ (x : ℝ) in Set.Ioo 0 1, rexp (-(r / s) * x ^ 2) ∂volume) -/ field_simp

theorem tonelli {α β : Type} [MeasurableSpace α] [MeasurableSpace β] {μ : Measure α} {ν : Measure β} [SFinite μ] [SFinite ν]
    {F : α × β → ℝ} (hm : Measurable F) (h0 : ∀ p, 0 ≤ F p) {g a} (h : ∀ x, HI ν (fun y => F (x, y)) (g x)) (k : HI μ g a) :
    HI (μ.prod ν) F a := by
  have : Integrable F (μ.prod ν) := (integrable_prod_iff hm.aestronglyMeasurable).2
    ⟨.of_forall fun x => (h x).1, by simpa only [norm_of_nonneg (h0 _), (h _).2] using k.1⟩
  exact ⟨this, by simp only [integral_prod _ this, (h _).2, k.2]⟩

theorem coul_of {α : Type} [MeasurableSpace α] {μ : Measure α} [SFinite μ] {ρ d : α → ℝ} (m1 : Measurable ρ) (m2 : Measurable d)
    (h1 : ∀ x, 0 ≤ ρ x) (h2 : ∀ x, 0 ≤ d x) {s r} (hs : 0 < s)
    (h : ∀ g, 0 ≤ g → HI μ (fun x => ρ x * exp (-(g * d x ^ 2))) (gk g s r)) : HI μ (fun x => ρ x / d x) (cl s r) := by
  have T := tonelli (F := fun p : ℝ × α => ρ p.2 * exp (-(p.1 ^ 2 * d p.2 ^ 2))) (ν := μ) (by fun_prop)
    (fun p => mul_nonneg (h1 _) (exp_pos _).le) (fun t => h _ (sq_nonneg t)) (gk_int hs)
  --> T : HI ((volume.restrict (Set.Ioi 0)).prod μ) (fun p => ρ p.2 * rexp (-(p.1 ^ 2 * d p.2 ^ 2))) (√π / 2 * cl s r)
  refine (HI.mul ⟨T.1.integral_prod_right, (integral_prod_symm _ T.1).symm.trans T.2⟩ (2 / √π)).cg (fun x => ?_) (by field_simp)
  --> x : α
  --> ⊢ 2 / √π * ∫ (x_1 : ℝ) in Set.Ioi 0, ρ (x_1, x).2 * rexp (-((x_1, x).1 ^ 2 * d (x_1, x).2 ^ 2)) ∂volume = ρ x / d x
  simp only [integral_const_mul, mul_comm _ (d x ^ 2), ← neg_mul, integral_gaussian_Ioi]
  --> ⊢ 2 / √π * (ρ x * (√(π / d x ^ 2) / 2)) = ρ x / d x
  rw [sqrt_div pi_pos.le, sqrt_sq (h2 x)]; /-> ⊢ 2 / √π * (ρ x * (√π / d x / 2)) = ρ x / d x -/ field_simp

@[fun_prop] theorem ug_cont (s z) : Continuous (ug s z) := by unfold ug gf; /-> ⊢ Continuous fun x => rexp (-(1 / s * ‖x - z‖ ^ 2)) / gn (1 / s) -/ fun_prop
theorem ug_coul {s} (h : 0 < s) (z y : Space) : HI volume (fun x => ug s z x / ‖x - y‖) (cl s (‖z - y‖ ^ 2)) :=
  coul_of (by fun_prop) (by fun_prop) (fun _ => (ug_pos h ..).le) (fun _ => norm_nonneg _) h fun g hg => ug_gf h hg z y
theorem ug2_gf {s t g} (h : 0 < s) (ht : 0 < t) (hg : 0 ≤ g) (z y) :
    HI (volume.prod volume) (fun p : Space × Space => ug s z p.1 * ug t y p.2 * exp (-(g * ‖p.1 - p.2‖ ^ 2))) (gk g (s + t) (‖z - y‖ ^ 2)) :=
  tonelli (by fun_prop) (fun p => (mul_pos (mul_pos (ug_pos h ..) (ug_pos ht ..)) (exp_pos _)).le)
    (fun x => ((ug_gf ht hg y x).mul (ug s z x)).cg (fun u => by rw [gf_comm, mul_assoc]; rfl) rfl) (ug_gk h ht hg z y)
theorem ug2_coul {s t} (h : 0 < s) (ht : 0 < t) (z y) :
    HI (volume.prod volume) (fun p : Space × Space => ug s z p.1 * ug t y p.2 / ‖p.1 - p.2‖) (cl (s + t) (‖z - y‖ ^ 2)) :=
  coul_of (by fun_prop) (by fun_prop) (fun _ => (mul_pos (ug_pos h ..) (ug_pos ht ..)).le) (fun _ => norm_nonneg _)
    (add_pos h ht) fun g hg => ug2_gf h ht hg z y

/-! ## One-electron forms -/
abbrev BF (V : Type) [AddCommGroup V] [Module ℝ V] := V →ₗ[ℝ] V →ₗ[ℝ] ℝ
theorem sw_int (f g : Sw) : Integrable fun x => f x * g x := temp_int _ g f.hasTemperateGrowth
def wform (V : Space → ℝ) (h : ∀ f g : Sw, Integrable fun x => V x * (f x * g x)) : BF Sw :=
  LinearMap.mk₂ ℝ (fun f g => ∫ x, V x * (f x * g x))
    (fun f g k => (hi (h _ _)).eq ((hi (h _ _)).add (hi (h _ _))) fun x => by simp; /-> ⊢ V x * ((f x + g x) * k x) = V x * (f x * k x) + V x * (g x * k x) -/ ring)
    (fun f g k => (hi (h _ _)).eq ((hi (h _ _)).mul _) fun x => by simp; /-> ⊢ V x * (f * g x * k x) = f * (V x * (g x * k x)) -/ ring)
    (fun f g k => (hi (h _ _)).eq ((hi (h _ _)).add (hi (h _ _))) fun x => by simp; /-> ⊢ V x * (f x * (g x + k x)) = V x * (f x * g x) + V x * (f x * k x) -/ ring)
    (fun f g k => (hi (h _ _)).eq ((hi (h _ _)).mul _) fun x => by simp; /-> ⊢ V x * (g x * (f * k x)) = f * (V x * (g x * k x)) -/ ring)
theorem wform_hi (V h) (f g : Sw) : HI volume (fun x => V x * (f x * g x)) (wform V h f g) := hi (h f g)
theorem wform_comm (V h f g) : wform V h f g = wform V h g f := (wform_hi ..).eq (wform_hi ..) fun _ => by ring
def ip : BF Sw := wform (fun _ => 1) (by simpa using sw_int)
theorem ip_hi (f g : Sw) : HI volume (fun x => f x * g x) (ip f g) := (wform_hi ..).cg (fun _ => one_mul _) rfl
theorem ip_comm (f g) : ip f g = ip g f := wform_comm ..
theorem ip_nn (f) : 0 ≤ ip f f := (ip_hi f f).nn fun _ => mul_self_nonneg _
def dd (k : Fin 3) : Sw →ₗ[ℝ] Sw := (lineDerivOpCLM ℝ Sw (ev3 k)).toLinearMap
theorem dd_eq (k f) : dd k f = ∂_{ev3 k} f := rfl
def tk : BF Sw := (1 / 2 : ℝ) • ∑ k, ip.compl₁₂ (dd k) (dd k)
theorem tk_eq (f g) : tk f g = 1 / 2 * ∑ k, ip (dd k f) (dd k g) := by simp [tk]
theorem tk_hi (f g : Sw) : HI volume (fun x => 1 / 2 * ∑ k, dd k f x * dd k g x) (tk f g) :=
  tk_eq f g ▸ (HI.sum _ fun k _ => ip_hi _ _).mul _
theorem tk_comm (f g) : tk f g = tk g f := by simp only [tk_eq, ip_comm (dd _ f)]
def shf (s : ℝ) : Sw →ₗ[ℝ] Sw := (compSubConstCLM ℝ (s • ev3 1)).toLinearMap
theorem shf_apply (s f x) : shf s f x = f (x - s • ev3 1) := rfl
theorem ip_shf (s f g) : ip (shf s f) g = ip (shf (-s) g) f := by
  rw [← (ip_hi ..).2, ← (ip_hi ..).2, ← integral_add_right_eq_self _ (s • ev3 1)]
  --> ⊢ ∫ (x : Space), ((shf s) f) (x + s • ev3 1) * g (x + s • ev3 1) ∂volume = ∫ (x : Space), (fun x => ((shf (-s)) g) x * f x) x
  simp [shf_apply, mul_comm]
@[fun_prop] theorem coord_temp (k : Fin 3) : (fun x : Space => x k).HasTemperateGrowth :=
  (EuclideanSpace.proj (𝕜 := ℝ) k).hasTemperateGrowth
theorem nsq_line (x : Space) (k) (t : ℝ) : ‖x + t • ev3 k‖ ^ 2 = ‖x‖ ^ 2 + 2 * x k * t + t ^ 2 := by
  fin_cases k <;> simp [nsq, sq3, ev3] <;> ring
theorem dd_gs {a} (h : 0 < a) (z x k) : dd k (gs a z) x = -(2 * a * (x k - z k)) * gf a z x := by
  rw [← gs_apply h]
  --> ⊢ ((dd k) (gs a z)) x = -(2 * a * (x.ofLp k - z.ofLp k)) * (gs a z) x
  refine sw_deriv_exp _ _ _ _ (gs_apply h z) _ a fun t => ?_
  --> t : ℝ
  --> ⊢ a * ‖x + t • ev3 k - z‖ ^ 2 = a * ‖x - z‖ ^ 2 + 2 * a * (x.ofLp k - z.ofLp k) * t + a * t ^ 2
  rw [add_sub_right_comm, nsq_line]; simp; /-> ⊢ a * (‖x - z‖ ^ 2 + 2 * (x.ofLp k - z.ofLp k) * t + t ^ 2) = … -/ ring
theorem tk_gs {a b} (ha : 0 < a) (hb : 0 < b) (A B) :
    tk (gs a A) (gs b B) = a * b / (a + b) * (3 - 2 * (a * b / (a + b)) * ‖A - B‖ ^ 2) * pdv a A b B 4 := by
  have h := add_pos ha hb
  --> h : 0 < a + b
  have := gn_pos h
  --> this : 0 < gn (a + b)
  have P k := parts volume (gs (a + b) (vec (pdv a A b B))) (ev3 k) (fun x => x k - (A k + B k - vec (pdv a A b B) k)) (fun _ => 1)
    (by fun_prop) fun x => by simpa [ev3] using (hasDerivAt_id' (0:ℝ)).const_add (x k)
  --> P : ∀ (k : Fin 3), HI volume (fun x => 1 * (gs (a + b) (vec (pdv a A b B))) x + (x.ofLp k - (A.ofLp k + B.ofLp k - (vec (pdv a A b B)).ofLp k)) * (∂_{ev3 k} (gs (a + b) (vec (pdv a A b B)))) x) 0
  have Q := ((gf_int h (vec (pdv a A b B))).mul (3 - 2 * (a * b / (a + b)) * ‖A - B‖ ^ 2)).sub (HI.sum univ fun k _ => P k)
  --> Q : HI volume (fun x => (3 - 2 * (a * b / (a + b)) * ‖A - B‖ ^ 2) * gf (a + b) (vec (pdv a A b B)) x - ∑ i, (1 * (gs (a + b) (vec (pdv a A b B))) x + (x.ofLp i - (A.ofLp i + B.ofLp i - (vec (pdv a A b B)).ofLp i)) * (∂_{ev3 i} (gs (a + b) (vec (pdv a A b B)))) x)) ((3 - 2 * (a * b / (a + b)) * ‖A - B‖ ^ 2) * gn (a + b) - ∑ i, 0)
  rw [(tk_hi _ _).eq (Q.mul (a * b / (a + b) * pdv a A b B 4 / gn (a + b))) fun x => ?_]
  --> ⊢ a * b / (a + b) * pdv a A b B 4 / gn (a + b) * (… * gn (a + b) - ∑ i, 0) = a * b / (a + b) * (3 - 2 * (a * b / (a + b)) * ‖A - B‖ ^ 2) * pdv a A b B 4
  · simp only [sum_const_zero, sub_zero]; /-> ⊢ … * (… * gn (a + b)) = … -/ field_simp
  --> x : Space
  --> ⊢ 1 / 2 * ∑ k, ((dd k) (gs a A)) x * ((dd k) (gs b B)) x = a * b / (a + b) * pdv a A b B 4 / gn (a + b) * (… * gf (a + b) (vec (pdv a A b B)) x - ∑ i, (1 * (gs (a + b) (vec (pdv a A b B))) x + (x.ofLp i - (A.ofLp i + B.ofLp i - (vec (pdv a A b B)).ofLp i)) * (∂_{ev3 i} (gs (a + b) (vec (pdv a A b B)))) x))
  have e := (eq_div_iff (gf_pos b B x).ne').2 (gf_mul h A B x)
  --> e : gf a A x = cloud (pdv a A b B) x / gf b B x
  have := gf_pos b B x
  --> this : 0 < gf b B x
  simp only [← dd_eq, dd_gs, gs_apply, ha, hb, h, e, cloud, pdv3, ug, one_div_one_div, Fin.sum_univ_three, nsq]
  generalize gf (a + b) _ x = u; generalize pdv a A b B 4 = q
  --> u q : ℝ  ⊢ (long)
  simp [vec, pdv, pd, sq3]; field_simp; ring

/-! ## The Coulomb singularity -/
theorem core_int {c : ℝ} (hc : 0 < c) (y : Space) : HI volume (fun x => max (1 / ‖x - y‖ - c) 0 ^ 2) (4 * π / (3 * c)) := by
  have : ∫ x : Space, max (1 / ‖x - y‖ - c) 0 ^ 2 = 4 * π / (3 * c) := by
    rw [integral_sub_right_eq_self (fun x : Space => max (1 / ‖x‖ - c) 0 ^ 2) y,
      integral_fun_norm_addHaar volume (fun r => max (1 / r - c) 0 ^ 2)]
    --> ⊢ Module.finrank ℝ Space • volume.real (Metric.ball 0 1) • ∫ (y : ℝ) in Set.Ioi 0, y ^ (Module.finrank ℝ Space - 1) • max (1 / y - c) 0 ^ 2 = 4 * π / (3 * c)
    have : ∫ r in Set.Ioi 0, r ^ 2 * max (r⁻¹ - c) 0 ^ 2 = 1 / (3 * c) := by
      rw [setIntegral_eq_of_subset_of_forall_diff_eq_zero measurableSet_Ioi (Set.Ioc_subset_Ioi_self (a := c⁻¹)),
        setIntegral_congr_fun (g := fun r => (1 - c * r) ^ 2) measurableSet_Ioc, ← intervalIntegral.integral_of_le (by positivity),
        intervalIntegral.integral_comp_sub_mul (fun r => r ^ 2) hc.ne']
      --> ⊢ c⁻¹ • ∫ (x : ℝ) in 1 - c * c⁻¹..1 - c * 0, x ^ 2 = 1 / (3 * c)
      · simp [hc.ne']; /-> ⊢ 2 + 1 = 3 -/ norm_num
      --> ⊢ Set.EqOn (fun x => x ^ 2 * max (x⁻¹ - c) 0 ^ 2) (fun r => (1 - c * r) ^ 2) (Set.Ioc 0 c⁻¹)
      · rintro r ⟨a, b⟩
        --> r : ℝ;  a : 0 < r;  b : r ≤ c⁻¹
        --> ⊢ (fun x => x ^ 2 * max (x⁻¹ - c) 0 ^ 2) r = (fun r => (1 - c * r) ^ 2) r
        simp only; rw [max_eq_left (sub_nonneg.2 ((le_inv_comm₀ a hc).1 b))]; /-> ⊢ r ^ 2 * (r⁻¹ - c) ^ 2 = (1 - c * r) ^ 2 -/ field_simp
      --> ⊢ ∀ x ∈ Set.Ioi 0 \ Set.Ioc 0 c⁻¹, x ^ 2 * max (x⁻¹ - c) 0 ^ 2 = 0
      · rintro r ⟨a : 0 < r, b⟩
        --> r : ℝ;  a : 0 < r;  b : r ∉ Set.Ioc 0 c⁻¹  ⊢ r ^ 2 * max (r⁻¹ - c) 0 ^ 2 = 0
        rw [max_eq_right (sub_nonpos.2 ((inv_le_comm₀ hc a).1 (not_le.1 fun h => b ⟨a, h⟩).le))]; /-> ⊢ r ^ 2 * 0 ^ 2 = 0 -/ simp
    simp [this, Measure.real, ENNReal.toReal_ofReal (show 0 ≤ π * 4 / 3 by positivity)]; /-> ⊢ 3 * (π * 4 / 3 * (c⁻¹ * 3⁻¹)) = 4 * π / (3 * c) -/ ring
  exact ⟨.of_integral_ne_zero (by rw [this]; positivity), this⟩

theorem young_pt {ρ v c s : ℝ} (h : 0 ≤ ρ) (hs : 0 < s) : v * ρ ≤ c * ρ + (s / 2 * ρ ^ 2 + 1 / (2 * s) * max (v - c) 0 ^ 2) := by
  have : s / 2 * ρ ^ 2 + 1 / (2 * s) * max (v - c) 0 ^ 2 = max (v - c) 0 * ρ + (s * ρ - max (v - c) 0) ^ 2 / (2 * s) := by
    field_simp; /-> ⊢ s ^ 2 * ρ ^ 2 + max (v - c) 0 ^ 2 = s * 2 * ρ * max (v - c) 0 + (s * ρ - max (v - c) 0) ^ 2 -/ ring
  have h2 : 0 ≤ (s * ρ - max (v - c) 0) ^ 2 / (2 * s) := by positivity
  nlinarith [le_max_left (v - c) 0]

theorem coul_int {ρ : Space → ℝ} (h : Integrable ρ) (h2 : Integrable fun x => ρ x ^ 2) (y : Space) :
    Integrable fun x => 1 / ‖x - y‖ * ρ x := by
  refine (((hi h.abs).mul 1).add (((hi h2).mul (1 / 2)).add ((core_int one_pos y).mul (1 / (2 * 1))))).1.mono'
    ((Measurable.aestronglyMeasurable (by fun_prop)).mul h.1) (.of_forall fun x => ?_)
  --> x : Space
  --> ⊢ ‖1 / ‖x - y‖ * ρ x‖ ≤ 1 * |ρ x| + (1 / 2 * ρ x ^ 2 + 1 / (2 * 1) * max (1 / ‖x - y‖ - 1) 0 ^ 2)
  simpa using young_pt (v := 1 / ‖x - y‖) (c := 1) (abs_nonneg (ρ x)) one_pos

theorem young {ρ : Space → ℝ} {a b c L : ℝ} (h0 : ∀ x, 0 ≤ ρ x) (h : HI volume ρ a) (h2 : HI volume (fun x => ρ x ^ 2) b) (hc : 0 < c)
    (hL : 0 ≤ L) (k : 4 * π / (3 * c) * b ≤ L ^ 2) (y : Space) : ∫ x, 1 / ‖x - y‖ * ρ x ≤ c * a + L := by
  rw [← sub_le_iff_le_add']
  --> ⊢ (∫ (x : Space), 1 / ‖x - y‖ * ρ x) - c * a ≤ L
  refine le_of_forall_gt_imp_ge_of_dense fun T hT => ?_
  --> T : ℝ;  hT : L < T  ⊢ (∫ (x : Space), 1 / ‖x - y‖ * ρ x) - c * a ≤ T
  have K := core_int hc y
  --> K : HI volume (fun x => max (1 / ‖x - y‖ - c) 0 ^ 2) (4 * π / (3 * c))
  have : 0 < 4 * π / (3 * c) := by positivity
  generalize 4 * π / (3 * c) = u at *
  --> u : ℝ;  k : u * b ≤ L ^ 2;  K : HI volume (fun x => max (1 / ‖x - y‖ - c) 0 ^ 2) u;  this : 0 < u
  have T0 : 0 < T := by linarith
  have A := (hi (coul_int h.1 h2.1 y)).le ((h.mul c).add ((h2.mul _).add (K.mul _))) fun x => young_pt (s := u / T) (h0 x) (by positivity)
  --> A : ∫ (x : Space), 1 / ‖x - y‖ * ρ x ≤ c * a + (u / T / 2 * b + 1 / (2 * (u / T)) * u)
  have : u / T / 2 * b + 1 / (2 * (u / T)) * u ≤ T := by field_simp; /-> ⊢ u * b + T ^ 2 ≤ T ^ 2 * 2 -/ nlinarith
  linarith

def cform (y : Space) : BF Sw := wform (fun x => 1 / ‖x - y‖) fun f g => coul_int (sw_int f g) (by
  --> ⊢ Integrable (fun x => (f x * g x) ^ 2) volume
  simpa [smulLeftCLM_apply f.hasTemperateGrowth, sq] using sw_int (smulLeftCLM ℝ f g) (smulLeftCLM ℝ f g)) y
theorem cform_hi (y) (f g : Sw) : HI volume (fun x => 1 / ‖x - y‖ * (f x * g x)) (cform y f g) := wform_hi ..

theorem hardy_reg (f : Sw) (y : Space) {e : ℝ} (he : 0 < e) :
    ∃ F, HI volume F (8 * tk f f) ∧ ∀ x, f x * f x / (‖x - y‖ ^ 2 + e) ≤ F x := by
  have T : (fun x : Space => (‖x - y‖ ^ 2 + e)⁻¹).HasTemperateGrowth := by
    refine temp_cg ((Function.HasTemperateGrowth.const e⁻¹).mul ((Function.hasTemperateGrowth_one_add_norm_sq_rpow Space (-1)).comp
      (f := fun x => (√e)⁻¹ • (x - y)) (by fun_prop))) fun x => ?_
    --> x : Space
    --> ⊢ (‖x - y‖ ^ 2 + e)⁻¹ = ((fun x => e⁻¹) * (fun x => (1 + ‖x‖ ^ 2) ^ (-1)) ∘ fun x => (√e)⁻¹ • (x - y)) x
    simp [norm_smul, mul_pow, rpow_neg_one, he.le]; field_simp; /-> ⊢ e + ‖x - y‖ ^ 2 = ‖x - y‖ ^ 2 + e -/ ring
  have P (k : Fin 3) := parts volume f (ev3 k) (fun x => (x k - y k) * (‖x - y‖ ^ 2 + e)⁻¹ * f x)
    (fun x => (f x + (x k - y k) * dd k f x) / (‖x - y‖ ^ 2 + e) - 2 * (x k - y k) ^ 2 * f x / (‖x - y‖ ^ 2 + e) ^ 2)
    ((((coord_temp k).sub (.const _)).mul T).mul f.hasTemperateGrowth) fun x => by
      --> k : Fin 3;  x : Space
      --> ⊢ HasDerivAt (fun t => ((x + t • ev3 k).ofLp k - y.ofLp k) * (‖x + t • ev3 k - y‖ ^ 2 + e)⁻¹ * f (x + t • ev3 k)) ((f x + (x.ofLp k - y.ofLp k) * ((dd k) f) x) / (‖x - y‖ ^ 2 + e) - 2 * (x.ofLp k - y.ofLp k) ^ 2 * f x / (‖x - y‖ ^ 2 + e) ^ 2) 0
      have a (t : ℝ) : (x + t • ev3 k) k = x k + t := by simp [ev3]
      simp only [a, add_sub_right_comm x, nsq_line]
      --> ⊢ HasDerivAt (fun t => (x.ofLp k + t - y.ofLp k) * (‖x - y‖ ^ 2 + 2 * (x - y).ofLp k * t + t ^ 2 + e)⁻¹ * f (x + t • ev3 k)) … 0
      refine (((((hasDerivAt_id' (0:ℝ)).const_add (x k)).sub_const (y k)).fun_mul (((((((hasDerivAt_id' (0:ℝ)).const_mul (2 * (x - y) k)).const_add (‖x - y‖ ^ 2)).fun_add (hasDerivAt_pow 2 (0:ℝ))).add_const e)).fun_inv (by simp; positivity))).fun_mul (sw_hasDeriv f x (ev3 k) 0)).congr_deriv ?_
      --> ⊢ (1 * (‖x - y‖ ^ 2 + 2 * (x - y).ofLp k * 0 + 0 ^ 2 + e)⁻¹ + (x.ofLp k + 0 - y.ofLp k) * (-(2 * (x - y).ofLp k * 1 + ↑2 * 0 ^ (2 - 1)) / (‖x - y‖ ^ 2 + 2 * (x - y).ofLp k * 0 + 0 ^ 2 + e) ^ 2)) * f (x + 0 • ev3 k) + (x.ofLp k + 0 - y.ofLp k) * (‖x - y‖ ^ 2 + 2 * (x - y).ofLp k * 0 + 0 ^ 2 + e)⁻¹ * (∂_{ev3 k} f) (x + 0 • ev3 k) = … - …
      simp [dd_eq]; field_simp; /-> ⊢ (‖x - y‖ ^ 2 + e + -((x.ofLp k - y.ofLp k) ^ 2 * 2)) * f x + (‖x - y‖ ^ 2 + e) * (x.ofLp k - y.ofLp k) * (∂_{ev3 k} f) x = (‖x - y‖ ^ 2 + e) * (f x + (x.ofLp k - y.ofLp k) * (∂_{ev3 k} f) x) - (x.ofLp k - y.ofLp k) ^ 2 * 2 * f x -/ ring
  --> P : ∀ (k : Fin 3), HI volume (fun x => ((f x + (x.ofLp k - y.ofLp k) * ((dd k) f) x) / (‖x - y‖ ^ 2 + e) - 2 * (x.ofLp k - y.ofLp k) ^ 2 * f x / (‖x - y‖ ^ 2 + e) ^ 2) * f x + (x.ofLp k - y.ofLp k) * (‖x - y‖ ^ 2 + e)⁻¹ * f x * (∂_{ev3 k} f) x) 0
  refine ⟨_, (((tk_hi f f).mul 8).add ((HI.sum univ fun k _ => P k).mul 2)).cg (fun _ => rfl) (by simp), fun x => ?_⟩
  --> x : Space
  --> ⊢ f x * f x / (‖x - y‖ ^ 2 + e) ≤ 8 * (1 / 2 * ∑ k, ((dd k) f) x * ((dd k) f) x) + 2 * ∑ i, (((f x + (x.ofLp i - y.ofLp i) * ((dd i) f) x) / (‖x - y‖ ^ 2 + e) - 2 * (x.ofLp i - y.ofLp i) ^ 2 * f x / (‖x - y‖ ^ 2 + e) ^ 2) * f x + (x.ofLp i - y.ofLp i) * (‖x - y‖ ^ 2 + e)⁻¹ * f x * (∂_{ev3 i} f) x)
  simp only [← dd_eq]
  --> ⊢ f x * f x / (‖x - y‖ ^ 2 + e) ≤ … + 2 * ∑ i, (… + … * ((dd i) f) x)
  have u0 : 0 < ‖x - y‖ ^ 2 + e := by positivity
  have u1 : 0 ≤ (‖x - y‖ ^ 2 + e) - sq3 (x 0 - y 0) (x 1 - y 1) (x 2 - y 2) := by simp [nsq, he.le]
  generalize ‖x - y‖ ^ 2 + e = u at *
  --> u : ℝ;  u0 : 0 < u
  --> u1 : 0 ≤ u - sq3 (x.ofLp 0 - y.ofLp 0) (x.ofLp 1 - y.ofLp 1) (x.ofLp 2 - y.ofLp 2)
  --> ⊢ f x * f x / u ≤ … + 2 * ∑ i, ((… / u - 2 * (x.ofLp i - y.ofLp i) ^ 2 * f x / u ^ 2) * f x + (x.ofLp i - y.ofLp i) * u⁻¹ * f x * ((dd i) f) x)
  have : 0 ≤ ∑ k, (2 * dd k f x + (x k - y k) * f x / u) ^ 2 + 5 * (u - sq3 (x 0 - y 0) (x 1 - y 1) (x 2 - y 2)) * (f x / u) ^ 2 := by positivity
  rw [← sub_nonneg]; refine this.trans_eq ?_
  --> ⊢ ∑ k, (2 * ((dd k) f) x + (x.ofLp k - y.ofLp k) * f x / u) ^ 2 + 5 * (u - sq3 (x.ofLp 0 - y.ofLp 0) (x.ofLp 1 - y.ofLp 1) (x.ofLp 2 - y.ofLp 2)) * (f x / u) ^ 2 = … - f x * f x / u
  simp only [Fin.sum_univ_three, sq3]; field_simp; ring

theorem hardy_use (f : Sw) (y : Space) {g : Space → ℝ} {a η : ℝ} (hη : 0 ≤ η) (hg : HI volume g a)
    (h : ∀ x, x ≠ y → g x ≤ η * (f x * f x / ‖x - y‖ ^ 2)) : a ≤ η * (8 * tk f f) := by
  have ae : ∀ᵐ x : Space, x ≠ y := Measure.ae_ne _ _
  set w : ℕ → Space → ℝ := fun n x => ‖x - y‖ ^ 2 / (‖x - y‖ ^ 2 + 1 / (n + 1)) with hw
  have m n : AEStronglyMeasurable (fun x => w n x * g x) := (Measurable.aestronglyMeasurable (by fun_prop)).mul hg.1.1
  have b n : ∀ᵐ x, ‖w n x * g x‖ ≤ ‖g x‖ := .of_forall fun x => by
    --> n : ℕ;  x : Space  ⊢ ‖w n x * g x‖ ≤ ‖g x‖
    rw [norm_mul]; apply mul_le_of_le_one_left (norm_nonneg _)
    --> ⊢ ‖w n x‖ ≤ 1
    rw [norm_of_nonneg (by positivity), div_le_one (by positivity), le_add_iff_nonneg_right]; /-> ⊢ 0 ≤ 1 / (↑n + 1) -/ positivity
  rw [← hg.2]
  --> ⊢ ∫ (x : Space), g x ≤ η * (8 * (tk f) f)
  refine le_of_tendsto' (tendsto_integral_of_dominated_convergence _ m hg.1.norm b (ae.mono fun x hx => ?_)) fun n => ?_
  --> x : Space;  hx : x ≠ y  ⊢ Filter.Tendsto (fun n => w n x * g x) Filter.atTop (nhds (g x))
  · have : ‖x - y‖ ^ 2 ≠ 0 := by simpa [sub_eq_zero]
    have t := ((tendsto_const_nhds (x := ‖x - y‖ ^ 2)).div (tendsto_one_div_add_atTop_nhds_zero_nat.const_add (‖x - y‖ ^ 2)) (by rwa [add_zero])).mul_const (g x)
    --> t : Filter.Tendsto (fun x_1 => ((fun x_2 => ‖x - y‖ ^ 2) / fun x_2 => ‖x - y‖ ^ 2 + 1 / (↑x_2 + 1)) x_1 * g x) Filter.atTop (nhds (‖x - y‖ ^ 2 / (‖x - y‖ ^ 2 + 0) * g x))
    rwa [add_zero, div_self this, one_mul] at t
  --> n : ℕ  ⊢ ∫ (a : Space), w n a * g a ≤ η * (8 * (tk f) f)
  obtain ⟨F, h1, h2⟩ := hardy_reg f y (e := 1 / (n + 1)) (by positivity)
  --> F : Space → ℝ;  h1 : HI volume F (8 * (tk f) f)
  --> h2 : ∀ (x : Space), f x * f x / (‖x - y‖ ^ 2 + 1 / (↑n + 1)) ≤ F x
  refine (hi (hg.1.norm.mono' (m n) (b n))).le_ae (h1.mul η) (ae.mono fun x hx => ?_)
  --> x : Space;  hx : x ≠ y  ⊢ w n x * g x ≤ η * F x
  have : ‖x - y‖ ≠ 0 := by simpa [sub_eq_zero]
  refine (mul_le_mul_of_nonneg_left (h x hx) (by positivity)).trans (le_trans (le_of_eq ?_) (mul_le_mul_of_nonneg_left (h2 x) hη))
  --> ⊢ w n x * (η * (f x * f x / ‖x - y‖ ^ 2)) = η * (f x * f x / (‖x - y‖ ^ 2 + 1 / (↑n + 1)))
  simp only [hw]; /-> ⊢ ‖x - y‖ ^ 2 / (‖x - y‖ ^ 2 + 1 / (↑n + 1)) * (η * (f x * f x / ‖x - y‖ ^ 2)) = … -/ field_simp

end
section
/-! ## Conditional expectations on a product probability space -/
open scoped BoundedContinuousFunction
abbrev Bc (X : Type) [TopologicalSpace X] := X →ᵇ ℝ
section
variable {X Y : Type} [TopologicalSpace X] [TopologicalSpace Y]
def pl (f : X → Y) (h : Continuous f) : Bc Y →ₐ[ℝ] Bc X where
  toFun F := F.compContinuous ⟨f, h⟩
  map_one' := rfl
  map_mul' _ _ := rfl
  map_zero' := rfl
  map_add' _ _ := rfl
  commutes' _ := rfl
@[simp] theorem pl_apply (f : X → Y) (h F x) : pl f h F x = F (f x) := rfl
theorem bc_sum {ι : Type} (s : Finset ι) (f : ι → Bc X) (x) : (∑ i ∈ s, f i) x = ∑ i ∈ s, f i x := by simp
variable [MeasurableSpace X] [OpensMeasurableSpace X]
theorem bc_int {μ : Measure X} {V : X → ℝ} (h : Integrable V μ) (F : Bc X) : Integrable (fun x => V x * F x) μ :=
  h.mul_bdd F.continuous.aestronglyMeasurable (.of_forall F.norm_coe_le_norm)
def wI {μ : Measure X} {V : X → ℝ} (h : Integrable V μ) : Bc X →ₗ[ℝ] ℝ where
  toFun F := ∫ x, V x * F x ∂μ
  map_add' F G := (hi (bc_int h _)).eq ((hi (bc_int h F)).add (hi (bc_int h G))) fun x => by simp [mul_add]
  map_smul' c F := (hi (bc_int h _)).eq ((hi (bc_int h F)).mul c) fun x => by simp; /-> ⊢ V x * (c * F x) = c * (V x * F x) -/ ring
theorem wI_hi {μ : Measure X} {V : X → ℝ} (h : Integrable V μ) (F : Bc X) : HI μ (fun x => V x * F x) (wI h F) := hi (bc_int h F)
def Ex (μ : Measure X) [IsProbabilityMeasure μ] : Bc X →ₗ[ℝ] ℝ := wI (integrable_const (μ := μ) 1)
theorem Ex_hi (μ : Measure X) [IsProbabilityMeasure μ] (F : Bc X) : HI μ F (Ex μ F) := (wI_hi _ F).cg (fun _ => one_mul _) rfl
theorem Ex_sq (μ : Measure X) [IsProbabilityMeasure μ] (F : Bc X) : 0 ≤ Ex μ (F * F) := (Ex_hi μ _).nn fun x => mul_self_nonneg (F x)
end
theorem HI.comp {α β : Type} [MeasurableSpace α] [MeasurableSpace β] {μ : Measure α} {ν : Measure β} {f a} {T : α → β}
    (h : HI ν f a) (m : MeasurePreserving T μ ν) : HI μ (fun x => f (T x)) a := …  -- left out, as it's much like another proof
theorem HI.left {α β : Type} [MeasurableSpace α] [MeasurableSpace β] {μ : Measure α} {ν : Measure β} [SFinite μ] [SFinite ν] {f a}
    (h : HI (μ.prod ν) f a) : HI μ (fun x => ∫ y, f (x, y) ∂ν) a := ⟨h.1.integral_prod_left, (integral_prod _ h.1).symm.trans h.2⟩

section
open Function
variable {ι κ X : Type} [DecidableEq ι] [DecidableEq κ] [Countable ι] [Countable κ] [MetricSpace X] [SecondCountableTopology X]
  [MeasurableSpace X] [BorelSpace X] (μ : Measure X) [IsProbabilityMeasure μ]
abbrev pw (ι : Type) : Measure (ι → X) := Measure.infinitePi fun _ => μ
theorem mp_update (i : ι) : MeasurePreserving (fun p : (ι → X) × X => update p.1 i p.2) ((pw μ ι).prod μ) (pw μ ι) := by
  refine ⟨measurable_update', Measure.eq_infinitePi _ fun s t ht => ?_⟩
  --> s : Finset ι;  t : ι → Set X;  ht : ∀ (i : ι), MeasurableSet (t i)
  --> ⊢ (Measure.map (fun p => update p.1 i p.2) ((pw μ ι).prod μ)) ((↑s).pi t) = ∏ i ∈ s, μ (t i)
  rw [Measure.map_apply measurable_update' (.pi s.countable_toSet fun _ _ => ht _)]
  --> ⊢ ((pw μ ι).prod μ) ((fun p => update p.1 i p.2) ⁻¹' (↑s).pi fun x => t x) = ∏ i ∈ s, μ (t i)
  have : (fun p : (ι → X) × X => update p.1 i p.2) ⁻¹' Set.pi s t = Set.pi (s.erase i) t ×ˢ (if i ∈ s then t i else Set.univ) := by
    ext p; simp [update_apply]; /-> p : (ι → X) × X  ⊢ (∀ i_1 ∈ s, (if i_1 = i then p.2 else p.1 i_1) ∈ t i_1) ↔ (∀ i_1 ∈ s, ¬i_1 = i → p.1 i_1 ∈ t i_1) ∧ (i ∈ s → p.2 ∈ t i) -/ grind
  rw [this, Measure.prod_prod, Measure.infinitePi_pi _ fun _ _ => ht _]
  --> ⊢ (∏ i ∈ s.erase i, μ (t i)) * μ (if i ∈ s then t i else Set.univ) = ∏ i ∈ s, μ (t i)
  split_ifs with h
  --> h : i ∈ s  ⊢ (∏ i ∈ s.erase i, μ (t i)) * μ (t i) = ∏ i ∈ s, μ (t i)
  · exact prod_erase_mul _ _ h
  --> h : i ∉ s  ⊢ (∏ i ∈ s.erase i, μ (t i)) * μ Set.univ = ∏ i ∈ s, μ (t i)
  · simp [h]
theorem mp_comp {e : κ → ι} (he : Injective e) : MeasurePreserving (fun x : ι → X => x ∘ e) (pw μ ι) (pw μ κ) := by
  refine ⟨by fun_prop, ?_⟩
  --> ⊢ Measure.map (fun x => x ∘ e) (pw μ ι) = pw μ κ
  have := (ProbabilityTheory.iIndepFun_infinitePi (P := fun _ : ι => μ) (X := fun _ => id) fun _ => measurable_id).precomp he
  --> this : ProbabilityTheory.iIndepFun (fun i «ω» => id («ω» (e i))) (Measure.infinitePi fun x => μ)
  rw [ProbabilityTheory.iIndepFun_iff_map_fun_eq_infinitePi_map (by fun_prop)] at this
  --> this : Measure.map (fun «ω» i => id («ω» (e i))) (Measure.infinitePi fun x => μ) = Measure.infinitePi fun i => Measure.map (fun «ω» => id («ω» (e i))) (Measure.infinitePi fun x => μ)
  simpa [Measure.infinitePi_map_eval, comp_def] using this
theorem HI.upd {f a} (h : HI (pw μ ι) f a) (i : ι) : HI (pw μ ι) (fun x => ∫ y, f (update x i y) ∂μ) a := (h.comp (mp_update μ i)).left
def sl (i : ι) (x : ι → X) : Bc (ι → X) →ₐ[ℝ] Bc X := pl (update x i) (continuous_const.update i continuous_id)
def on1 (i : ι) : Bc X →ₐ[ℝ] Bc (ι → X) := pl (fun x => x i) (continuous_apply i)
def rl (e : κ → ι) : Bc (κ → X) →ₐ[ℝ] Bc (ι → X) := pl (fun x => x ∘ e) (by fun_prop)
@[simp] theorem sl_apply (i : ι) (x : ι → X) (F y) : sl i x F y = F (update x i y) := rfl
@[simp] theorem on1_apply (i : ι) (x : ι → X) (f) : on1 i f x = f (x i) := rfl
@[simp] theorem rl_apply (e : κ → ι) (x : ι → X) (F) : rl e F x = F (x ∘ e) := rfl
theorem rl_on1 (e : κ → ι) (i) (f : Bc X) : rl e (on1 i f) = on1 (e i) f := rfl
def CE (i : ι) : Bc (ι → X) →ₗ[ℝ] Bc (ι → X) where
  toFun F := .ofNormedAddCommGroup (fun x => Ex μ (sl i x F)) (by
      --> ⊢ Continuous fun x => (Ex μ) ((sl i x) F)
      simp only [← (Ex_hi _ _).2, sl_apply]
      --> ⊢ Continuous fun x => ∫ (x_1 : X), F (update x i x_1) ∂μ
      exact continuous_of_dominated (fun x => (sl i x F).continuous.aestronglyMeasurable) (fun _ => .of_forall fun _ => F.norm_coe_le_norm _)
        (integrable_const _) (.of_forall fun y => F.continuous.comp (continuous_id.update i continuous_const))) ‖F‖
    fun x => by
      --> ⊢ ‖(Ex μ) ((sl i x) F)‖ ≤ ‖F‖
      rw [← (Ex_hi _ _).2]
      --> ⊢ ‖∫ (x_1 : X), ((sl i x) F) x_1 ∂μ‖ ≤ ‖F‖
      simpa using norm_integral_le_of_norm_le_const (μ := μ) (.of_forall fun y => F.norm_coe_le_norm (update x i y))
  map_add' F G := by ext; /-> x✝ : ι → X  ⊢ (BoundedContinuousFunction.ofNormedAddCommGroup (fun x => (Ex μ) ((sl i x) (F + G))) ⋯ ‖F + G‖ ⋯) x✝ = (BoundedContinuousFunction.ofNormedAddCommGroup (fun x => (Ex μ) ((sl i x) F)) ⋯ ‖F‖ ⋯ + BoundedContinuousFunction.ofNormedAddCommGroup (fun x => (Ex μ) ((sl i x) G)) ⋯ ‖G‖ ⋯) x✝ -/ simp
  map_smul' c F := by ext; /-> x✝ : ι → X  ⊢ (BoundedContinuousFunction.ofNormedAddCommGroup (fun x => (Ex μ) ((sl i x) (c • F))) ⋯ ‖c • F‖ ⋯) x✝ = ((RingHom.id ℝ) c • BoundedContinuousFunction.ofNormedAddCommGroup (fun x => (Ex μ) ((sl i x) F)) ⋯ ‖F‖ ⋯) x✝ -/ simp
theorem CE_apply (i : ι) (F x) : CE μ i F x = Ex μ (sl i x F) := rfl
def Ind (i : ι) (F : Bc (ι → X)) : Prop := ∀ x y, F (update x i y) = F x
theorem Ind.mul {i : ι} {F G : Bc (ι → X)} (h : Ind i F) (k : Ind i G) : Ind i (F * G) := fun x y => by simp [h x y, k x y]
theorem ind_on1 {i j : ι} (h : j ≠ i) (f : Bc X) : Ind i (on1 j f) := fun x y => by simp [h]
theorem ind_CE (i : ι) (F) : Ind i (CE μ i F) := fun x y => by simp only [CE_apply]; congr 1; ext; /-> ⊢ ((sl i (update x i y)) F) x✝ = ((sl i x) F) x✝ -/ simp
theorem Ind.ce {i : ι} {F} (h : Ind i F) (j) : Ind i (CE μ j F) := by
  obtain rfl | n := eq_or_ne i j
  --> ⊢ Ind i ((CE μ i) F)
  · exact ind_CE μ _ _
  --> n : i ≠ j
  intro x y; simp only [CE_apply]; congr 1; ext; /-> x : ι → X;  y x✝ : X  ⊢ ((sl j (update x i y)) F) x✝ = ((sl j x) F) x✝ -/ simp [update_comm n, h _ _]
theorem CE_mul {i : ι} {G} (h : Ind i G) (F) : CE μ i (G * F) = G * CE μ i F := by
  ext x
  --> x : ι → X  ⊢ ((CE μ i) (G * F)) x = (G * (CE μ i) F) x
  have : sl i x (G * F) = G x • sl i x F := by ext; /-> x✝ : X  ⊢ ((sl i x) (G * F)) x✝ = (G x • (sl i x) F) x✝ -/ simp [h _ _]
  rw [CE_apply, this, map_smul]; /-> ⊢ G x • (Ex μ) ((sl i x) F) = (G * (CE μ i) F) x -/ rfl
theorem CE_on1 (i : ι) (f) : CE μ i (on1 i f) = Ex μ f • 1 := by
  ext x; simp [CE_apply]; congr 1; ext; /-> x : ι → X;  x✝ : X  ⊢ ((sl i x) ((on1 i) f)) x✝ = f x✝ -/ simp
theorem wI_CE {V} (h : Integrable V (pw μ ι)) (i : ι) (k : ∀ x y, V (update x i y) = V x) (F) : wI h (CE μ i F) = wI h F :=
  (wI_hi h _).eq ((wI_hi h F).upd μ i) fun x => by simp [k, integral_const_mul, CE_apply, ← (Ex_hi _ _).2]
theorem Ex_CE (i : ι) (F) : Ex (pw μ ι) (CE μ i F) = Ex (pw μ ι) F := wI_CE μ _ i (fun _ _ => rfl) F
theorem CE_comm (i j : ι) (F) : CE μ i (CE μ j F) = CE μ j (CE μ i F) := by
  obtain rfl | n := eq_or_ne i j
  --> ⊢ (CE μ i) ((CE μ i) F) = (CE μ i) ((CE μ i) F)
  · rfl
  --> n : i ≠ j
  ext x; simp only [CE_apply, ← (Ex_hi _ _).2, sl_apply, update_comm n]
  --> x : ι → X
  --> ⊢ ∫ (x_1 : X), ∫ (x_2 : X), F (update (update x j x_2) i x_1) ∂μ ∂μ = ∫ (x_1 : X), ∫ (x_2 : X), F (update (update x j x_1) i x_2) ∂μ ∂μ
  exact integral_integral_swap ((pl (fun p : X × X => update (update x j p.2) i p.1) (by fun_prop) F).integrable _)
theorem Ex_rl {e : κ → ι} (he : Injective e) (F) : Ex (pw μ ι) (rl e F) = Ex (pw μ κ) F :=
  (Ex_hi _ _).eq ((Ex_hi _ F).comp (mp_comp μ he)) fun _ => rfl
theorem CE_rl {e : κ → ι} (he : Injective e) (i F) : rl e (CE μ i F) = CE μ (e i) (rl e F) := by
  ext x; simp only [rl_apply, CE_apply]; congr 1; ext; /-> x : ι → X;  x✝ : X  ⊢ ((sl i (x ∘ e)) F) x✝ = ((sl (e i) x) ((rl e) F)) x✝ -/ simp [update_comp_eq_of_injective _ he]
def an (i : ι) : Bc X →ₗ[ℝ] Bc (ι → X) →ₗ[ℝ] Bc (ι → X) :=
  ((LinearMap.mul ℝ _).comp (on1 i).toLinearMap).compr₂ (CE μ i)
theorem an_eq (i : ι) (f F) : an μ i f F = CE μ i (on1 i f * F) := rfl
theorem ind_an (i : ι) (f F) : Ind i (an μ i f F) := ind_CE μ _ _
theorem Ind.an {i : ι} {F} (h : Ind i F) (j f) : Ind i (an μ j f F) := by
  obtain rfl | n := eq_or_ne j i
  --> h : Ind j F  ⊢ Ind j (((Numerics.an μ j) f) F)
  exacts [ind_an μ _ _ _, ((ind_on1 n f).mul h).ce μ j]
theorem an_mul {i : ι} {G} (h : Ind i G) (f F) : an μ i f (G * F) = G * an μ i f F := by
  rw [an_eq, mul_left_comm, CE_mul μ h]; /-> ⊢ G * (CE μ i) ((on1 i) f * F) = G * ((an μ i) f) F -/ rfl
theorem an_on1 {i : ι} {G} (h : Ind i G) (f g) : an μ i f (on1 i g * G) = Ex μ (f * g) • G := by
  rw [mul_comm, an_mul μ h, an_eq, ← map_mul, CE_on1]; /-> ⊢ G * (Ex μ) (f * g) • 1 = (Ex μ) (f * g) • G -/ simp
theorem an_comm {i j : ι} (n : i ≠ j) (f g F) : an μ i f (an μ j g F) = an μ j g (an μ i f F) := by
  simp only [an_eq]; /-> ⊢ (CE μ i) ((on1 i) f * (CE μ j) ((on1 j) g * F)) = (CE μ j) ((on1 j) g * (CE μ i) ((on1 i) f * F)) -/ rw [← CE_mul μ (ind_on1 n f), ← CE_mul μ (ind_on1 n.symm g), CE_comm, mul_left_comm]
theorem an_rl {e : κ → ι} (he : Injective e) (i f F) : rl e (an μ i f F) = an μ (e i) f (rl e F) := CE_rl μ he _ _
theorem wI_adj {V} (h : Integrable V (pw μ ι)) {i : ι} (k : ∀ x y, V (update x i y) = V x) {G} (hG : Ind i G) (f F) :
    wI h (on1 i f * G * F) = wI h (G * an μ i f F) := by
  rw [← an_mul μ hG, an_eq, wI_CE μ h i k, mul_assoc]
theorem an_adj {i : ι} {G} (hG : Ind i G) (f F) : Ex (pw μ ι) (on1 i f * G * F) = Ex (pw μ ι) (G * an μ i f F) :=
  wI_adj μ _ (fun _ _ => rfl) hG f F
theorem CE_proj (i : ι) (F) : Ex (pw μ ι) ((F - CE μ i F) * (F - CE μ i F)) = Ex (pw μ ι) (F * F) - Ex (pw μ ι) (CE μ i F * CE μ i F) := by
  have := Ex_CE μ i (CE μ i F * F)
  --> this : (Ex (pw μ ι)) ((CE μ i) ((CE μ i) F * F)) = (Ex (pw μ ι)) ((CE μ i) F * F)
  rw [CE_mul μ (ind_CE μ i F)] at this
  --> this : (Ex (pw μ ι)) ((CE μ i) F * (CE μ i) F) = (Ex (pw μ ι)) ((CE μ i) F * F)
  simp only [sub_mul, mul_sub, map_sub, mul_comm F, this]; /-> ⊢ (Ex (pw μ ι)) (F * F) - (Ex (pw μ ι)) ((CE μ i) F * F) - ((Ex (pw μ ι)) ((CE μ i) F * F) - (Ex (pw μ ι)) ((CE μ i) F * F)) = (Ex (pw μ ι)) (F * F) - (Ex (pw μ ι)) ((CE μ i) F * F) -/ ring
theorem efron (F : Bc (Fin 3 → X)) : Ex (pw μ _) (F * F) - Ex (pw μ _) F ^ 2 ≤
    ∑ i, (Ex (pw μ _) (F * F) - Ex (pw μ _) (CE μ i F * CE μ i F)) := by
  have c (i : Fin 3) (G) := (Ex_sq _ _).trans_eq (CE_proj μ i G)
  --> c : ∀ (i : Fin 3) (G : Bc (Fin 3 → X)), 0 ≤ (Ex (pw μ (Fin 3))) (G * G) - (Ex (pw μ (Fin 3))) ((CE μ i) G * (CE μ i) G)
  have a := c 0 (F - CE μ 1 F)
  --> a : 0 ≤ (Ex (pw μ (Fin 3))) ((F - (CE μ 1) F) * (F - (CE μ 1) F)) - (Ex (pw μ (Fin 3))) ((CE μ 0) (F - (CE μ 1) F) * (CE μ 0) (F - (CE μ 1) F))
  have b := c 0 (F - CE μ 2 F)
  --> b : 0 ≤ (Ex (pw μ (Fin 3))) ((F - (CE μ 2) F) * (F - (CE μ 2) F)) - (Ex (pw μ (Fin 3))) ((CE μ 0) (F - (CE μ 2) F) * (CE μ 0) (F - (CE μ 2) F))
  have d := c 1 (CE μ 0 F - CE μ 2 (CE μ 0 F))
  --> d : 0 ≤ (Ex (pw μ (Fin 3))) (((CE μ 0) F - (CE μ 2) ((CE μ 0) F)) * ((CE μ 0) F - (CE μ 2) ((CE μ 0) F))) - (Ex (pw μ (Fin 3))) ((CE μ 1) ((CE μ 0) F - (CE μ 2) ((CE μ 0) F)) * (CE μ 1) ((CE μ 0) F - (CE μ 2) ((CE μ 0) F)))
  rw [map_sub (CE μ 0), CE_comm μ 0, CE_proj, CE_proj] at a b
  --> a : 0 ≤ (Ex (pw μ (Fin 3))) (F * F) - (Ex (pw μ (Fin 3))) ((CE μ 1) F * (CE μ 1) F) - ((Ex (pw μ (Fin 3))) ((CE μ 0) F * (CE μ 0) F) - (Ex (pw μ (Fin 3))) ((CE μ 1) ((CE μ 0) F) * (CE μ 1) ((CE μ 0) F)))
  --> b : 0 ≤ (Ex (pw μ (Fin 3))) (F * F) - (Ex (pw μ (Fin 3))) ((CE μ 2) F * (CE μ 2) F) - ((Ex (pw μ (Fin 3))) ((CE μ 0) F * (CE μ 0) F) - (Ex (pw μ (Fin 3))) ((CE μ 2) ((CE μ 0) F) * (CE μ 2) ((CE μ 0) F)))
  rw [map_sub (CE μ 1), CE_comm μ 1 2, CE_proj, CE_proj] at d
  --> d : 0 ≤ (Ex (pw μ (Fin 3))) ((CE μ 0) F * (CE μ 0) F) - (Ex (pw μ (Fin 3))) ((CE μ 2) ((CE μ 0) F) * (CE μ 2) ((CE μ 0) F)) - ((Ex (pw μ (Fin 3))) ((CE μ 1) ((CE μ 0) F) * (CE μ 1) ((CE μ 0) F)) - (Ex (pw μ (Fin 3))) ((CE μ 2) ((CE μ 1) ((CE μ 0) F)) * (CE μ 2) ((CE μ 1) ((CE μ 0) F))))
  have e : Ex (pw μ _) (CE μ 2 (CE μ 1 (CE μ 0 F))) = Ex (pw μ _) F := by simp only [Ex_CE]
  --> e : (Ex (pw μ (Fin 3))) ((CE μ 2) ((CE μ 1) ((CE μ 0) F))) = (Ex (pw μ (Fin 3))) F
  have i0 := ((ind_CE μ 0 F).ce μ 1).ce μ 2
  --> i0 : Ind 0 ((CE μ 2) ((CE μ 1) ((CE μ 0) F)))
  have i1 := (ind_CE μ 1 (CE μ 0 F)).ce μ 2
  --> i1 : Ind 1 ((CE μ 2) ((CE μ 1) ((CE μ 0) F)))
  have i2 := ind_CE μ 2 (CE μ 1 (CE μ 0 F))
  --> i2 : Ind 2 ((CE μ 2) ((CE μ 1) ((CE μ 0) F)))
  generalize CE μ 2 (CE μ 1 (CE μ 0 F)) = G at *
  --> G : Bc (Fin 3 → X);  d : 0 ≤ … - (… - (Ex (pw μ (Fin 3))) (G * G))
  --> e : (Ex (pw μ (Fin 3))) G = (Ex (pw μ (Fin 3))) F;  i0 : Ind 0 G;  i1 : Ind 1 G;  i2 : Ind 2 G
  have k (x y) : G y = G x := by
    rw [← i0 x (y 0), ← i1 (update x 0 _) (y 1), ← i2 (update _ 1 _) (y 2)]; congr 1; funext i; /-> i : Fin 3  ⊢ y i = update (update (update x 0 (y 0)) 1 (y 1)) 2 (y 2) i -/ fin_cases i <;> simp
  have l (x) : G x = Ex (pw μ _) F := by rw [← e, ← (Ex_hi _ _).2]; /-> ⊢ G x = ∫ (x : Fin 3 → X), G x ∂pw μ (Fin 3) -/ simp [integral_congr_ae (.of_forall (k x))]
  --> l : ∀ (x : Fin 3 → X), G x = (Ex (pw μ (Fin 3))) F
  have : Ex (pw μ _) (G * G) = Ex (pw μ _) F ^ 2 := by rw [← (Ex_hi _ _).2]; /-> ⊢ ∫ (x : Fin 3 → X), (G * G) x ∂pw μ (Fin 3) = (Ex (pw μ (Fin 3))) F ^ 2 -/ simp [l, sq]
  --> this : (Ex (pw μ (Fin 3))) (G * G) = (Ex (pw μ (Fin 3))) F ^ 2
  rw [Fin.sum_univ_three]; /-> ⊢ … ≤ (Ex (pw μ (Fin 3))) (F * F) - (Ex (pw μ (Fin 3))) ((CE μ 0) F * (CE μ 0) F) + ((Ex (pw μ (Fin 3))) (F * F) - (Ex (pw μ (Fin 3))) ((CE μ 1) F * (CE μ 1) F)) + ((Ex (pw μ (Fin 3))) (F * F) - (Ex (pw μ (Fin 3))) ((CE μ 2) F * (CE μ 2) F)) -/ linarith
end

/-! ## Measures with a density -/
def dens {α : Type} [MeasureSpace α] (ρ : α → ℝ) : Measure α := volume.withDensity fun x => .ofReal (ρ x)
theorem dens_prob {α : Type} [MeasureSpace α] {ρ : α → ℝ} (h : HI volume ρ 1) (h0 : ∀ x, 0 ≤ ρ x) : IsProbabilityMeasure (dens ρ) :=
  ⟨by simp [dens, ← ofReal_integral_eq_lintegral_ofReal h.1 (.of_forall h0), h.2]⟩
theorem dens_hi {α : Type} [MeasureSpace α] {ρ : α → ℝ} (m : Measurable ρ) (h0 : ∀ x, 0 ≤ ρ x) {f a} :
    HI (dens ρ) f a ↔ HI volume (fun x => ρ x * f x) a := by
  unfold HI dens
  --> ⊢ Integrable f (volume.withDensity fun x => ENNReal.ofReal (ρ x)) ∧ (∫ (x : α), f x ∂volume.withDensity fun x => ENNReal.ofReal (ρ x)) = a ↔ Integrable (fun x => ρ x * f x) volume ∧ ∫ (x : α), (fun x => ρ x * f x) x = a
  rw [integrable_withDensity_iff_integrable_smul' m.ennreal_ofReal (by simp), integral_withDensity_eq_integral_toReal_smul m.ennreal_ofReal (by simp)]
  --> ⊢ Integrable (fun x => (ENNReal.ofReal (ρ x)).toReal • f x) volume ∧ ∫ (x : α), (ENNReal.ofReal (ρ x)).toReal • f x = a ↔ …
  simp [h0]
theorem dens_int {α : Type} [MeasureSpace α] {ρ : α → ℝ} (m : Measurable ρ) (h0 : ∀ x, 0 ≤ ρ x) (f : α → ℝ) :
    ∫ x, f x ∂dens ρ = ∫ x, ρ x * f x := by
  rw [dens, integral_withDensity_eq_integral_toReal_smul m.ennreal_ofReal (by simp)]; simp [h0]
theorem dens_pw {α : Type} [MeasureSpace α] [SigmaFinite (volume : Measure α)] {ρ : α → ℝ} (h : HI volume ρ 1) (h0 : ∀ x, 0 ≤ ρ x) (n : ℕ) :
    pw (dens ρ) (Fin n) = dens fun x : Fin n → α => ∏ i, ρ (x i) := by
  have := dens_prob h h0
  --> this : IsProbabilityMeasure (dens ρ)
  rw [pw, Measure.infinitePi_eq_pi]
  --> ⊢ (Measure.pi fun x => dens ρ) = dens fun x => ∏ i, ρ (x i)
  refine Measure.pi_eq fun s hs => ?_
  --> s : Fin n → Set α;  hs : ∀ (i : Fin n), MeasurableSet (s i)
  --> ⊢ (dens fun x => ∏ i, ρ (x i)) (Set.univ.pi s) = ∏ i, (dens ρ) (s i)
  simp only [dens, withDensity_apply _ (hs _), withDensity_apply _ (MeasurableSet.univ_pi hs)]
  --> ⊢ ∫⁻ (x : Fin n → α) in Set.univ.pi s, ENNReal.ofReal (∏ i, ρ (x i)) ∂volume = ∏ i, ∫⁻ (x : α) in s i, ENNReal.ofReal (ρ x)
  rw [volume_pi, Measure.restrict_pi_pi, ← ofReal_integral_eq_lintegral_ofReal (Integrable.fintype_prod fun _ => h.1.restrict)
    (.of_forall fun _ => prod_nonneg fun _ _ => h0 _), integral_fintype_prod_eq_prod (fun _ => ρ), ENNReal.ofReal_prod_of_nonneg fun _ _ => integral_nonneg h0]
  --> ⊢ ∏ i, ENNReal.ofReal (∫ (x : α) in s i, ρ x) = ∏ i, ∫⁻ (x : α) in s i, ENNReal.ofReal (ρ x)
  exact prod_congr rfl fun _ _ => ofReal_integral_eq_lintegral_ofReal h.1.restrict (.of_forall h0)

/-! ## The Gaussian Poincaré inequality -/
def g1 (a x : ℝ) := (√(π / a))⁻¹ * exp (-a * x ^ 2)
theorem g1_nn (a x) : 0 ≤ g1 a x := by unfold g1; positivity
theorem g1_hi {a} (h : 0 < a) : HI volume (g1 a) 1 :=
  (HI.mul ⟨integrable_exp_neg_mul_sq h, integral_gaussian a⟩ (√(π / a))⁻¹).cg (fun _ => rfl) (inv_mul_cancel₀ (by positivity))
@[fun_prop] theorem g1_cont (a) : Continuous (g1 a) := by unfold g1; fun_prop
theorem poinc1 {a} (h : 0 < a) [IsProbabilityMeasure (dens (g1 a))] (f d : Bc ℝ) (hd : ∀ x, HasDerivAt f (d x) x) :
    2 * a * (Ex (dens (g1 a)) (f * f) - Ex (dens (g1 a)) f * Ex (dens (g1 a)) f) ≤ Ex (dens (g1 a)) (d * d) := by
  have E (F : Bc ℝ) := (dens_hi (g1_cont a).measurable (g1_nn a)).1 (Ex_hi _ F)
  --> E : ∀ (F : Bc ℝ), HI volume (fun x => g1 a x * F x) ((Ex (dens (g1 a))) F)
  obtain ⟨F, F0, hF⟩ : ∃ F : ℝ → ℝ, F 0 = 0 ∧ ∀ x, HasDerivAt F (d x * d x) x :=
    ⟨fun x => ∫ t in 0..x, (d * d) t, by simp, fun x => ((d * d).continuous.integral_hasStrictDerivAt 0 x).hasDerivAt⟩
  have Fb (x) : ‖F x‖ ≤ ‖d * d‖ * ‖x‖ := by
    simpa [F0] using convex_univ.norm_image_sub_le_of_norm_hasDerivWithin_le (fun x _ => (hF x).hasDerivWithinAt)
      (fun x _ => (d * d).norm_coe_le_norm x) (Set.mem_univ 0) (Set.mem_univ x)
  have Fc : Continuous F := continuous_iff_continuousAt.2 fun x => (hF x).continuousAt
  have cs (x) : (f x - f 0) ^ 2 ≤ x * F x := by
    have m (s : ℝ) := monotone_of_hasDerivAt_nonneg (fun t => (((hF t).const_mul (x ^ 2)).fun_sub ((hd t).const_mul (2 * s * x))).fun_add ((hasDerivAt_id' t).const_mul (s ^ 2)))
      fun t => by simp only [Pi.zero_apply]; /-> s t : ℝ  ⊢ 0 ≤ x ^ 2 * (d t * d t) - 2 * s * x * d t + s ^ 2 * 1 -/ nlinarith [sq_nonneg (x * d t - s)]
    --> m : ∀ (s : ℝ), Monotone fun i => x ^ 2 * F i - 2 * s * x * f i + s ^ 2 * i
    obtain k | rfl | k := lt_trichotomy x 0
    --> k : x < 0
    · have := m (f x - f 0) k.le; simp only [F0] at this; /-> this : x ^ 2 * F x - 2 * (f x - f 0) * x * f x + (f x - f 0) ^ 2 * x ≤ x ^ 2 * 0 - 2 * (f x - f 0) * x * f 0 + (f x - f 0) ^ 2 * 0 -/ nlinarith
    --> m : ∀ (s : ℝ), Monotone fun i => 0 ^ 2 * F i - 2 * s * 0 * f i + s ^ 2 * i
    --> ⊢ (f 0 - f 0) ^ 2 ≤ 0 * F 0
    · simp
    --> k : 0 < x
    · have := m (f x - f 0) k.le; simp only [F0] at this; /-> this : x ^ 2 * 0 - 2 * (f x - f 0) * x * f 0 + (f x - f 0) ^ 2 * 0 ≤ x ^ 2 * F x - 2 * (f x - f 0) * x * f x + (f x - f 0) ^ 2 * x -/ nlinarith
  have I (n : ℕ) : Integrable fun x => x ^ n * g1 a x * F x := by
    refine ((integrable_rpow_mul_exp_neg_mul_sq h (s := (n + 1 : ℕ)) (by linarith [(n + 1).cast_nonneg (α := ℝ)])).norm.const_mul (‖(√(π / a))⁻¹‖ * ‖d * d‖)).mono'
      (Continuous.aestronglyMeasurable (by fun_prop)) (.of_forall fun x => ?_)
    --> x : ℝ  ⊢ ‖x ^ n * g1 a x * F x‖ ≤ ‖(√(π / a))⁻¹‖ * ‖d * d‖ * ‖x ^ ↑(n + 1) * rexp (-a * x ^ 2)‖
    rw [norm_mul]; refine (mul_le_mul_of_nonneg_left (Fb x) (norm_nonneg _)).trans_eq ?_
    --> ⊢ ‖x ^ n * g1 a x‖ * (‖d * d‖ * ‖x‖) = ‖(√(π / a))⁻¹‖ * ‖d * d‖ * ‖x ^ ↑(n + 1) * rexp (-a * x ^ 2)‖
    simp only [rpow_natCast, g1, norm_mul, norm_pow]; /-> ⊢ ‖x‖ ^ n * (‖(√(π / a))⁻¹‖ * ‖rexp (-a * x ^ 2)‖) * (‖d * d‖ * ‖x‖) = ‖(√(π / a))⁻¹‖ * ‖d * d‖ * (‖x‖ ^ (n + 1) * ‖rexp (-a * x ^ 2)‖) -/ ring
  have J := (E (d * d)).sub ((hi (I 1)).mul (2 * a))
  --> J : HI volume (fun x => g1 a x * (d * d) x - 2 * a * (x ^ 1 * g1 a x * F x)) ((Ex (dens (g1 a))) (d * d) - 2 * a * ∫ (x : ℝ), x ^ 1 * g1 a x * F x)
  have Z := integral_eq_zero_of_hasDerivAt_of_integrable (f := fun x => g1 a x * F x) (fun x =>
    ((((hasDerivAt_pow 2 x).const_mul (-a)).exp.const_mul (√(π / a))⁻¹).fun_mul (hF x)).congr_deriv (by simp [g1]; ring)) J.1 (by simpa using I 0)
  --> Z : ∫ (x : ℝ), g1 a x * (d * d) x - 2 * a * (x ^ 1 * g1 a x * F x) = 0
  rw [J.2] at Z
  --> Z : (Ex (dens (g1 a))) (d * d) - 2 * a * ∫ (x : ℝ), x ^ 1 * g1 a x * F x = 0
  have := (((E (f * f)).sub ((E f).mul (2 * f 0))).add ((g1_hi h).mul (f 0 ^ 2))).le (hi (I 1)) fun x => by
    --> x : ℝ  ⊢ g1 a x * (f * f) x - 2 * f 0 * (g1 a x * f x) + f 0 ^ 2 * g1 a x ≤ x ^ 1 * g1 a x * F x
    have := mul_le_mul_of_nonneg_left (cs x) (g1_nn a x); simp; /-> this : g1 a x * (f x - f 0) ^ 2 ≤ g1 a x * (x * F x)  ⊢ g1 a x * (f x * f x) - 2 * f 0 * (g1 a x * f x) + f 0 ^ 2 * g1 a x ≤ x * g1 a x * F x -/ linarith
  --> this : (Ex (dens (g1 a))) (f * f) - 2 * f 0 * (Ex (dens (g1 a))) f + f 0 ^ 2 * 1 ≤ ∫ (x : ℝ), x ^ 1 * g1 a x * F x
  rw [sub_eq_zero.1 Z]; gcongr; /-> ⊢ (Ex (dens (g1 a))) (f * f) - (Ex (dens (g1 a))) f * (Ex (dens (g1 a))) f ≤ ∫ (x : ℝ), x ^ 1 * g1 a x * F x -/ nlinarith [sq_nonneg (Ex (dens (g1 a)) f - f 0)]

theorem poincare {a} (h : 0 < a) (z : Space) (f : Sw) :
    ∫ x, gs a z x * (f x * f x) ≤ ip (gs a z) f ^ 2 / gn a + 1 / (2 * a) * ∑ k, ∫ x, gs a z x * (dd k f x * dd k f x) := by
  have := dens_prob (g1_hi h) (g1_nn a)
  --> this : IsProbabilityMeasure (dens (g1 a))
  have gp := gn_pos h
  --> gp : 0 < gn a
  let T (f : Sw) : Bc (Fin 3 → ℝ) := pl (fun x => WithLp.toLp 2 x + z) (by fun_prop) f.toBoundedContinuousFunction
  have key (F : Bc (Fin 3 → ℝ)) (g : Space → ℝ) (e : ∀ x, F x = g (WithLp.toLp 2 x + z)) :
      ∫ x, gs a z x * g x = gn a * Ex (pw (dens (g1 a)) _) F := by
    rw [← (Ex_hi _ _).2, dens_pw (g1_hi h) (g1_nn a), dens_int (by fun_prop) fun _ => prod_nonneg fun _ _ => g1_nn .., ← integral_const_mul,
      ← integral_add_right_eq_self _ z, ← (PiLp.volume_preserving_toLp (Fin 3)).integral_comp (MeasurableEquiv.toLp 2 _).measurableEmbedding]
    --> ⊢ ∫ (x : Fin 3 → ℝ), (gs a z) (WithLp.toLp 2 x + z) * g (WithLp.toLp 2 x + z) ∂volume = ∫ (a_1 : Fin 3 → ℝ), gn a * ((∏ i, g1 a (a_1 i)) * F a_1)
    congr 1; ext x
    --> x : Fin 3 → ℝ
    --> ⊢ (gs a z) (WithLp.toLp 2 x + z) * g (WithLp.toLp 2 x + z) = gn a * ((∏ i, g1 a (x i)) * F x)
    have q : gn a = √(π / a) ^ 3 := by rw [pow_succ, sq_sqrt (by positivity)]; /-> ⊢ gn a = π / a * √(π / a) -/ rfl
    have r : gs a z (WithLp.toLp 2 x + z) = exp (-a * x 0 ^ 2) * exp (-a * x 1 ^ 2) * exp (-a * x 2 ^ 2) := by
      simp [gs_apply h, gf, nsq, sq3, ← exp_add]; /-> ⊢ -(a * (x 0 * x 0 + x 1 * x 1 + x 2 * x 2)) = -(a * x 0 ^ 2) + -(a * x 1 ^ 2) + -(a * x 2 ^ 2) -/ ring
    rw [e, r, q, Fin.prod_univ_three]; unfold g1; /-> ⊢ rexp (-a * x 0 ^ 2) * rexp (-a * x 1 ^ 2) * rexp (-a * x 2 ^ 2) * g (WithLp.toLp 2 x + z) = √(π / a) ^ 3 * ((√(π / a))⁻¹ * rexp (-a * x 0 ^ 2) * ((√(π / a))⁻¹ * rexp (-a * x 1 ^ 2)) * ((√(π / a))⁻¹ * rexp (-a * x 2 ^ 2)) * g (WithLp.toLp 2 x + z)) -/ field_simp
  --> key : ∀ (F : Bc (Fin 3 → ℝ)) (g : Space → ℝ), (∀ (x : Fin 3 → ℝ), F x = g (WithLp.toLp 2 x + z)) → ∫ (x : Space), (gs a z) x * g x = gn a * (Ex (pw (dens (g1 a)) (Fin 3))) F
  rw [← (ip_hi _ _).2, key (T f) f fun _ => rfl, key (T f * T f) (fun x => f x * f x) fun _ => rfl]
  --> ⊢ gn a * (Ex (pw (dens (g1 a)) (Fin 3))) (T f * T f) ≤ (gn a * (Ex (pw (dens (g1 a)) (Fin 3))) (T f)) ^ 2 / gn a + …
  simp only [fun k => key (T (dd k f) * T (dd k f)) (fun x => dd k f x * dd k f x) fun _ => rfl]
  --> ⊢ … ≤ … + 1 / (2 * a) * ∑ x, gn a * (Ex (pw (dens (g1 a)) (Fin 3))) (T ((dd x) f) * T ((dd x) f))
  have P (k : Fin 3) := (((Ex_hi (pw (dens (g1 a)) _) (CE (dens (g1 a)) k (T f * T f))).sub (Ex_hi _ (CE (dens (g1 a)) k (T f) * CE (dens (g1 a)) k (T f)))).mul (2 * a)).le
    (Ex_hi _ (CE (dens (g1 a)) k (T (dd k f) * T (dd k f)))) fun x => poinc1 h (sl k x (T f)) (sl k x (T (dd k f))) fun t => by
      --> k : Fin 3;  x : Fin 3 → ℝ;  t : ℝ  ⊢ HasDerivAt (⇑((sl k x) (T f))) (((sl k x) (T ((dd k) f))) t) t
      have e (g : Sw) : ⇑(sl k x (T g)) = fun t => g (WithLp.toLp 2 (Function.update x k 0) + z + t • ev3 k) := by
        ext t; show g _ = _; congr 1; ext j; /-> j : Fin 3  ⊢ ({ toFun := fun x => WithLp.toLp 2 x + z, continuous_toFun := ⋯ } ({ toFun := Function.update x k, continuous_toFun := ⋯ } t)).ofLp j = ….ofLp j -/ by_cases e : j = k <;> simp [ev3, e, add_comm]
      rw [e, e]; /-> ⊢ HasDerivAt (fun t => f (WithLp.toLp 2 (Function.update x k 0) + z + t • ev3 k)) ((fun t => ((dd k) f) (WithLp.toLp 2 (Function.update x k 0) + z + t • ev3 k)) t) t -/ exact sw_hasDeriv ..
  --> P : ∀ (k : Fin 3), 2 * a * ((Ex (pw (dens (g1 a)) (Fin 3))) ((CE (dens (g1 a)) k) (T f * T f)) - (Ex (pw (dens (g1 a)) (Fin 3))) ((CE (dens (g1 a)) k) (T f) * (CE (dens (g1 a)) k) (T f))) ≤ (Ex (pw (dens (g1 a)) (Fin 3))) ((CE (dens (g1 a)) k) (T ((dd k) f) * T ((dd k) f)))
  simp only [Ex_CE] at P
  --> P : ∀ (k : Fin 3), 2 * a * ((Ex (pw (dens (g1 a)) (Fin 3))) (T f * T f) - …) ≤ (Ex (pw (dens (g1 a)) (Fin 3))) (T ((dd k) f) * T ((dd k) f))
  have Q := mul_le_mul_of_nonneg_left (efron (dens (g1 a)) (T f)) h.le
  --> Q : a * ((Ex (pw (dens (g1 a)) (Fin 3))) (T f * T f) - (Ex (pw (dens (g1 a)) (Fin 3))) (T f) ^ 2) ≤ a * ∑ i, ((Ex (pw (dens (g1 a)) (Fin 3))) (T f * T f) - (Ex (pw (dens (g1 a)) (Fin 3))) ((CE (dens (g1 a)) i) (T f) * (CE (dens (g1 a)) i) (T f)))
  simp only [Fin.sum_univ_three] at Q ⊢
  --> Q : … ≤ a * (… - (Ex (pw (dens (g1 a)) (Fin 3))) ((CE (dens (g1 a)) 0) (T f) * (CE (dens (g1 a)) 0) (T f)) + ((Ex (pw (dens (g1 a)) (Fin 3))) (T f * T f) - (Ex (pw (dens (g1 a)) (Fin 3))) ((CE (dens (g1 a)) 1) (T f) * (CE (dens (g1 a)) 1) (T f))) + ((Ex (pw (dens (g1 a)) (Fin 3))) (T f * T f) - (Ex (pw (dens (g1 a)) (Fin 3))) ((CE (dens (g1 a)) 2) (T f) * (CE (dens (g1 a)) 2) (T f))))
  --> ⊢ … ≤ … + 1 / (2 * a) * (gn a * (Ex (pw (dens (g1 a)) (Fin 3))) (T ((dd 0) f) * T ((dd 0) f)) + gn a * (Ex (pw (dens (g1 a)) (Fin 3))) (T ((dd 1) f) * T ((dd 1) f)) + gn a * (Ex (pw (dens (g1 a)) (Fin 3))) (T ((dd 2) f) * T ((dd 2) f)))
  field_simp; simp only [sq] at Q ⊢; /-> Q : a * (… - … * (Ex (pw (dens (g1 a)) (Fin 3))) (T f)) ≤ …  ⊢ … * 2 * a ≤ … * (Ex (pw (dens (g1 a)) (Fin 3))) (T f) * 2 * a + (… + … + …) -/ linarith [P 0, P 1, P 2]
end
section
/-! ## Two inequalities from the Fourier transform -/
section
open scoped FourierTransform RealInnerProductSpace
def ft (f : Sw) : 𝓢(Space, ℂ) := 𝓕 (f.postcompCLM Complex.ofRealCLM)
def fr (f g : Sw) (k : Space) : ℝ := (ft f k).re * (ft g k).re + (ft f k).im * (ft g k).im
theorem ft_add (f g) : ft (f + g) = ft f + ft g := by simp [ft]
theorem ft_smul (c : ℝ) (f) : ft (c • f) = c • ft f := by simp [ft]
theorem ft_eq (f k) : ft f k = 𝓕 (fun x => (f x : ℂ)) k := rfl
theorem fr_hi (f g) : HI volume (fr f g) (ip f g) := by
  have I : Integrable fun k => inner ℂ (ft f k) (ft g k) :=
    (ft g).integrable.mul_bdd (c := ‖(ft f).toBoundedContinuousFunction‖) (Complex.continuous_conj.comp (ft f).continuous).aestronglyMeasurable
      (.of_forall fun k => by simpa using (ft f).toBoundedContinuousFunction.norm_coe_le_norm k)
  refine HI.cg ⟨I.re, integral_re I⟩ (fun k => by simp [fr]; ring) ?_
  --> ⊢ RCLike.re (∫ (x : Space), inner ℂ ((ft f) x) ((ft g) x)) = (ip f) g
  rw [ft, ft, integral_inner_fourier_fourier, ← (ip_hi f g).2]
  --> ⊢ RCLike.re (∫ (x : Space), inner ℂ (((postcompCLM Complex.ofRealCLM) f) x) (((postcompCLM Complex.ofRealCLM) g) x)) = ∫ (x : Space), (fun x => f x * g x) x
  simp [← Complex.ofReal_mul, integral_complex_ofReal, mul_comm]
theorem ft_dd (j f k) : ft (dd j f) k = (2 * π * k j : ℝ) * Complex.I * ft f k := by
  have : (dd j f).postcompCLM Complex.ofRealCLM = ∂_{ev3 j} (f.postcompCLM Complex.ofRealCLM) := by
    ext x; /-> x : Space  ⊢ ((postcompCLM Complex.ofRealCLM) ((dd j) f)) x = (∂_{ev3 j} ((postcompCLM Complex.ofRealCLM) f)) x -/ exact (congrArg (· (ev3 j)) (Complex.ofRealCLM.hasFDerivAt.comp x (f.hasFDerivAt x)).fderiv).symm
  --> this : (postcompCLM Complex.ofRealCLM) ((dd j) f) = ∂_{ev3 j} ((postcompCLM Complex.ofRealCLM) f)
  have t : (inner ℝ · (ev3 j)).HasTemperateGrowth := by fun_prop
  rw [ft, this, SchwartzMap.fourier_lineDerivOp_eq, _root_.smul_apply, smulLeftCLM_apply_apply t]
  --> ⊢ (2 * ↑π * Complex.I) • ⟪k, ev3 j⟫ • (𝓕 ((postcompCLM Complex.ofRealCLM) f)) k = …
  simp [ev3, EuclideanSpace.inner_single_right, ft]; /-> ⊢ 2 * ↑π * Complex.I * (↑(k.ofLp j) * …) = 2 * ↑π * ↑(k.ofLp j) * Complex.I * (𝓕 ((postcompCLM Complex.ofRealCLM) f)) k -/ ring
theorem fr_tk (f g) : HI volume (fun k => 2 * π ^ 2 * ‖k‖ ^ 2 * fr f g k) (tk f g) :=
  ((HI.sum univ fun j _ => fr_hi (dd j f) (dd j g)).mul (1 / 2)).cg
    (fun k => by simp [fr, ft_dd, nsq, sq3, Fin.sum_univ_three]; ring) (tk_eq f g).symm
theorem ft_shift (f g : Sw) (z) (h : ∀ x, g x = f (x - z)) (k) : ft g k = Complex.exp ((-(2 * π * ⟪z, k⟫) : ℝ) * Complex.I) * ft f k := by
  have := congrFun (VectorFourier.fourierIntegral_comp_add_right 𝐞 volume (innerₗ Space) (fun x => (f x : ℂ)) (-z)) k
  --> this : VectorFourier.fourierIntegral 𝐞 volume (innerₗ Space) ((fun x => ↑(f x)) ∘ fun v => v + -z) k = 𝐞 (((innerₗ Space) (-z)) k) • VectorFourier.fourierIntegral 𝐞 volume (innerₗ Space) (fun x => ↑(f x)) k
  simp only [ft_eq, h]
  --> ⊢ 𝓕 (fun x => ↑(f (x - z))) k = Complex.exp (↑(-(2 * π * ⟪z, k⟫)) * Complex.I) * 𝓕 (fun x => ↑(f x)) k
  refine this.trans ?_
  --> ⊢ 𝐞 (((innerₗ Space) (-z)) k) • VectorFourier.fourierIntegral 𝐞 volume (innerₗ Space) (fun x => ↑(f x)) k = …
  simp only [Circle.smul_def, fourierChar_apply, smul_eq_mul]; congr 4; /-> ⊢ 2 * π * ((innerₗ Space) (-z)) k = -(2 * π * ⟪z, k⟫) -/ simp
theorem fr_shf (s f) : HI volume (fun k => cos (2 * π * (s * k 1)) * fr f f k) (ip (shf s f) f) :=
  (fr_hi _ _).cg (fun k => by
    --> ⊢ fr ((shf s) f) f k = cos (2 * π * (s * k.ofLp 1)) * fr f f k
    have : ⟪s • ev3 1, k⟫ = s * k 1 := by simp [ev3, inner_smul_left, EuclideanSpace.inner_single_left]
    simp only [fr, ft_shift f _ _ (shf_apply s f), Complex.mul_re, Complex.mul_im, Complex.exp_ofReal_mul_I_re, Complex.exp_ofReal_mul_I_im, this, cos_neg]; ring) rfl
theorem multiplier {τ l m s : ℝ} (hτ : 0 ≤ τ) (h : ∀ p, m ≤ τ * p ^ 2 / 2 + l * cos (s * p)) (f : Sw) :
    m * ip f f ≤ τ * tk f f + l * ip (shf s f) f :=
  ((fr_hi f f).mul m).le (((fr_tk f f).mul τ).add ((fr_shf s f).mul l)) fun k => by
    --> ⊢ m * fr f f k ≤ τ * (2 * π ^ 2 * ‖k‖ ^ 2 * fr f f k) + l * (cos (2 * π * (s * k.ofLp 1)) * fr f f k)
    have a : 0 ≤ fr f f k := add_nonneg (mul_self_nonneg _) (mul_self_nonneg _)
    have b := mul_le_mul_of_nonneg_right (h (2 * π * k 1)) a
    --> b : m * fr f f k ≤ (τ * (2 * π * k.ofLp 1) ^ 2 / 2 + l * cos (s * (2 * π * k.ofLp 1))) * fr f f k
    have : 0 ≤ τ * π ^ 2 * (k 0 ^ 2 + k 2 ^ 2) * fr f f k := by positivity
    rw [mul_left_comm s] at b; rw [nsq, sq3]; /-> b : m * fr f f k ≤ (τ * (2 * π * k.ofLp 1) ^ 2 / 2 + l * cos (2 * π * (s * k.ofLp 1))) * fr f f k  ⊢ m * fr f f k ≤ τ * (2 * π ^ 2 * (k.ofLp 0 * k.ofLp 0 + k.ofLp 1 * k.ofLp 1 + k.ofLp 2 * k.ofLp 2) * fr f f k) + … -/ linarith

theorem ft_gs {s} (h : 0 < s) (z k) : ft (gs (1 / s) z) k = Complex.exp ((-(2 * π * ⟪z, k⟫) : ℝ) * Complex.I) * (gn (1 / s) * exp (-(π ^ 2 * s * ‖k‖ ^ 2)) : ℝ) := by
  have p := one_div_pos.2 h
  --> p : 0 < 1 / s
  rw [ft_shift (gs (1 / s) 0) _ z fun x => by simp only [gs_apply p, gf, sub_zero], ft_eq]; congr 1
  --> ⊢ 𝓕 (fun x => ↑((gs (1 / s) 0) x)) k = ↑(gn (1 / s) * rexp (-(π ^ 2 * s * ‖k‖ ^ 2)))
  have := fourier_gaussian_innerProductSpace (b := (1 / s : ℝ)) p k
  --> this : 𝓕 (fun v => Complex.exp (-↑(1 / s) * ↑‖v‖ ^ 2)) k = (↑π / ↑(1 / s)) ^ (↑(Module.finrank ℝ Space) / 2) * Complex.exp (-↑π ^ 2 * ↑‖k‖ ^ 2 / ↑(1 / s))
  simp only [gs_apply p, gf, sub_zero, ← rpow32 p, Complex.ofReal_mul, Complex.ofReal_cpow (div_pos pi_pos p).le]
  --> ⊢ 𝓕 (fun x => ↑(rexp (-(1 / s * ‖x‖ ^ 2)))) k = ↑(π / (1 / s)) ^ ↑(3 / 2) * ↑(rexp (-(π ^ 2 * s * ‖k‖ ^ 2)))
  simpa [mul_right_comm] using this
theorem cos_int {s} (h : 0 < s) (d : Space) :
    HI volume (fun k : Space => exp (-(π ^ 2 * s * ‖k‖ ^ 2)) * cos (2 * π * ⟪d, k⟫)) (gn (π ^ 2 * s) * exp (-(‖d‖ ^ 2 / s))) := by
  have p : 0 < π ^ 2 * s := by positivity
  have I := GaussianFourier.integrable_cexp_neg_mul_sq_norm_add (b := (π ^ 2 * s : ℝ)) p (2 * π * Complex.I) d
  --> I : Integrable (fun v => Complex.exp (-↑(π ^ 2 * s) * ↑‖v‖ ^ 2 + 2 * ↑π * Complex.I * ↑⟪d, v⟫)) volume
  refine HI.cg ⟨I.re, integral_re I⟩ (fun k => by simp [Complex.exp_re, ← Complex.ofReal_pow]) ?_
  --> ⊢ RCLike.re (∫ (x : Space), Complex.exp (-↑(π ^ 2 * s) * ↑‖x‖ ^ 2 + 2 * ↑π * Complex.I * ↑⟪d, x⟫)) = gn (π ^ 2 * s) * rexp (-(‖d‖ ^ 2 / s))
  rw [GaussianFourier.integral_cexp_neg_mul_sq_norm_add (b := (π ^ 2 * s : ℝ)) p, ← rpow32 p]
  --> ⊢ RCLike.re ((↑π / ↑(π ^ 2 * s)) ^ (↑(Module.finrank ℝ Space) / 2) * Complex.exp ((2 * ↑π * Complex.I) ^ 2 * ↑‖d‖ ^ 2 / (4 * ↑(π ^ 2 * s)))) = (π / (π ^ 2 * s)) ^ (3 / 2) * rexp (-(‖d‖ ^ 2 / s))
  refine Eq.trans (congrArg Complex.re ?_) (Complex.ofReal_re _)
  --> ⊢ … * … = ↑((π / (π ^ 2 * s)) ^ (3 / 2) * rexp (-(‖d‖ ^ 2 / s)))
  rw [Complex.ofReal_mul _ (exp _), Complex.ofReal_cpow (by positivity)]; push_cast; congr 2
  --> ⊢ ↑(Module.finrank ℝ Space) / 2 = 3 / 2
  · simp
  --> ⊢ (2 * ↑π * Complex.I) ^ 2 * ↑‖d‖ ^ 2 / (4 * (↑π ^ 2 * ↑s)) = -(↑‖d‖ ^ 2 / ↑s)
  · have : (s : ℂ) ≠ 0 := by exact_mod_cast h.ne'
    field_simp; simp; /-> ⊢ 2 ^ 2 * ↑‖d‖ ^ 2 = ↑‖d‖ ^ 2 * 4 -/ ring
theorem inv_sq_int {c : ℝ} (h : 0 < c) : HI (volume.restrict (Set.Ioi 0)) (fun t : ℝ => exp (-(c / t ^ 2)) / t ^ 3) (1 / (2 * c)) := by
  have A := integral_comp_rpow_Ioi (fun u => exp (-c * u)) (p := -2) (by norm_num)
  --> A : ∫ (x : ℝ) in Set.Ioi 0, (|(-2)| * x ^ (-2 - 1)) • rexp (-c * x ^ (-2)) = ∫ (y : ℝ) in Set.Ioi 0, rexp (-c * y)
  rw [integral_exp_mul_Ioi (by linarith), setIntegral_congr_fun (g := fun t => 2 * (exp (-(c / t ^ 2)) / t ^ 3)) measurableSet_Ioi
    (fun t (ht : 0 < t) => by norm_num [rpow_neg ht.le]; field_simp), integral_const_mul] at A
  --> A : 2 * ∫ (a : ℝ) in Set.Ioi 0, rexp (-(c / a ^ 2)) / a ^ 3 ∂volume = -rexp (-c * 0) / -c
  have : ∫ t in Set.Ioi 0, exp (-(c / t ^ 2)) / t ^ 3 = 1 / (2 * c) := by simp at A; simp; /-> A : 2 * ∫ (a : ℝ) in Set.Ioi 0, rexp (-(c / a ^ 2)) / a ^ 3 ∂volume = c⁻¹  ⊢ ∫ (t : ℝ) in Set.Ioi 0, rexp (-(c / t ^ 2)) / t ^ 3 = c⁻¹ * 2⁻¹ -/ linarith
  exact ⟨.of_integral_ne_zero (by rw [this]; positivity), this⟩
theorem green {s} (h : 0 < s) (d : Space) :
    HI volume (fun k : Space => exp (-(π ^ 2 * s * ‖k‖ ^ 2)) * cos (2 * π * ⟪d, k⟫) / (2 * π ^ 2 * ‖k‖ ^ 2)) (cl s (‖d‖ ^ 2) / (2 * π)) := by
  let F (d : Space) (p : ℝ × Space) := (p.1 ^ 3)⁻¹ * (exp (-(π ^ 2 * (s + 1 / p.1 ^ 2) * ‖p.2‖ ^ 2)) * cos (2 * π * ⟪d, p.2⟫))
  have A (d) (t : ℝ) (ht : 0 < t) : HI volume (fun k => F d (t, k)) (1 / (π * √π) * gk (t ^ 2) s (‖d‖ ^ 2)) := by
    refine ((cos_int (s := s + 1 / t ^ 2) (by positivity) d).mul (t ^ 3)⁻¹).cg (fun _ => rfl) ?_
    --> ⊢ (t ^ 3)⁻¹ * (gn (π ^ 2 * (s + 1 / t ^ 2)) * rexp (-(‖d‖ ^ 2 / (s + 1 / t ^ 2)))) = 1 / (π * √π) * gk (t ^ 2) s (‖d‖ ^ 2)
    have : √(π / (π ^ 2 * (s + 1 / t ^ 2))) = t / (√π * √(1 + t ^ 2 * s)) := by
      rw [sqrt_eq_iff_eq_sq (by positivity) (by positivity), div_pow, mul_pow, sq_sqrt pi_pos.le, sq_sqrt (by positivity)]; field_simp; /-> ⊢ 1 + s * t ^ 2 = s * t ^ 2 + 1 -/ ring
    simp only [gn, PI, this, gk]; rw [add_comm s]; /-> ⊢ (t ^ 3)⁻¹ * (π / (π ^ 2 * (1 / t ^ 2 + s)) * (t / (√π * √(1 + t ^ 2 * s))) * rexp (-(‖d‖ ^ 2 / (1 / t ^ 2 + s)))) = 1 / (π * √π) * (rexp (-(t ^ 2 * ‖d‖ ^ 2 / (1 + t ^ 2 * s))) / ((1 + t ^ 2 * s) * √(1 + t ^ 2 * s))) -/ field_simp
  have ae := ae_restrict_mem (μ := volume) (measurableSet_Ioi (a := (0:ℝ)))
  --> ae : ∀ᵐ (x : ℝ) ∂volume.restrict (Set.Ioi 0), x ∈ Set.Ioi 0
  have m (d) : AEStronglyMeasurable (F d) ((volume.restrict (Set.Ioi 0)).prod volume) := Measurable.aestronglyMeasurable (by fun_prop)
  have I0 := (integrable_prod_iff (m 0)).2 ⟨ae.mono fun t ht => (A 0 t ht).1, ((gk_int (r := ‖(0 : Space)‖ ^ 2) h).mul (1 / (π * √π))).1.congr (ae.mono fun t (ht : 0 < t) => by
    --> t : ℝ;  ht : 0 < t
    --> ⊢ (fun x => 1 / (π * √π) * gk (x ^ 2) s (‖0‖ ^ 2)) t = (fun x => ∫ (y : Space), ‖F 0 (x, y)‖) t
    simp only [← (A 0 t ht).2]; congr 1; ext k; rw [norm_of_nonneg]; simp only [F, inner_zero_left, mul_zero, cos_zero]; /-> k : Space  ⊢ 0 ≤ (t ^ 3)⁻¹ * (rexp (-(π ^ 2 * (s + 1 / t ^ 2) * ‖k‖ ^ 2)) * 1) -/ positivity)⟩
  --> I0 : Integrable (F 0) ((volume.restrict (Set.Ioi 0)).prod volume)
  have I := I0.mono (m d) (.of_forall fun p => by simp only [F, norm_mul]; gcongr; /-> p : ℝ × Space  ⊢ ‖cos (2 * π * ⟪d, p.2⟫)‖ ≤ ‖cos (2 * π * ⟪0, p.2⟫)‖ -/ simp [abs_cos_le_one])
  --> I : Integrable (F d) ((volume.restrict (Set.Ioi 0)).prod volume)
  have e : (fun k => ∫ t in Set.Ioi 0, F d (t, k)) =ᵐ[volume] fun k => exp (-(π ^ 2 * s * ‖k‖ ^ 2)) * cos (2 * π * ⟪d, k⟫) / (2 * π ^ 2 * ‖k‖ ^ 2) :=
    (Measure.ae_ne _ 0).mono fun k hk => (((inv_sq_int (c := π ^ 2 * ‖k‖ ^ 2) (by positivity)).mul (exp (-(π ^ 2 * s * ‖k‖ ^ 2)) * cos (2 * π * ⟪d, k⟫))).cg
      (fun t => by simp only [F, mul_add, add_mul, neg_add, exp_add]; ring_nf) (by ring)).2
  refine ⟨I.integral_prod_right.congr e, ?_⟩
  --> ⊢ ∫ (x : Space), … x = cl s (‖d‖ ^ 2) / (2 * π)
  rw [← integral_congr_ae e, ← integral_prod_symm _ I, integral_prod _ I, integral_congr_ae (ae.mono fun t ht => (A d t ht).2), ((gk_int h).mul _).2]
  --> ⊢ 1 / (π * √π) * (√π / 2 * cl s (‖d‖ ^ 2)) = cl s (‖d‖ ^ 2) / (2 * π)
  field_simp

/-- `c` is the form of the inverse kinetic energy between `f` and `g`. -/
def HasG (f g : Sw) (c : ℝ) := HI volume (fun k => fr f g k / (2 * π ^ 2 * ‖k‖ ^ 2)) c
theorem HasG.symm {f g c} (h : HasG f g c) : HasG g f c := HI.cg h (fun k => by unfold fr; ring) rfl
theorem HasG.smul {f g c} (h : HasG f g c) (a : ℝ) : HasG (a • f) g (a * c) :=
  (HI.mul h a).cg (fun k => by simp [fr, ft_smul]; ring) rfl
theorem HasG.add {f f' g c c'} (h : HasG f g c) (h' : HasG f' g c') : HasG (f + f') g (c + c') :=
  (HI.add h h').cg (fun k => by simp [fr, ft_add]; ring) rfl
theorem hasG_gs {s t} (h : 0 < s) (ht : 0 < t) (y z) :
    HasG (gs (1 / s) y) (gs (1 / t) z) (gn (1 / s) * gn (1 / t) * (cl (s + t) (‖y - z‖ ^ 2) / (2 * π))) :=
  ((green (add_pos h ht) (y - z)).mul _).cg (fun k => by
    --> ⊢ gn (1 / s) * gn (1 / t) * (rexp (-(π ^ 2 * (s + t) * ‖k‖ ^ 2)) * cos (2 * π * ⟪y - z, k⟫) / (2 * π ^ 2 * ‖k‖ ^ 2)) = fr (gs (1 / s) y) (gs (1 / t) z) k / (2 * π ^ 2 * ‖k‖ ^ 2)
    simp only [fr, ft_gs h, ft_gs ht, Complex.mul_re, Complex.mul_im, Complex.exp_ofReal_mul_I_re, Complex.exp_ofReal_mul_I_im, Complex.ofReal_re, Complex.ofReal_im,
      inner_sub_left, mul_sub, cos_sub, cos_neg, sin_neg, mul_add, add_mul, neg_add, exp_add]; ring) rfl
theorem hasG_all (f g) : HasG f g (∫ k, fr f g k / (2 * π ^ 2 * ‖k‖ ^ 2)) := by
  obtain ⟨C, hC⟩ : ∃ C, ∀ k, ‖fr f g k‖ ≤ C := ⟨‖(ft f).toBoundedContinuousFunction‖ * ‖(ft g).toBoundedContinuousFunction‖, fun k =>
    le_trans (by simpa [fr, mul_comm] using abs_real_inner_le_norm (ft f k) (ft g k))
      (mul_le_mul ((ft f).toBoundedContinuousFunction.norm_coe_le_norm k) ((ft g).toBoundedContinuousFunction.norm_coe_le_norm k) (norm_nonneg _) (norm_nonneg _))⟩
  refine hi ((((hi (fr_hi f g).1.norm).add ((core_int one_pos 0).mul C)).mul (1 / π ^ 2)).1.mono'
    (((fr_hi f g).1.aemeasurable.div (Measurable.aemeasurable (by fun_prop))).aestronglyMeasurable) (.of_forall fun k => ?_))
  --> k : Space
  --> ⊢ ‖fr f g k / (2 * π ^ 2 * ‖k‖ ^ 2)‖ ≤ 1 / π ^ 2 * (‖fr f g k‖ + C * max (1 / ‖k - 0‖ - 1) 0 ^ 2)
  rw [norm_div, norm_of_nonneg (r := 2 * _ * _) (by positivity), sub_zero, show ‖fr f g k‖ / (2 * π ^ 2 * ‖k‖ ^ 2) = 1 / π ^ 2 * (‖fr f g k‖ * ((1 / ‖k‖) ^ 2 / 2)) by ring]
  --> ⊢ 1 / π ^ 2 * (‖fr f g k‖ * ((1 / ‖k‖) ^ 2 / 2)) ≤ 1 / π ^ 2 * (‖fr f g k‖ + C * max (1 / ‖k‖ - 1) 0 ^ 2)
  gcongr
  --> ⊢ ‖fr f g k‖ * ((1 / ‖k‖) ^ 2 / 2) ≤ ‖fr f g k‖ + C * max (1 / ‖k‖ - 1) 0 ^ 2
  have a : 0 ≤ 1 / ‖k‖ := by positivity
  have b := le_max_left (1 / ‖k‖ - 1) 0
  --> b : 1 / ‖k‖ - 1 ≤ max (1 / ‖k‖ - 1) 0
  generalize max (1 / ‖k‖ - 1) 0 = u at *
  --> u : ℝ;  b : 1 / ‖k‖ - 1 ≤ u  ⊢ ‖fr f g k‖ * ((1 / ‖k‖) ^ 2 / 2) ≤ ‖fr f g k‖ + C * u ^ 2
  have : (1 / ‖k‖) ^ 2 / 2 ≤ 1 + u ^ 2 := by nlinarith [sq_nonneg (u - 1)]
  nlinarith [hC k, norm_nonneg (fr f g k), sq_nonneg u]
def gform : BF Sw := LinearMap.mk₂ ℝ (fun f g => ∫ k, fr f g k / (2 * π ^ 2 * ‖k‖ ^ 2))
  (fun f g h => ((hasG_all f h).add (hasG_all g h)).2) (fun c f g => ((hasG_all f g).smul c).2)
  (fun h f g => (HasG.symm ((HasG.symm (hasG_all h f)).add (HasG.symm (hasG_all h g)))).2) (fun c f g => (HasG.symm ((HasG.symm (hasG_all f g)).smul c)).2)
theorem gform_comm (f g) : gform f g = gform g f := (HasG.symm (hasG_all g f)).2
theorem dual (f w : Sw) : 2 * ip f w ≤ tk w w + gform f f :=
  ((fr_hi f w).mul 2).le_ae ((fr_tk w w).add (hasG_all f f)) <| (Measure.ae_ne _ 0).mono fun k hk => by
    --> ⊢ 2 * fr f w k ≤ 2 * π ^ 2 * ‖k‖ ^ 2 * fr w w k + fr f f k / (2 * π ^ 2 * ‖k‖ ^ 2)
    have : 0 < 2 * π ^ 2 * ‖k‖ ^ 2 := by positivity
    generalize 2 * π ^ 2 * ‖k‖ ^ 2 = u at *
    --> u : ℝ;  this : 0 < u  ⊢ 2 * fr f w k ≤ u * fr w w k + fr f f k / u
    unfold fr; field_simp
    --> ⊢ 2 * (((ft f) k).re * ((ft w) k).re + ((ft f) k).im * ((ft w) k).im) * u ≤ u ^ 2 * (((ft w) k).re ^ 2 + ((ft w) k).im ^ 2) + (((ft f) k).re ^ 2 + ((ft f) k).im ^ 2)
    nlinarith [sq_nonneg ((ft f k).re - u * (ft w k).re), sq_nonneg ((ft f k).im - u * (ft w k).im)]
def cls (c : ℕ → ℝ) : Sw := (c 4 / gn (1 / c 3)) • gs (1 / c 3) (vec c)
theorem cls_apply {c : ℕ → ℝ} (h : 0 < c 3) (x) : cls c x = cloud c x := by
  rw [cls, _root_.smul_apply, gs_apply (one_div_pos.2 h), cloud, ug, smul_eq_mul]; /-> ⊢ c 4 / gn (1 / c 3) * gf (1 / c 3) (vec c) x = c 4 * (gf (1 / c 3) (vec c) x / gn (1 / c 3)) -/ ring
theorem gform_cls {c d : ℕ → ℝ} (h : 0 < c 3) (k : 0 < d 3) :
    gform (cls c) (cls d) = c 4 * (d 4 * cl (c 3 + d 3) (sq3 (c 0 - d 0) (c 1 - d 1) (c 2 - d 2))) / (2 * PI) := by
  have e : gform (gs _ _) (gs _ _) = _ := (hasG_gs h k (vec c) (vec d)).2
  --> e : (gform (gs (1 / c 3) (vec c))) (gs (1 / d 3) (vec d)) = gn (1 / c 3) * gn (1 / d 3) * (cl (c 3 + d 3) (‖vec c - vec d‖ ^ 2) / (2 * π))
  have := gn_pos (one_div_pos.2 h)
  --> this : 0 < gn (1 / c 3)
  have := gn_pos (one_div_pos.2 k)
  --> this : 0 < gn (1 / d 3)
  simp only [cls, map_smul, LinearMap.smul_apply, e, vsq, smul_eq_mul, PI]; /-> ⊢ d 4 / gn (1 / d 3) * (c 4 / gn (1 / c 3) * (gn (1 / c 3) * gn (1 / d 3) * (… / (2 * π)))) = c 4 * (d 4 * cl (c 3 + d 3) (sq3 (c 0 - d 0) (c 1 - d 1) (c 2 - d 2))) / (2 * π) -/ field_simp
end
end
section
/-! ## Finite linear algebra -/
section
variable {ι κ V W : Type} [AddCommGroup V] [Module ℝ V] [AddCommGroup W] [Module ℝ W]
def bf (s : Finset ι) (A : ι → ι → ℝ) (x y : ι → ℝ) : ℝ := ∑ a ∈ s, ∑ b ∈ s, x a * A a b * y b
def PSD (s : Finset ι) (A : ι → ι → ℝ) : Prop := ∀ x, 0 ≤ bf s A x x
theorem sum2_congr {s : Finset ι} {t : ι → Finset κ} {f g : ι → κ → V} (h : ∀ a ∈ s, ∀ b ∈ t a, f a b = g a b) :
    ∑ a ∈ s, ∑ b ∈ t a, f a b = ∑ a ∈ s, ∑ b ∈ t a, g a b := sum_congr rfl fun a m => sum_congr rfl (h a m)
theorem sr {n : ℕ} {f g : ℕ → V} (h : ∀ a < n, f a = g a) : ∑ a ∈ range n, f a = ∑ a ∈ range n, g a :=
  sum_congr rfl fun a m => h a (mem_range.1 m)
theorem lcl (B : V →ₗ[ℝ] W →ₗ[ℝ] ℝ) (s : Finset ι) (x : ι → ℝ) (v : ι → V) (w) : B (∑ a ∈ s, x a • v a) w = ∑ a ∈ s, x a * B (v a) w := by simp
theorem lcr (B : V →ₗ[ℝ] ℝ) (s : Finset ι) (x : ι → ℝ) (v : ι → V) : B (∑ a ∈ s, x a • v a) = ∑ a ∈ s, x a * B (v a) := by simp
theorem lc2 (B : V →ₗ[ℝ] W →ₗ[ℝ] ℝ) (s : Finset ι) (t : Finset κ) (x : ι → ℝ) (y : κ → ℝ) (v : ι → V) (w : κ → W) :
    B (∑ a ∈ s, x a • v a) (∑ a ∈ t, y a • w a) = ∑ a ∈ s, ∑ b ∈ t, x a * B (v a) (w b) * y b := by
  rw [lcl]; simp only [lcr, mul_sum]; exact sum2_congr fun _ _ _ _ => by ring
theorem bf_comm {s : Finset ι} {A : ι → ι → ℝ} (h : ∀ a ∈ s, ∀ b ∈ s, A a b = A b a) (x y) : bf s A x y = bf s A y x := by
  rw [bf, sum_comm]; /-> ⊢ ∑ y_1 ∈ s, ∑ x_1 ∈ s, x x_1 * A x_1 y_1 * y y_1 = bf s A y x -/ exact sum2_congr fun a m b n => by rw [h a m b n]; /-> a : ι;  m : a ∈ s;  b : ι;  n : b ∈ s  ⊢ x b * A b a * y a = y a * A b a * x b -/ ring
theorem bf_congr {s : Finset ι} {A B : ι → ι → ℝ} (h : ∀ a ∈ s, ∀ b ∈ s, A a b = B a b) (x y) : bf s A x y = bf s B x y :=
  sum2_congr fun a m b n => by rw [h a m b n]
theorem bf_add (s : Finset ι) (A B : ι → ι → ℝ) (x y) : bf s (fun a b => A a b + B a b) x y = bf s A x y + bf s B x y := by
  simp only [bf, mul_add, add_mul, sum_add_distrib]
theorem bf_sub (s : Finset ι) (A B : ι → ι → ℝ) (x y) : bf s (fun a b => A a b - B a b) x y = bf s A x y - bf s B x y := by
  simp only [bf, mul_sub, sub_mul, sum_sub_distrib]
theorem bf_flip (s : Finset ι) (A : ι → ι → ℝ) (x y) : bf s (fun a b => A b a) x y = bf s A y x := by
  rw [bf, sum_comm]; /-> ⊢ ∑ y_1 ∈ s, ∑ x_1 ∈ s, x x_1 * A y_1 x_1 * y y_1 = bf s A y x -/ exact sum2_congr fun _ _ _ _ => by ring
theorem bf_lower {s : Finset ℕ} {A : ℕ → ℕ → ℝ} (h : ∀ a ∈ s, ∀ b ∈ s, A a b = A b a) (x) :
    bf s (fun a b => if b < a then 2 * A a b else if b = a then A a b else 0) x x = bf s A x x := by
  have := bf_congr (s := s) (A := fun a b => (if b < a then 2 * A a b else if b = a then A a b else 0) + (if a < b then 2 * A b a else if a = b then A b a else 0))
    (B := fun a b => A a b + A a b) (fun a m b n => by rw [h b n a m]; split_ifs <;> first | omega | ring) x x
  --> this : bf s (fun a b => (if b < a then 2 * A a b else if b = a then A a b else 0) + if a < b then 2 * A b a else if a = b then A b a else 0) x x = bf s (fun a b => A a b + A a b) x x
  rw [bf_add, bf_add, bf_flip s (fun a b => if b < a then 2 * A a b else if b = a then A a b else 0)] at this; /-> this : bf s (fun a b => if b < a then 2 * A a b else if b = a then A a b else 0) x x + bf s (fun a b => if b < a then 2 * A a b else if b = a then A a b else 0) x x = bf s A x x + bf s A x x -/ linarith
theorem bf_dl (s : Finset ℕ) (c x y : ℕ → ℝ) : bf s (fun a b => dl a b (c a)) x y = ∑ a ∈ s, x a * c a * y a := by simp +contextual [bf, dl]
end

def gsI (n : ℕ) (C : ℕ → ℕ → ℝ) : ℕ → ℕ → ℕ → ℝ
  | 0, i, a => dl i a 1
  | k + 1, i, a => if k < i ∧ a ≤ k then gsI n C k i a - (∑ b ∈ range n, gsI n C k i b * C b k) / (∑ b ∈ range n, gsI n C k k b * C b k) * gsI n C k k a else gsI n C k i a
theorem gsI_up (n C k i a) (h : i ≤ a) : gsI n C k i a = dl i a 1 := by
  induction k with
  --> ⊢ gsI n C 0 i a = dl i a 1
  | zero => rfl
  --> ih : gsI n C k i a = dl i a 1  ⊢ gsI n C (k + 1) i a = dl i a 1
  | succ k ih => rw [gsI, if_neg (by omega), ih]
theorem gsI_spec {n C} {c : ℝ} (hc : 0 < c) (sy : ∀ a b, C a b = C b a) (h : psd n fun a b => C a b - dl a b c) (k) (hk : n ≤ k + 1) :
    ∀ i < n, 0 < ∑ b ∈ range n, gsI n C k i b * C b i ∧ ∀ j < n, bf (range n) C (gsI n C k i) (gsI n C k j) = dl i j (∑ b ∈ range n, gsI n C k i b * C b i) := by
  have A (k) (x : ℕ → ℝ) (j) (hj : j < n) (z : ∀ l < j, ∑ b ∈ range n, x b * C b l = 0) : bf (range n) C x (gsI n C k j) = ∑ b ∈ range n, x b * C b j := by
    rw [bf, sum_comm]; simp only [← sum_mul]
    --> ⊢ ∑ x_1 ∈ range n, (∑ i ∈ range n, x i * C i x_1) * gsI n C k j x_1 = ∑ b ∈ range n, x b * C b j
    rw [sum_eq_single_of_mem j (mem_range.2 hj), gsI_up _ _ _ _ _ le_rfl, dl, if_pos rfl, mul_one]
    --> ⊢ ∀ b ∈ range n, b ≠ j → (∑ i ∈ range n, x i * C i b) * gsI n C k j b = 0
    intro l _ e
    --> l : ℕ;  a✝ : l ∈ range n;  e : l ≠ j  ⊢ (∑ i ∈ range n, x i * C i l) * gsI n C k j l = 0
    obtain e | e := e.lt_or_gt
    --> e : l < j
    · rw [z l e, zero_mul]
    --> e : j < l
    · rw [gsI_up _ _ _ _ _ e.le, dl, if_neg e.ne, mul_zero]
  have P (k j) (hj : j < n) : 0 < bf (range n) C (gsI n C k j) (gsI n C k j) := by
    have : 0 ≤ bf _ _ _ _ := h (gsI n C k j)
    --> this : 0 ≤ bf (range n) (fun a b => C a b - dl a b c) (gsI n C k j) (gsI n C k j)
    rw [bf_sub, bf_dl _ (fun _ => c), sub_nonneg] at this
    --> this : ∑ a ∈ range n, gsI n C k j a * c * gsI n C k j a ≤ bf (range n) C (gsI n C k j) (gsI n C k j)
    exact (sum_pos' (fun a _ => by nlinarith [mul_self_nonneg (gsI n C k j a)]) ⟨j, mem_range.2 hj, by simpa [gsI_up, dl]⟩).trans_le this
  have I (k) : ∀ i < n, ∀ j < i, j < k → ∑ b ∈ range n, gsI n C k i b * C b j = 0 := by
    induction k with
    --> hk : n ≤ k + 1  ⊢ ∀ i < n, ∀ j < i, j < 0 → ∑ b ∈ range n, gsI n C 0 i b * C b j = 0
    | zero => simp
    | succ k ih =>
      --> ih : ∀ i < n, ∀ j < i, j < k → ∑ b ∈ range n, gsI n C k i b * C b j = 0
      --> ⊢ ∀ i < n, ∀ j < i, j < k + 1 → ∑ b ∈ range n, gsI n C (k + 1) i b * C b j = 0
      intro i hi j hj jk
      --> i : ℕ;  hi : i < n;  j : ℕ;  hj : j < i;  jk : j < k + 1
      by_cases e : k < i
      swap; /-> e : ¬k < i -/ · simpa [gsI, e] using ih i hi j hj (by omega)
      --> e : k < i
      have p := P k k (e.trans hi)
      --> p : 0 < bf (range n) C (gsI n C k k) (gsI n C k k)
      rw [A _ _ _ (e.trans hi) fun l m => ih k (e.trans hi) l m m] at p
      --> p : 0 < ∑ b ∈ range n, gsI n C k k b * C b k
      have this (a) : gsI n C (k + 1) i a = gsI n C k i a - (∑ b ∈ range n, gsI n C k i b * C b k) / (∑ b ∈ range n, gsI n C k k b * C b k) * gsI n C k k a := by
        rw [gsI]; split_ifs; /-> h✝ : k < i ∧ a ≤ k  ⊢ … = gsI n C k i a - ((∑ b ∈ range n, gsI n C k i b * C b k) / ∑ b ∈ range n, gsI n C k k b * C b k) * gsI n C k k a -/ rfl
        --> h✝ : ¬(k < i ∧ a ≤ k)  ⊢ gsI n C k i a = …
        rw [gsI_up n C k k a (by omega), dl, if_neg (by omega)]; /-> ⊢ gsI n C k i a = gsI n C k i a - … * 0 -/ ring
      simp only [this, sub_mul, sum_sub_distrib, mul_assoc, ← mul_sum]
      --> ⊢ ∑ x ∈ range n, gsI n C k i x * C x j - ((∑ b ∈ range n, gsI n C k i b * C b k) / ∑ b ∈ range n, gsI n C k k b * C b k) * ∑ i ∈ range n, gsI n C k k i * C i j = 0
      obtain l | rfl := Nat.lt_succ_iff_lt_or_eq.1 jk
      --> l : j < k
      · rw [ih i hi j hj l, ih k (e.trans hi) j l l]; /-> ⊢ 0 - ((∑ b ∈ range n, gsI n C k i b * C b k) / ∑ b ∈ range n, gsI n C k k b * C b k) * 0 = 0 -/ ring
      --> hk : n ≤ k + 1;  ih : ∀ i < n, ∀ j_1 < i, j_1 < j → ∑ b ∈ range n, gsI n C j i b * C b j_1 = 0
      --> jk : j < j + 1;  e : j < i;  p : 0 < ∑ b ∈ range n, gsI n C j j b * C b j
      --> this : ∀ (a : ℕ), gsI n C (j + 1) i a = gsI n C j i a - ((∑ b ∈ range n, gsI n C j i b * C b j) / ∑ b ∈ range n, gsI n C j j b * C b j) * gsI n C j j a
      --> ⊢ ∑ x ∈ range n, gsI n C j i x * C x j - ((∑ b ∈ range n, gsI n C j i b * C b j) / ∑ b ∈ range n, gsI n C j j b * C b j) * ∑ i ∈ range n, gsI n C j j i * C i j = 0
      · rw [div_mul_cancel₀ _ p.ne', sub_self]
  have B (i) (hi : i < n) (j) (e : j ≤ i) := A k (gsI n C k i) j (by omega) fun l m => I k i hi l (by omega) (by omega)
  --> B : ∀ i < n, ∀ j ≤ i, bf (range n) C (gsI n C k i) (gsI n C k j) = ∑ b ∈ range n, gsI n C k i b * C b j
  refine fun i hi => ⟨B i hi i le_rfl ▸ P k i hi, fun j hj => ?_⟩
  --> i : ℕ;  hi : i < n;  j : ℕ;  hj : j < n
  obtain e | rfl | e := lt_trichotomy i j
  --> e : i < j
  · rw [bf_comm fun _ _ _ _ => sy _ _, B j hj i e.le, I k j hj i e (by omega), dl, if_neg e.ne]
  --> hj : i < n
  --> ⊢ bf (range n) C (gsI n C k i) (gsI n C k i) = dl i i (∑ b ∈ range n, gsI n C k i b * C b i)
  · rw [B i hi i le_rfl, dl, if_pos rfl]
  --> e : j < i
  · rw [B i hi j e.le, I k i hi j e (by omega), dl, if_neg e.ne']

/-! ## Gaussians and orbitals -/
theorem ga_pos (i) : 0 < ga i := exp_pos _
def GG (i : ℕ) : Sw := gs (ga i) (vec (gc i))
theorem GG_apply (i x) : GG i x = gf (ga i) (vec (gc i)) x := gs_apply (ga_pos i) _ _
theorem gg_eq (i j) : gg i j = pdv (ga i) (vec (gc i)) (ga j) (vec (gc j)) := rfl
theorem gg_pos (i j) : 0 < gg i j 3 := by rw [gg_eq, pdv3]; /-> ⊢ 0 < 1 / (ga i + ga j) -/ exact one_div_pos.2 (add_pos (ga_pos _) (ga_pos _))
theorem GG_mul (i j x) : GG i x * GG j x = cloud (gg i j) x := by
  rw [GG_apply, GG_apply, gf_mul (add_pos (ga_pos _) (ga_pos _)), gg_eq]
theorem ip_GG (i j) : ip (GG i) (GG j) = gg i j 4 := (ip_hi _ _).eq (cloud_int (gg_pos i j)) (GG_mul i j)
theorem tk_GG (i j) : tk (GG i) (GG j) = gt i j := by rw [GG, GG, tk_gs (ga_pos _) (ga_pos _), vsq]; /-> ⊢ ga i * ga j / (ga i + ga j) * (3 - 2 * (ga i * ga j / (ga i + ga j)) * sq3 (gc i 0 - gc j 0) (gc i 1 - gc j 1) (gc i 2 - gc j 2)) * pdv (ga i) (vec (gc i)) (ga j) (vec (gc j)) 4 = gt i j -/ rfl
theorem cform_GG (i j z) : cform (vec z) (GG i) (GG j) = gg i j 4 * cl (gg i j 3) (sq3 (gg i j 0 - z 0) (gg i j 1 - z 1) (gg i j 2 - z 2)) := by
  rw [← vsq]; /-> ⊢ ((cform (vec z)) (GG i)) (GG j) = gg i j 4 * cl (gg i j 3) (‖vec (gg i j) - vec z‖ ^ 2) -/ exact (cform_hi ..).eq ((ug_coul (gg_pos i j) _ _).mul _) fun x => by rw [GG_mul, cloud]; /-> x : Space  ⊢ 1 / ‖x - vec z‖ * (gg i j 4 * ug (gg i j 3) (vec (gg i j)) x) = gg i j 4 * (ug (gg i j 3) (vec (gg i j)) x / ‖x - vec z‖) -/ ring
def orb (p : ℕ) : Sw := ∑ a ∈ range M, CO p a • GG a
theorem orb_on (H : Facts) {p q} (hp : p < M) (hq : q < M) : ip (orb p) (orb q) = dl p q 1 := by
  let f (p : ℕ) : Sw := ∑ a ∈ range M, C0 p a • GG a
  have S (p q) : ip (f p) (f q) = S0 p q := by rw [lcr]; simp only [f, lcl, ip_GG]; /-> ⊢ ∑ x ∈ range M, C0 q x * ∑ x_1 ∈ range M, C0 p x_1 * gg x_1 x 4 = S0 p q -/ rfl
  have G (k) : GS k = gsI M S0 k := by
    induction k with
    --> ⊢ GS 0 = gsI M S0 0
    | zero => ext; /-> ⊢ GS 0 x✝¹ x✝ = gsI M S0 0 x✝¹ x✝ -/ rw [GS, if_pos rfl, gsI]
    --> ih : GS k = gsI M S0 k  ⊢ GS (k + 1) = gsI M S0 (k + 1)
    | succ k ih => ext; /-> ⊢ GS (k + 1) x✝¹ x✝ = gsI M S0 (k + 1) x✝¹ x✝ -/ rw [GS, if_neg (by omega), gsI, Nat.add_sub_cancel, ih]
  have K := gsI_spec (by norm_num) (fun a b => by rw [← S, ← S, ip_comm]) (f_S0 H) M (by omega)
  --> K : ∀ i < M, 0 < ∑ b ∈ range M, gsI M S0 M i b * S0 b i ∧ ∀ j < M, bf (range M) S0 (gsI M S0 M i) (gsI M S0 M j) = dl i j (∑ b ∈ range M, gsI M S0 M i b * S0 b i)
  rw [← G] at K
  --> K : ∀ i < M, 0 < ∑ b ∈ range M, GS M i b * S0 b i ∧ ∀ j < M, bf (range M) S0 (GS M i) (GS M j) = dl i j (∑ b ∈ range M, GS M i b * S0 b i)
  have O (p) : orb p = (√(∑ b ∈ range M, GS M p b * S0 b p))⁻¹ • ∑ q ∈ range M, GS M p q • f q := by
    simp only [orb, CO, f, smul_sum, smul_smul, sum_div, sum_smul]; rw [sum_comm]
    --> ⊢ ∑ y ∈ range M, ∑ x ∈ range M, (GS M p y * C0 y x / √(∑ b ∈ range M, GS M p b * S0 b p)) • GG x = ∑ x ∈ range M, ∑ x_1 ∈ range M, (… * (GS M p x * C0 x x_1)) • GG x_1
    exact sum2_congr fun _ _ _ _ => by rw [div_eq_inv_mul]
  rw [O, O]; simp only [map_smul, LinearMap.smul_apply, lc2, S, smul_eq_mul]
  --> ⊢ (√(∑ b ∈ range M, GS M q b * S0 b q))⁻¹ * ((√(∑ b ∈ range M, GS M p b * S0 b p))⁻¹ * ∑ x ∈ range M, ∑ x_1 ∈ range M, GS M p x * S0 x x_1 * GS M q x_1) = dl p q 1
  rw [← bf, (K p hp).2 q hq]; unfold dl; split_ifs with e
  --> e : p = q  ⊢ … * (… * ∑ b ∈ range M, GS M p b * S0 b p) = 1
  · subst e; /-> hq : p < M  ⊢ … * ((√(∑ b ∈ range M, GS M p b * S0 b p))⁻¹ * ∑ b ∈ range M, GS M p b * S0 b p) = 1 -/ rw [← mul_assoc, ← mul_inv, mul_self_sqrt (K p hp).1.le, inv_mul_cancel₀ (K p hp).1.ne']
  --> e : ¬p = q
  --> ⊢ (√(∑ b ∈ range M, GS M q b * S0 b q))⁻¹ * ((√(∑ b ∈ range M, GS M p b * S0 b p))⁻¹ * 0) = 0
  · simp
def chi (k a : ℕ) : Sw := ∑ p ∈ range m, OM k p a • orb p
theorem OC_eq {V : Type} [AddCommGroup V] [Module ℝ V] (k a) (v : ℕ → V) :
    ∑ i ∈ range M, OC k a i • v i = if a < m then ∑ p ∈ range m, OM k p a • ∑ i ∈ range M, CO p i • v i else 0 := by
  unfold OC; split_ifs
  --> h✝ : a < m  ⊢ ∑ x ∈ range M, (∑ p ∈ range m, OM k p a * CO p x) • v x = …
  · simp only [sum_smul, smul_sum, smul_smul]; /-> ⊢ ∑ x ∈ range M, ∑ i ∈ range m, (OM k i a * CO i x) • v x = ∑ x ∈ range m, ∑ x_1 ∈ range M, (OM k x a * CO x x_1) • v x_1 -/ exact sum_comm
  --> h✝ : ¬a < m  ⊢ ∑ x ∈ range M, 0 • v x = 0
  · simp
theorem sum_lt {V : Type} [AddCommGroup V] {m n : ℕ} (h : m ≤ n) (f : ℕ → V) : ∑ a ∈ range n, (if a < m then f a else 0) = ∑ a ∈ range m, f a := by
  rw [← sum_filter]; congr 1; ext; simp; /-> ⊢ a✝ < m → a✝ < n -/ omega
theorem OM_anti (k p a) : OM k p a = -OM k a p := by simp [OM]

/-! ## Radial kernels -/
def ker (k : ℕ) (r : ℝ) : ℝ := k0 k + ∑ j ∈ range (kn k), kb k j * exp (-(kg k j * r))
theorem kg_nn (k j) : 0 ≤ kg k j := by unfold kg; /-> ⊢ 0 ≤ if k = 1 then |wg (j % 2)| else if k = 2 then if j < 2 then |wg j| else if j < 4 then |wg (j % 2)| + |wg (j % 2)| else |wg 0| + |wg 1| else |dg k j| -/ split_ifs <;> positivity
theorem exp_anti {g a b : ℝ} (h : 0 ≤ g) (k : a ≤ b) : exp (-(g * b)) ≤ exp (-(g * a)) := by gcongr
theorem klo_le (k) {a b r} (h : a ≤ r) (h' : r ≤ b) : klo k a b ≤ ker k r := by
  refine add_le_add le_rfl (sum_le_sum fun j _ => ?_)
  --> j : ℕ;  x✝ : j ∈ range (kn k)
  --> ⊢ kb k j * rexp (-(kg k j * if 0 < kb k j then b else a)) ≤ kb k j * rexp (-(kg k j * r))
  split_ifs with e
  --> e : 0 < kb k j  ⊢ kb k j * rexp (-(kg k j * b)) ≤ kb k j * rexp (-(kg k j * r))
  exacts [mul_le_mul_of_nonneg_left (exp_anti (kg_nn ..) h') e.le, mul_le_mul_of_nonpos_left (exp_anti (kg_nn ..) h) (not_lt.1 e)]
theorem ktail_le (k) {a r} (h : a ≤ r) : ktail k a ≤ ker k r :=
  add_le_add le_rfl (sum_le_sum fun j _ => (mul_le_mul_of_nonpos_left (exp_anti (kg_nn ..) h) (min_le_right _ _)).trans
    (mul_le_mul_of_nonneg_right (min_le_left _ _) (exp_pos _).le))
theorem node_cases (H : Facts) {r : ℝ} (h : 0 < r) (n : ℕ) : node n < r ∨ ∃ i < n, node i < r ∧ r ≤ node (i + 1) := by
  induction n with
  --> ⊢ node 0 < r ∨ ∃ i < 0, node i < r ∧ r ≤ node (i + 1)
  | zero => exact .inl ((f_w H).1 ▸ h)
  | succ n ih =>
    --> ih : node n < r ∨ ∃ i < n, node i < r ∧ r ≤ node (i + 1)
    --> ⊢ node (n + 1) < r ∨ ∃ i < n + 1, node i < r ∧ r ≤ node (i + 1)
    obtain a | ⟨i, a, b⟩ := ih
    --> a : node n < r
    exacts [(lt_or_ge _ _).imp_right fun b => ⟨n, by omega, a, b⟩, .inr ⟨i, by omega, b⟩]
theorem node_nn (i) : 0 ≤ node i := abs_nonneg _
theorem wf_anti (H : Facts) {a b} (h : a ≤ b) : wf b ≤ wf a := by
  obtain ⟨_, _, _, _⟩ := f_w H; unfold wf; /-> left✝² : node 0 = 0;  left✝¹ : 0 ≤ wb 0;  left✝ : 0 ≤ wb 1;  right✝ : wb 0 + wb 1 ≤ 2 * cp  ⊢ wb 0 * rexp (-(|wg 0| * b)) + wb 1 * rexp (-(|wg 1| * b)) ≤ wb 0 * rexp (-(|wg 0| * a)) + wb 1 * rexp (-(|wg 1| * a)) -/ gcongr
theorem wf_nn (H : Facts) (a) : 0 ≤ wf a := by obtain ⟨_, _, _, _⟩ := f_w H; unfold wf; /-> left✝² : node 0 = 0;  left✝¹ : 0 ≤ wb 0;  left✝ : 0 ≤ wb 1;  right✝ : wb 0 + wb 1 ≤ 2 * cp  ⊢ 0 ≤ wb 0 * rexp (-(|wg 0| * a)) + wb 1 * rexp (-(|wg 1| * a)) -/ positivity
theorem ker_u (H : Facts) {r : ℝ} (h : 0 < r) : 0 < ker 0 (r ^ 2) ∧ 1 ≤ ker 0 (r ^ 2) * (1 / r + e0 - wf (r ^ 2)) := by
  have A {l u a b : ℝ} (h : 1 ≤ max l 0 * a) (h1 : l ≤ u) (h2 : a ≤ b) : 0 < u ∧ 1 ≤ u * b := by
    obtain e | e := le_or_gt l 0
    --> e : l ≤ 0
    · norm_num [e] at h
    --> e : 0 < l
    rw [max_eq_left e.le] at h
    --> h : 1 ≤ l * a
    exact ⟨by linarith, h.trans (mul_le_mul h1 h2 (by nlinarith) (by linarith))⟩
  obtain a | ⟨i, hi, a, b⟩ := node_cases H h nR
  --> a : node nR < r
  · have : far * far ≤ r ^ 2 := by unfold far; /-> ⊢ node nR * node nR ≤ r ^ 2 -/ nlinarith [node_nn nR]
    exact A (f_ut H) (ktail_le _ this) (by linarith [wf_anti H this, one_div_pos.2 h])
  --> i : ℕ;  hi : i < nR;  a : node i < r;  b : r ≤ node (i + 1)
  · have : node i * node i ≤ r ^ 2 := by nlinarith [node_nn i]
    exact A (f_u H i hi) (klo_le _ this (by nlinarith)) (by linarith [wf_anti H this, one_div_le_one_div_of_le h b])
theorem ker_v (H : Facts) (n) {r : ℝ} (h : 0 < r) : 1 / r - ker (nk n) (r ^ 2) ≤ |hardy (nk n)| / r ^ 2 := by
  suffices 1 ≤ ker (nk n) (r ^ 2) * r + |hardy (nk n)| / r by field_simp at this ⊢; /-> this : r ≤ r ^ 2 * ker (nk n) (r ^ 2) + |hardy (nk n)|  ⊢ r * (1 - r * ker (nk n) (r ^ 2)) ≤ |hardy (nk n)| -/ linarith
  obtain a | ⟨i, hi, a, b⟩ := node_cases H h nR
  --> a : node nR < r
  · have c : 1 ≤ ktail (nk n) (node nR * node nR) * node nR := f_vt H _ (by omega)
    have z := node_nn nR
    --> z : 0 ≤ node nR
    have d := ktail_le (nk n) (a := node nR * node nR) (r := r ^ 2) (by nlinarith)
    --> d : ktail (nk n) (node nR * node nR) ≤ ker (nk n) (r ^ 2)
    exact le_add_of_le_of_nonneg (c.trans (mul_le_mul d a.le z (le_trans (by nlinarith) d))) (by positivity)
  --> i : ℕ;  hi : i < nR;  a : node i < r;  b : r ≤ node (i + 1)
  · have c : 1 ≤ vcheck (nk n) _ _ := f_v H _ (by omega) i hi
    --> c : 1 ≤ vcheck (nk n) (node i) (node (i + 1))
    have d := klo_le (nk n) (a := node i * node i) (b := node (i + 1) * node (i + 1)) (r := r ^ 2) (by nlinarith [node_nn i]) (by nlinarith)
    --> d : klo (nk n) (node i * node i) (node (i + 1) * node (i + 1)) ≤ ker (nk n) (r ^ 2)
    refine c.trans (add_le_add (le_trans ?_ (mul_le_mul_of_nonneg_right d h.le)) (by gcongr))
    --> ⊢ min (klo (nk n) (node i * node i) (node (i + 1) * node (i + 1)) * node i) (klo (nk n) (node i * node i) (node (i + 1) * node (i + 1)) * node (i + 1)) ≤ klo (nk n) (node i * node i) (node (i + 1) * node (i + 1)) * r
    exact min_le_iff.2 ((le_total 0 _).imp (mul_le_mul_of_nonneg_left a.le) (mul_le_mul_of_nonpos_left b))
theorem ker1 (r) : ker 1 r = wf r - cp := by simp [ker, k0, kn, kb, kg, wf, sum_range_succ]; /-> ⊢ -cp + (wb 0 * rexp (-(|wg 0| * r)) + wb 1 * rexp (-(|wg 1| * r))) = wb 0 * rexp (-(|wg 0| * r)) + wb 1 * rexp (-(|wg 1| * r)) - cp -/ ring
theorem ker2 (r) : ker 2 r = (wf r - cp) ^ 2 := by simp [ker, k0, kn, kb, kg, wf, sum_range_succ, add_mul, exp_add]; /-> ⊢ cp * cp + (-(2 * cp * wb 0 * rexp (-(|wg 0| * r))) + -(2 * cp * wb 1 * rexp (-(|wg 1| * r))) + wb 0 * wb 0 * (rexp (-(|wg 0| * r)) * rexp (-(|wg 0| * r))) + wb 1 * wb 1 * (rexp (-(|wg 1| * r)) * rexp (-(|wg 1| * r))) + 2 * wb 0 * wb 1 * (rexp (-(|wg 1| * r)) * rexp (-(|wg 0| * r)))) = (wb 0 * rexp (-(|wg 0| * r)) + wb 1 * rexp (-(|wg 1| * r)) - cp) ^ 2 -/ ring
theorem ker3 (r) : ker 3 r = e0 - cp := by simp [ker, k0, kn]

/-! ## The cover -/
theorem te_nn (t n j) : 0 ≤ te t n j := by unfold te; /-> ⊢ 0 ≤ if t = 1 then if j = 0 then 0 else kg (nk n) (j - 1) else if t = 2 then |wg n| else 0 -/ split_ifs <;> simp [kg_nn]
theorem CV_nn (h g j) : 0 ≤ CV h g j 3 := by simp [CV]; /-> ⊢ 0 ≤ if j < ccount g then if g = 0 then ga (NU + j) else te (1 + (g - 1) / 3) ((g - 1) % 3) j else 0 -/ split_ifs <;> simp [te_nn, (ga_pos _).le]
def cfun (h : ℕ) (x : Space) := ∑ g ∈ range (cgroup h), ∑ j ∈ range (ccount g), CV h g j 4 * gf (CV h g j 3) (vec (CV h g j)) x
theorem term_le (c : ℝ) {a p : ℝ} (ha : 0 ≤ a) (e d : Space) (h : ‖d‖ ≤ p) :
    c * exp (-(a * ‖e + d‖ ^ 2)) ≤ flat c a (‖e‖ ^ 2) p ∧ c * exp (-(a * ‖e + d‖ ^ 2)) ≤ level c a (‖e‖ ^ 2) p - 2 * (Numerics.slope c a (‖e‖ ^ 2) p * a * inner ℝ e d) := by
  have d0 := norm_nonneg d
  --> d0 : 0 ≤ ‖d‖
  have e0 := norm_nonneg e
  --> e0 : 0 ≤ ‖e‖
  have t := norm_le_add_norm_add e d
  --> t : ‖e‖ ≤ ‖e + d‖ + ‖d‖
  have ex := exp_pos (-(a * ‖e + d‖ ^ 2))
  --> ex : 0 < rexp (-(a * ‖e + d‖ ^ 2))
  have sp : exp (-(a * ‖e + d‖ ^ 2)) = exp (-(a * ‖e‖ ^ 2)) * exp (-(2 * a * inner ℝ e d) - a * ‖d‖ ^ 2) := by
    rw [← exp_add, norm_add_sq_real]; /-> ⊢ rexp (-(a * (‖e‖ ^ 2 + 2 * inner ℝ e d + ‖d‖ ^ 2))) = rexp (-(a * ‖e‖ ^ 2) + …) -/ ring_nf
  have fl : c * exp (-(a * ‖e + d‖ ^ 2)) ≤ flat c a (‖e‖ ^ 2) p := by
    unfold flat; rw [sqrt_sq e0]; split_ifs with h2 h3
    --> h2 : c < 0  ⊢ c * rexp (-(a * ‖e + d‖ ^ 2)) ≤ 0
    · nlinarith
    --> h2 : ¬c < 0;  h3 : c < 1.0001 ∧ 12 < a * (‖e‖ ^ 2 * 0.5 - p * p)
    --> ⊢ c * rexp (-(a * ‖e + d‖ ^ 2)) ≤ c * tiny
    · refine mul_le_mul_of_nonneg_left (exp_le_exp.2 (neg_le_neg (h3.2.le.trans (mul_le_mul_of_nonneg_left ?_ ha)))) (not_lt.1 h2)
      --> ⊢ ‖e‖ ^ 2 * 0.5 - p * p ≤ ‖e + d‖ ^ 2
      have : ‖e‖ ^ 2 ≤ (‖e + d‖ + p) ^ 2 := by gcongr; /-> ⊢ ‖e‖ ≤ ‖e + d‖ + p -/ linarith
      nlinarith [sq_nonneg (‖e + d‖ - p)]
    --> h2 : ¬c < 0;  h3 : ¬(c < 1.0001 ∧ 12 < a * (‖e‖ ^ 2 * 0.5 - p * p))
    --> ⊢ c * rexp (-(a * ‖e + d‖ ^ 2)) ≤ c * rexp (-(a * max (‖e‖ - p) 0 ^ 2))
    · exact mul_le_mul_of_nonneg_left (exp_anti ha (pow_le_pow_left₀ (le_max_right _ _) (max_le (by linarith) (norm_nonneg _)) _)) (not_lt.1 h2)
  refine ⟨fl, ?_⟩
  --> ⊢ c * rexp (-(a * ‖e + d‖ ^ 2)) ≤ level c a (‖e‖ ^ 2) p - 2 * (slope c a (‖e‖ ^ 2) p * a * inner ℝ e d)
  unfold level Numerics.slope; rw [sqrt_sq e0]
  --> ⊢ c * rexp (-(a * ‖e + d‖ ^ 2)) ≤ (if 0.7123456789 < a * p * p then flat c a (‖e‖ ^ 2) p else c * rexp (-(a * ‖e‖ ^ 2)) * if c < 0 then 1 - a * p * p else rexp (2 * a * ‖e‖ * p) - 2 * a * ‖e‖ * p) - 2 * ((if 0.7123456789 < a * p * p then 0 else c * rexp (-(a * ‖e‖ ^ 2))) * a * inner ℝ e d)
  split_ifs with h1 h2
  --> h1 : 0.7123456789 < a * p * p
  --> ⊢ c * rexp (-(a * ‖e + d‖ ^ 2)) ≤ flat c a (‖e‖ ^ 2) p - 2 * (0 * a * inner ℝ e d)
  · simpa using fl
  --> h1 : ¬0.7123456789 < a * p * p;  h2 : c < 0
  --> ⊢ c * rexp (-(a * ‖e + d‖ ^ 2)) ≤ c * rexp (-(a * ‖e‖ ^ 2)) * (1 - a * p * p) - 2 * (c * rexp (-(a * ‖e‖ ^ 2)) * a * inner ℝ e d)
  · have : a * ‖d‖ ^ 2 ≤ a * p ^ 2 := by gcongr
    have : 1 - a * p * p - 2 * a * inner ℝ e d ≤ exp (-(2 * a * inner ℝ e d) - a * ‖d‖ ^ 2) := le_trans (by linarith) (add_one_le_exp _)
    have := mul_le_mul_of_nonpos_left this (mul_neg_of_neg_of_pos h2 (exp_pos (-(a * ‖e‖ ^ 2)))).le
    --> this : c * rexp (-(a * ‖e‖ ^ 2)) * … ≤ c * rexp (-(a * ‖e‖ ^ 2)) * (1 - a * p * p - 2 * a * inner ℝ e d)
    rw [sp]; /-> ⊢ c * (rexp (-(a * ‖e‖ ^ 2)) * rexp (-(2 * a * inner ℝ e d) - a * ‖d‖ ^ 2)) ≤ … -/ linarith
  --> h1 : ¬0.7123456789 < a * p * p;  h2 : ¬c < 0
  --> ⊢ c * rexp (-(a * ‖e + d‖ ^ 2)) ≤ c * rexp (-(a * ‖e‖ ^ 2)) * (rexp (2 * a * ‖e‖ * p) - 2 * a * ‖e‖ * p) - 2 * (c * rexp (-(a * ‖e‖ ^ 2)) * a * inner ℝ e d)
  · have b := abs_le.1 ((abs_real_inner_le_norm e d).trans (mul_le_mul_of_nonneg_left h e0))
    --> b : -(‖e‖ * p) ≤ inner ℝ e d ∧ inner ℝ e d ≤ ‖e‖ * p
    have K (u v : ℝ) (h1 : -v ≤ u) (h2 : u ≤ v) : exp u ≤ exp v - v + u := by
      have A (u : ℝ) (h1 : 0 ≤ u) (h2 : u ≤ v) : exp u ≤ exp v - v + u := by
        have := mul_le_mul_of_nonneg_right (add_one_le_exp (v - u)) (exp_pos u).le
        --> this : (v - u + 1) * rexp u ≤ rexp (v - u) * rexp u
        rw [← exp_add, sub_add_cancel] at this; /-> this : (v - u + 1) * rexp u ≤ rexp v -/ nlinarith [one_le_exp h1]
      obtain k | k := le_total 0 u
      --> k : 0 ≤ u
      · exact A u k h2
      --> k : u ≤ 0
      have := self_le_sinh_iff.2 (neg_nonneg.2 k)
      --> this : -u ≤ sinh (-u)
      rw [sinh_eq, neg_neg] at this; /-> this : -u ≤ (rexp (-u) - rexp u) / 2 -/ linarith [A (-u) (by linarith) (by linarith)]
    have := (exp_le_exp.2 (sub_le_self _ (mul_nonneg ha (sq_nonneg ‖d‖)))).trans (K (-(2 * a * inner ℝ e d)) (2 * a * ‖e‖ * p) (by nlinarith) (by nlinarith))
    --> this : rexp (-(2 * a * inner ℝ e d) - a * ‖d‖ ^ 2) ≤ rexp (2 * a * ‖e‖ * p) - 2 * a * ‖e‖ * p + -(2 * a * inner ℝ e d)
    have := mul_le_mul_of_nonneg_left this (mul_nonneg (not_lt.1 h2) (exp_pos (-(a * ‖e‖ ^ 2))).le)
    --> this : c * rexp (-(a * ‖e‖ ^ 2)) * … ≤ c * rexp (-(a * ‖e‖ ^ 2)) * (… + -(2 * a * inner ℝ e d))
    rw [sp]; linarith
theorem ball_le (h) (x y z p : ℝ) (v : Space) (k : ‖v - !₂[x, y, z]‖ ≤ p) : cfun h v ≤ ball h x y z p := by
  unfold ball; extract_lets ix iy iz x0 x1 y0 y1 z0 z1 skip0 skip dist s0 grad
  --> ix iy iz : ℕ;  x0 x1 y0 y1 z0 z1 : ℝ;  skip0 : ℕ → ℕ;  skip : ℕ → ℕ → ℕ;  dist s0 : ℕ → ℕ → ℝ
  --> grad : ℕ → ℝ → ℝ
  --> ⊢ cfun h v ≤ (∑ g ∈ range (cgroup h), ∑ j ∈ range (ccount g), if skip g j = 0 then level (CV h g j 4) (CV h g j 3) (dist g j) p else if skip g j = 2 then 0 else if h = 1 ∧ g = 0 ∧ (edge 1 j 2 < z0 ∨ edge 1 j 0 < x0 ∨ x1 < edge 0 j 0 ∨ edge 1 j 1 < y0 ∨ y1 < edge 0 j 1 ∨ z1 < edge 0 j 2) then CT j else flat (CV h g j 4) (CV h g j 3) (dist g j) p) + 2 * p * √(sq3 (grad 0 x) (grad 1 y) (grad 2 z))
  have sk (g j) (e : skip g j = 2) : CV h g j 4 < 0 := by
    simp only [skip, skip0, CN] at e; /-> e : (if g = 0 then if fi j 3 < nd ix (fi j 0) + nd iy (fi j 1) + nd iz (fi j 2) then if CV h 0 j 4 < 0 then 2 else 1 else 0 else 0) = 2 -/ split_ifs at e with a b c <;> first | omega | exact a ▸ c
  have b := (abs_le.1 ((abs_real_inner_le_norm (!₂[grad 0 x, grad 1 y, grad 2 z] : Space) _).trans (mul_le_mul_of_nonneg_left k (norm_nonneg _)))).1
  --> b : -(‖!₂[grad 0 x, grad 1 y, grad 2 z]‖ * p) ≤ inner ℝ !₂[grad 0 x, grad 1 y, grad 2 z] (v - !₂[x, y, z])
  rw [show √(sq3 (grad 0 x) (grad 1 y) (grad 2 z)) = ‖(!₂[grad 0 x, grad 1 y, grad 2 z] : Space)‖ by rw [← sqrt_sq (norm_nonneg _), nsq]; /-> ⊢ … = √(sq3 (!₂[grad 0 x, grad 1 y, grad 2 z].ofLp 0) (!₂[grad 0 x, grad 1 y, grad 2 z].ofLp 1) (!₂[grad 0 x, grad 1 y, grad 2 z].ofLp 2)) -/ rfl]
  --> ⊢ cfun h v ≤ … + 2 * p * ‖!₂[grad 0 x, grad 1 y, grad 2 z]‖
  refine le_trans ?_ (add_le_add le_rfl (show -2 * inner ℝ (!₂[grad 0 x, grad 1 y, grad 2 z] : Space) (v - !₂[x, y, z]) ≤ _ by linarith))
  --> ⊢ cfun h v ≤ … + -2 * inner ℝ !₂[grad 0 x, grad 1 y, grad 2 z] (v - !₂[x, y, z])
  have I (a b c : ℝ) (d : Space) : inner ℝ (!₂[a, b, c] : Space) d = d 0 * a + d 1 * b + d 2 * c := by simp [PiLp.inner_apply, Fin.sum_univ_three]
  simp only [I, grad, mul_sum, ← sum_add_distrib]
  refine sum_le_sum fun g _ => sum_le_sum fun j hj => ?_
  --> g : ℕ;  x✝ : g ∈ range (cgroup h);  j : ℕ;  hj : j ∈ range (ccount g)  ⊢ (long)
  by_cases e : skip g j = 2
  --> e : skip g j = 2  ⊢ (long)
  · simpa [e] using (mul_neg_of_neg_of_pos (sk g j e) (gf_pos ..)).le
  --> e : ¬skip g j = 2  ⊢ (long)
  have s : (if g = 0 then Numerics.slope (CV h g j 4) (CV h g j 3) (dist g j) p else s0 g j) = Numerics.slope (CV h g j 4) (CV h g j 3) (dist g j) p :=
    ite_eq_left_iff.2 fun z => if_pos ⟨z, mem_range.1 hj⟩
  have := term_le (CV h g j 4) (CV_nn h g j) !₂[x - CV h g j 0, y - CV h g j 1, z - CV h g j 2] _ k
  rw [show !₂[x - CV h g j 0, y - CV h g j 1, z - CV h g j 2] + (v - !₂[x, y, z]) = v - vec (CV h g j) by ext i; /-> i : Fin 3  ⊢ (!₂[x - CV h g j 0, y - CV h g j 1, z - CV h g j 2] + (v - !₂[x, y, z])).ofLp i = (v - vec (CV h g j)).ofLp i -/ fin_cases i <;> simp [vec],
    show ‖(!₂[x - CV h g j 0, y - CV h g j 1, z - CV h g j 2] : Space)‖ ^ 2 = dist g j from nsq _, I] at this
  simp only [if_neg e, s, gf]; split_ifs with e1 e2
  --> e1 : skip g j = 0
  --> ⊢ CV h g j 4 * rexp (-(CV h g j 3 * ‖v - vec (CV h g j)‖ ^ 2)) ≤ … + -2 * ((v - !₂[x, y, z]).ofLp 0 * (slope (CV h g j 4) (CV h g j 3) (dist g j) p * CV h g j 3 * (x - CV h g j 0)) + (v - !₂[x, y, z]).ofLp 1 * (slope (CV h g j 4) (CV h g j 3) (dist g j) p * CV h g j 3 * (y - CV h g j 1)) + (v - !₂[x, y, z]).ofLp 2 * (slope (CV h g j 4) (CV h g j 3) (dist g j) p * CV h g j 3 * (z - CV h g j 2)))
  · linarith only [this.2]
  swap; /-> e1 : ¬skip g j = 0;  e2 : ¬(h = 1 ∧ g = 0 ∧ (edge 1 j 2 < z0 ∨ edge 1 j 0 < x0 ∨ x1 < edge 0 j 0 ∨ edge 1 j 1 < y0 ∨ y1 < edge 0 j 1 ∨ z1 < edge 0 j 2))  ⊢ CV h g j 4 * rexp (-(CV h g j 3 * ‖v - vec (CV h g j)‖ ^ 2)) ≤ … + -2 * ((v - !₂[x, y, z]).ofLp 0 * 0 + (v - !₂[x, y, z]).ofLp 1 * 0 + (v - !₂[x, y, z]).ofLp 2 * 0) -/ · linarith only [this.1]
  --> e1 : ¬skip g j = 0
  --> e2 : h = 1 ∧ g = 0 ∧ (edge 1 j 2 < z0 ∨ edge 1 j 0 < x0 ∨ x1 < edge 0 j 0 ∨ edge 1 j 1 < y0 ∨ y1 < edge 0 j 1 ∨ z1 < edge 0 j 2)
  --> ⊢ CV h g j 4 * rexp (-(CV h g j 3 * ‖v - vec (CV h g j)‖ ^ 2)) ≤ CT j + -2 * ((v - !₂[x, y, z]).ofLp 0 * 0 + (v - !₂[x, y, z]).ofLp 1 * 0 + (v - !₂[x, y, z]).ofLp 2 * 0)
  obtain ⟨rfl, rfl, e2⟩ := e2
  --> sk : ∀ (g j : ℕ), skip g j = 2 → CV 1 g j 4 < 0
  --> e2 : edge 1 j 2 < z0 ∨ edge 1 j 0 < x0 ∨ x1 < edge 0 j 0 ∨ edge 1 j 1 < y0 ∨ y1 < edge 0 j 1 ∨ z1 < edge 0 j 2
  --> hj : j ∈ range (ccount 0);  x✝ : 0 ∈ range (cgroup 1);  e : ¬skip 0 j = 2
  --> s : (if 0 = 0 then slope (CV 1 0 j 4) (CV 1 0 j 3) (dist 0 j) p else s0 0 j) = slope (CV 1 0 j 4) (CV 1 0 j 3) (dist 0 j) p
  --> e1 : ¬skip 0 j = 0  ⊢ CV 1 0 j 4 * rexp (-(CV 1 0 j 3 * ‖v - vec (CV 1 0 j)‖ ^ 2)) ≤ …
  have a : 0 < CV 1 0 j 3 := by simp [CV, mem_range.1 hj, ga_pos]
  have u (d) := abs_le.1 ((PiLp.norm_apply_le _ d).trans k)
  --> u : ∀ (d : Fin 3), -p ≤ (v - !₂[x, y, z]).ofLp d ∧ (v - !₂[x, y, z]).ofLp d ≤ p
  have w (d) := abs_le.1 (PiLp.norm_apply_le (v - vec (CV 1 0 j)) d)
  --> w : ∀ (d : Fin 3), -‖v - vec (CV 1 0 j)‖ ≤ (v - vec (CV 1 0 j)).ofLp d ∧ (v - vec (CV 1 0 j)).ofLp d ≤ ‖v - vec (CV 1 0 j)‖
  have r : √(12 / CV 1 0 j 3) ≤ ‖v - vec (CV 1 0 j)‖ := by
    generalize ‖v - vec (CV 1 0 j)‖ = n at w ⊢
    --> n : ℝ;  w : ∀ (d : Fin 3), -n ≤ (v - vec (CV 1 0 j)).ofLp d ∧ (v - vec (CV 1 0 j)).ofLp d ≤ n
    --> ⊢ √(12 / CV 1 0 j 3) ≤ n
    simp [Fin.forall_fin_succ, vec] at u w
    --> u : (x ≤ v.ofLp 0 + p ∧ v.ofLp 0 ≤ p + x) ∧ (y ≤ v.ofLp 1 + p ∧ v.ofLp 1 ≤ p + y) ∧ z ≤ v.ofLp 2 + p ∧ v.ofLp 2 ≤ p + z
    --> w : (CV 1 0 j 0 ≤ v.ofLp 0 + n ∧ v.ofLp 0 ≤ n + CV 1 0 j 0) ∧ (CV 1 0 j 1 ≤ v.ofLp 1 + n ∧ v.ofLp 1 ≤ n + CV 1 0 j 1) ∧ CV 1 0 j 2 ≤ v.ofLp 2 + n ∧ v.ofLp 2 ≤ n + CV 1 0 j 2
    simp only [edge, x0, x1, y0, y1, z0, z1, if_true, zero_ne_one, if_false] at e2
    --> e2 : CV 1 0 j 2 + √(12 / CV 1 0 j 3) < z - p ∨ CV 1 0 j 0 + √(12 / CV 1 0 j 3) < x - p ∨ x + p < CV 1 0 j 0 - √(12 / CV 1 0 j 3) ∨ CV 1 0 j 1 + √(12 / CV 1 0 j 3) < y - p ∨ y + p < CV 1 0 j 1 - √(12 / CV 1 0 j 3) ∨ z + p < CV 1 0 j 2 - √(12 / CV 1 0 j 3)
    rcases e2 with e | e | e | e | e | e <;> linarith only [e, u.1.1, u.1.2, u.2.1.1, u.2.1.2, u.2.2.1, u.2.2.2, w.1.1, w.1.2, w.2.1.1, w.2.1.2, w.2.2.1, w.2.2.2]
  simp only [mul_zero, add_zero]
  --> ⊢ CV 1 0 j 4 * rexp (-(CV 1 0 j 3 * ‖v - vec (CV 1 0 j)‖ ^ 2)) ≤ CT j
  exact mul_le_mul (le_max_left _ _) (exp_le_exp.2 (neg_le_neg ((div_le_iff₀' a).1 (sqrt_le_iff.1 r).2))) (exp_pos _).le (le_max_right _ _)
theorem cube_le (k h) (x y z s : ℝ) (v : Space) (c : cube k h x y z s = 0) (hx : v 0 ∈ Set.Icc x (x + s)) (hy : v 1 ∈ Set.Icc y (y + s))
    (hz : v 2 ∈ Set.Icc z (z + s)) : cfun h v ≤ target h := by
  induction k generalizing x y z s with
  --> c : cube 0 h x y z s = 0
  | zero => rw [cube] at c; /-> c : (if 0 = 0 then 1 else if ball h (x + s / 2) (y + s / 2) (z + s / 2) (0.8661 * s) < target h then 0 else ∑ a ∈ range 2, ∑ b ∈ range 2, ∑ c ∈ range 2, cube (0 - 1) h (x + ↑a * (s / 2)) (y + ↑b * (s / 2)) (z + ↑c * (s / 2)) (s / 2)) = 0 -/ simp at c
  | succ k ih =>
    --> ih : ∀ (x y z s : ℝ), cube k h x y z s = 0 → v.ofLp 0 ∈ Set.Icc x (x + s) → v.ofLp 1 ∈ Set.Icc y (y + s) → v.ofLp 2 ∈ Set.Icc z (z + s) → cfun h v ≤ target h
    --> c : cube (k + 1) h x y z s = 0
    rw [cube, if_neg (by omega)] at c; split_ifs at c with e
    --> e : ball h (x + s / 2) (y + s / 2) (z + s / 2) (0.8661 * s) < target h;  c : 0 = 0
    · refine (ball_le _ _ _ _ _ _ (le_of_sq_le_sq ?_ (by linarith [hx.1, hx.2]))).trans e.le
      --> ⊢ ‖v - !₂[x + s / 2, y + s / 2, z + s / 2]‖ ^ 2 ≤ (0.8661 * s) ^ 2
      have A {v x : ℝ} (h : v ∈ Set.Icc x (x + s)) := mul_nonneg (sub_nonneg.2 h.1) (sub_nonneg.2 h.2)
      --> A : ∀ {v x : ℝ}, v ∈ Set.Icc x (x + s) → 0 ≤ (v - x) * (x + s - v)
      simp [nsq, sq3]; /-> ⊢ (v.ofLp 0 - (x + s / 2)) * (v.ofLp 0 - (x + s / 2)) + (v.ofLp 1 - (y + s / 2)) * (v.ofLp 1 - (y + s / 2)) + (v.ofLp 2 - (z + s / 2)) * (v.ofLp 2 - (z + s / 2)) ≤ (0.8661 * s) ^ 2 -/ linarith [A hx, A hy, A hz, sq_nonneg s]
    --> e : ¬ball h (x + s / 2) (y + s / 2) (z + s / 2) (0.8661 * s) < target h
    --> c : ∑ a ∈ range 2, ∑ b ∈ range 2, ∑ c ∈ range 2, cube (k + 1 - 1) h (x + ↑a * (s / 2)) (y + ↑b * (s / 2)) (z + ↑c * (s / 2)) (s / 2) = 0
    have A {v x : ℝ} (h : v ∈ Set.Icc x (x + s)) : ∃ a ∈ range 2, v ∈ Set.Icc (x + a * (s / 2)) (x + a * (s / 2) + s / 2) := by
      obtain e | e := le_total v (x + s / 2)
      --> e : v ≤ x + s / 2
      exacts [⟨0, by simp, by simp [e, h.1]⟩, ⟨1, by simp, by simp [e]; /-> e : x + s / 2 ≤ v  ⊢ v ≤ x + s / 2 + s / 2 -/ linarith [h.2]⟩]
    obtain ⟨⟨a, a1, a2⟩, ⟨b, b1, b2⟩, d, d1, d2⟩ := And.intro (A hx) (And.intro (A hy) (A hz))
    --> a : ℕ;  a1 : a ∈ range 2;  a2 : v.ofLp 0 ∈ Set.Icc (x + ↑a * (s / 2)) (x + ↑a * (s / 2) + s / 2)
    --> b : ℕ;  b1 : b ∈ range 2;  b2 : v.ofLp 1 ∈ Set.Icc (y + ↑b * (s / 2)) (y + ↑b * (s / 2) + s / 2)
    --> d : ℕ;  d1 : d ∈ range 2;  d2 : v.ofLp 2 ∈ Set.Icc (z + ↑d * (s / 2)) (z + ↑d * (s / 2) + s / 2)
    simp only [sum_eq_zero_iff] at c
    --> c : ∀ i ∈ range 2, ∀ i_1 ∈ range 2, ∀ i_2 ∈ range 2, cube (k + 1 - 1) h (x + ↑i * (s / 2)) (y + ↑i_1 * (s / 2)) (z + ↑i_2 * (s / 2)) (s / 2) = 0
    exact ih _ _ _ _ (c a a1 b b1 d d1) a2 b2 d2
theorem cfun_mirror (H : Facts) (h) (v : Space) : cfun h v = cfun h !₂[v 0, v 1, -v 2] := by
  refine sr fun g hg => ?_
  --> g : ℕ;  hg : g < cgroup h
  --> ⊢ ∑ j ∈ range (ccount g), CV h g j 4 * gf (CV h g j 3) (vec (CV h g j)) v = ∑ j ∈ range (ccount g), CV h g j 4 * gf (CV h g j 3) (vec (CV h g j)) !₂[v.ofLp 0, v.ofLp 1, -v.ofLp 2]
  have A (n) (p : ℕ → ℕ) (f g : ℕ → ℝ) (k : ∀ j < n, p j < n ∧ p (p j) = j ∧ f j = g (p j)) : ∑ j ∈ range n, f j = ∑ j ∈ range n, g j := by
    refine sum_nbij' p p ?_ ?_ ?_ ?_ ?_ <;> simp +contextual [k]
  have g6 : g < 6 := by unfold cgroup at hg; /-> hg : g < if h = 0 then 6 else 1 -/ split_ifs at hg <;> omega
  obtain rfl | ⟨z, t⟩ | ⟨z, t, n⟩ : g = 0 ∨ g ≠ 0 ∧ 1 + (g - 1) / 3 = 1 ∨ g ≠ 0 ∧ 1 + (g - 1) / 3 = 2 ∧ (g - 1) % 3 < 2 := by omega
  --> ⊢ ∑ j ∈ range (ccount 0), CV h 0 j 4 * gf (CV h 0 j 3) (vec (CV h 0 j)) v = ∑ j ∈ range (ccount 0), CV h 0 j 4 * gf (CV h 0 j 3) (vec (CV h 0 j)) !₂[v.ofLp 0, v.ofLp 1, -v.ofLp 2]
  · refine A NF fm _ _ fun j hj => ?_
    --> j : ℕ;  hj : j < NF
    --> ⊢ fm j < NF ∧ fm (fm j) = j ∧ … = CV h 0 (fm j) 4 * gf (CV h 0 (fm j) 3) (vec (CV h 0 (fm j))) !₂[v.ofLp 0, v.ofLp 1, -v.ofLp 2]
    have := f_fm H j hj
    --> this : fm j < NF ∧ fm (fm j) = j ∧ fc (fm j) = fc j ∧ gl (NU + fm j) = gl (NU + j) ∧ gc (NU + fm j) 0 = gc (NU + j) 0 ∧ gc (NU + fm j) 1 = gc (NU + j) 1 ∧ gc (NU + fm j) 2 = -gc (NU + j) 2
    simp [CV, ccount, hj, this, ga, gf, nsq, vec]; unfold sq3; ring_nf
  · refine sr fun j hj => ?_
    --> j : ℕ;  hj : j < ccount g
    --> ⊢ CV h g j 4 * gf (CV h g j 3) (vec (CV h g j)) v = CV h g j 4 * gf (CV h g j 3) (vec (CV h g j)) !₂[v.ofLp 0, v.ofLp 1, -v.ofLp 2]
    simp only [gf, vec, CV, t, if_pos hj]; simp [z, tp, RN, nsq, sq3]
  · have c : ccount g = nB ((g - 1) % 3) := by simp only [ccount, t, if_neg z]; /-> ⊢ nt 2 ((g - 1) % 3) = nB ((g - 1) % 3) -/ rfl
    refine A _ (bm ((g - 1) % 3)) _ _ fun j hj => ?_
    --> j : ℕ;  hj : j < ccount g
    --> ⊢ bm ((g - 1) % 3) j < ccount g ∧ bm ((g - 1) % 3) (bm ((g - 1) % 3) j) = j ∧ … = CV h g (bm ((g - 1) % 3) j) 4 * gf (CV h g (bm ((g - 1) % 3) j) 3) (vec (CV h g (bm ((g - 1) % 3) j))) !₂[v.ofLp 0, v.ofLp 1, -v.ofLp 2]
    rw [c] at hj
    --> hj : j < nB ((g - 1) % 3)
    have := f_bm H _ n j hj
    --> this : bm ((g - 1) % 3) j < nB ((g - 1) % 3) ∧ bm ((g - 1) % 3) (bm ((g - 1) % 3) j) = j ∧ bq ((g - 1) % 3) (bm ((g - 1) % 3) j) = bq ((g - 1) % 3) j ∧ bc ((g - 1) % 3) (bm ((g - 1) % 3) j) 0 = bc ((g - 1) % 3) j 0 ∧ bc ((g - 1) % 3) (bm ((g - 1) % 3) j) 1 = bc ((g - 1) % 3) j 1 ∧ bc ((g - 1) % 3) (bm ((g - 1) % 3) j) 2 = -bc ((g - 1) % 3) j 2
    simp only [gf, vec, CV, t, c]; simp [hj, this, z, tp, tc, te, nsq]; unfold sq3; ring_nf; /-> ⊢ (True ∨ wg ((g - 1) % 3) = 0) ∨ wb ((g - 1) % 3) = 0 ∨ bq ((g - 1) % 3) j = 0 -/ simp
theorem cfun_le (H : Facts) (h) (hh : h < 2) (v) : cfun h v ≤ target h := by
  wlog z : 0 ≤ v 2 generalizing v
  --> this : ∀ (v : Space), 0 ≤ v.ofLp 2 → cfun h v ≤ target h;  z : ¬0 ≤ v.ofLp 2
  · exact (cfun_mirror H h v).trans_le (this _ (by simp; /-> ⊢ v.ofLp 2 ≤ 0 -/ linarith))
  --> z : 0 ≤ v.ofLp 2
  by_cases e : ∀ d, |v d| < 80
  --> e : ∀ (d : Fin 3), |v.ofLp d| < 80
  · have A (d) : ∃ a : ℕ, a < 32 ∧ v d ∈ Set.Icc (-80 + a * 5 : ℝ) (-80 + a * 5 + 5) := by
      obtain ⟨a, b⟩ := abs_lt.1 (e d)
      --> a : -80 < v.ofLp d;  b : v.ofLp d < 80
      have p : 0 ≤ (v d + 80) * 0.2 := by linarith
      exact ⟨_, (Nat.floor_lt p).2 (by push_cast; linarith), by linarith [Nat.floor_le p], by linarith [Nat.lt_floor_add_one ((v d + 80) * 0.2)]⟩
    choose a a1 a2 using A
    --> a : Fin 3 → ℕ;  a1 : ∀ (d : Fin 3), a d < 32
    --> a2 : ∀ (d : Fin 3), v.ofLp d ∈ Set.Icc (-80 + ↑(a d) * 5) (-80 + ↑(a d) * 5 + 5)
    have p : 0 ≤ v 2 * 0.2 := by positivity
    have a3 := a1 0
    --> a3 : a 0 < 32
    have a4 := a1 1
    --> a4 : a 1 < 32
    have := f_cube H h hh (a 0 + 32 * a 1) (by omega) _ ((Nat.floor_lt p).2 (by push_cast; /-> ⊢ v.ofLp 2 * 0.2 < 16 -/ linarith [(abs_lt.1 (e 2)).2]))
    --> this : cube 40 h (-80 + ↑((a 0 + 32 * a 1) % 32) * 5) (-80 + ↑((a 0 + 32 * a 1) / 32) * 5) (↑⌊v.ofLp 2 * 0.2⌋₊ * 5) 5 = 0
    rw [show (a 0 + 32 * a 1) % 32 = a 0 by omega, show (a 0 + 32 * a 1) / 32 = a 1 by omega] at this
    --> this : cube 40 h (-80 + ↑(a 0) * 5) (-80 + ↑(a 1) * 5) (↑⌊v.ofLp 2 * 0.2⌋₊ * 5) 5 = 0
    exact cube_le _ _ _ _ _ _ _ this (a2 0) (a2 1) ⟨by linarith [Nat.floor_le p], by linarith [Nat.lt_floor_add_one (v 2 * 0.2)]⟩
  --> e : ¬∀ (d : Fin 3), |v.ofLp d| < 80
  obtain ⟨d, e⟩ := not_forall.1 e
  --> d : Fin 3;  e : ¬|v.ofLp d| < 80
  refine le_trans (sum_le_sum fun g a => sum_le_sum fun j b => ?_) (f_out H h hh)
  --> g : ℕ;  a : g ∈ range (cgroup h);  j : ℕ;  b : j ∈ range (ccount g)
  --> ⊢ CV h g j 4 * gf (CV h g j 3) (vec (CV h g j)) v ≤ max (CV h g j 4) 0 * rexp (-(CV h g j 3 * 3600))
  refine mul_le_mul (le_max_left _ _) (exp_anti (CV_nn ..) ?_) (gf_pos ..).le (le_max_right _ _)
  --> ⊢ 3600 ≤ ‖v - vec (CV h g j)‖ ^ 2
  have c := f_cen H h hh g (mem_range.1 a) j (mem_range.1 b) d d.2
  --> c : |CV h g j ↑d| ≤ 20
  have : |v d - CV h g j d| ≤ ‖v - vec (CV h g j)‖ := le_of_eq_of_le (by fin_cases d <;> rfl) (PiLp.norm_apply_le _ d)
  have : 60 ≤ ‖v - vec (CV h g j)‖ := by linarith [abs_sub_abs_le_abs_sub (v d) (CV h g j d)]
  nlinarith
end
section
/-! ## Matrices on pairs of orbitals -/
section
variable {ι κ V : Type} [AddCommGroup V] [Module ℝ V]
theorem gersh {s : Finset ι} {E : ι → ι → ℝ} {e : ℝ} (sy : ∀ a ∈ s, ∀ b ∈ s, E a b = E b a) (h : ∀ a ∈ s, ∑ b ∈ s, |E a b| ≤ e) (x) :
    |bf s E x x| ≤ e * ∑ a ∈ s, x a * x a := by
  have A : |bf s E x x| ≤ ∑ a ∈ s, ∑ b ∈ s, (|E a b| * (x a * x a) + |E b a| * (x b * x b)) / 2 :=
    (abs_sum_le_sum_abs _ _).trans (sum_le_sum fun a m => (abs_sum_le_sum_abs _ _).trans (sum_le_sum fun b n => by
      --> a : ι;  m : a ∈ s;  b : ι;  n : b ∈ s
      --> ⊢ |x a * E a b * x b| ≤ (|E a b| * (x a * x a) + |E b a| * (x b * x b)) / 2
      rw [sy b n a m, abs_mul, abs_mul, ← abs_mul_abs_self (x a), ← abs_mul_abs_self (x b)]
      --> ⊢ |x a| * |E a b| * |x b| ≤ (|E a b| * (|x a| * |x a|) + |E a b| * (|x b| * |x b|)) / 2
      nlinarith [mul_nonneg (abs_nonneg (E a b)) (sq_nonneg (|x a| - |x b|))]))
  simp only [← sum_div, sum_add_distrib] at A
  --> A : |bf s E x x| ≤ (∑ x_1 ∈ s, ∑ x_2 ∈ s, |E x_1 x_2| * (x x_1 * x x_1) + ∑ x_1 ∈ s, ∑ x_2 ∈ s, |E x_2 x_1| * (x x_2 * x x_2)) / 2
  rw [sum_comm (f := fun a b => |E b a| * (x b * x b)), add_self_div_two] at A
  --> A : |bf s E x x| ≤ ∑ x_1 ∈ s, ∑ x_2 ∈ s, |E x_1 x_2| * (x x_1 * x x_1)
  rw [mul_sum]; /-> ⊢ |bf s E x x| ≤ ∑ i ∈ s, e * (x i * x i) -/ exact A.trans (sum_le_sum fun a m => by rw [← sum_mul]; /-> a : ι;  m : a ∈ s  ⊢ (∑ i ∈ s, |E a i|) * (x a * x a) ≤ e * (x a * x a) -/ exact mul_le_mul_of_nonneg_right (h a m) (mul_self_nonneg _))
def pushf (s : Finset ι) (I : ι → ℕ) (x : ι → ℝ) (i : ℕ) := ∑ a ∈ s, if I a = i then x a else 0
theorem push_dot (s : Finset ι) (I : ι → ℕ) (x : ι → ℝ) (n) (y : ℕ → ℝ) :
    ∑ i ∈ range n, pushf s I x i * y i = ∑ a ∈ s, x a * if I a < n then y (I a) else 0 := by
  simp only [pushf, sum_mul]; rw [sum_comm]; /-> ⊢ ∑ y_1 ∈ s, ∑ x_1 ∈ range n, (if I y_1 = x_1 then x y_1 else 0) * y x_1 = … -/ simp
theorem bf_pull (s : Finset ι) (I : ι → ℕ) (w x : ι → ℝ) (n) (A : ℕ → ℕ → ℝ) :
    bf s (fun a b => if I a < n ∧ I b < n then w a * A (I a) (I b) * w b else 0) x x = bf (range n) A (pushf s I fun a => x a * w a) (pushf s I fun a => x a * w a) := by
  have this (y : ℕ → ℝ) : bf (range n) A y y = ∑ i ∈ range n, y i * ∑ j ∈ range n, y j * A i j := by
    simp only [mul_sum]; /-> ⊢ bf (range n) A y y = ∑ x ∈ range n, ∑ i ∈ range n, y x * (y i * A x i) -/ exact sum2_congr fun _ _ _ _ => by ring
  simp only [this, push_dot]; refine sum_congr rfl fun a _ => ?_
  --> a : ι;  x✝ : a ∈ s
  --> ⊢ ∑ b ∈ s, x a * … a b * x b = x a * w a * if I a < n then ∑ a_1 ∈ s, x a_1 * w a_1 * if I a_1 < n then A (I a) (I a_1) else 0 else 0
  by_cases h : I a < n <;> simp [h, mul_sum]
  --> h : I a < n
  --> ⊢ (∑ x_1 ∈ s, if I x_1 < n then x a * (w a * A (I a) (I x_1) * w x_1) * x x_1 else 0) = ∑ x_1 ∈ s, if I x_1 < n then x a * w a * (x x_1 * w x_1 * A (I a) (I x_1)) else 0
  exact sum_congr rfl fun _ _ => by split_ifs <;> ring
theorem bf_sum (s : Finset ι) (t : Finset κ) (A : κ → ι → ι → ℝ) (x y) : bf s (fun a b => ∑ k ∈ t, A k a b) x y = ∑ k ∈ t, bf s (A k) x y := by
  simp only [bf, mul_sum, sum_mul, sum_comm (s := t)]
theorem bf_id [DecidableEq ι] (s : Finset ι) (c x : ι → ℝ) : bf s (fun a b => if a = b then c a else 0) x x = ∑ a ∈ s, c a * (x a * x a) := by
  simp +contextual [bf, mul_comm, mul_left_comm]
theorem PSD.pair {s : Finset ι} {A G : ι → ι → ℝ} (h : PSD s A) (k : PSD s G) (sy : ∀ a b, G a b = G b a) : 0 ≤ ∑ a ∈ s, ∑ b ∈ s, A a b * G a b := …  -- left out, as it's proved elsewhere
theorem PSD.gram {s : Finset ι} {A : ι → ι → ℝ} (h : PSD s A) (B : BF V) (sy : ∀ a b, B a b = B b a) (nn : ∀ a, 0 ≤ B a a) (v : ι → V) :
    0 ≤ ∑ a ∈ s, ∑ b ∈ s, A a b * B (v a) (v b) := h.pair (fun x => (nn _).trans_eq (lc2 B s s x x v v)) fun _ _ => sy _ _
end
def PM : Finset (ℕ × ℕ) := range M ×ˢ range M
theorem mem_PM {a} : a ∈ PM ↔ a.1 < M ∧ a.2 < M := by simp [PM]
theorem sum_PM {V : Type} [AddCommMonoid V] (f : ℕ × ℕ → V) : ∑ a ∈ PM, f a = ∑ p ∈ range M, ∑ q ∈ range M, f (p, q) := sum_product _ _ _
def unc (A : ℕ → ℕ → ℕ → ℕ → ℝ) (a b : ℕ × ℕ) := A a.1 a.2 b.1 b.2
theorem DU_eq (H : Facts) (k) {p q} (hp : p < M) (hq : q < M) (r s) : DU k p q r s = DR k p q r s + DR k q p s r := by
  have := (f_tri H p hp q hq).2
  --> this : if q ≤ p then pa (tri p q) = p ∧ pb (tri p q) = q else pa (tri p q) = q ∧ pb (tri p q) = p
  unfold DU DT; split_ifs at this ⊢ <;> rw [this.1, this.2]; /-> h✝ : ¬q ≤ p;  this : pa (tri p q) = q ∧ pb (tri p q) = p  ⊢ DR k q p s r + DR k p q r s = DR k p q r s + DR k q p s r -/ exact add_comm _ _
theorem DS_psd (H : Facts) {k} (hk : k < 2) : PSD PM (unc (DS k)) := fun x => by
  --> ⊢ 0 ≤ bf PM (unc (DS k)) x x
  have g := (abs_le.1 (gersh (s := PM) (E := unc (DE k)) (e := ed) (fun a _ b _ => by
    --> a : ℕ × ℕ;  x✝¹ : a ∈ PM;  b : ℕ × ℕ;  x✝ : b ∈ PM  ⊢ unc (DE k) a b = unc (DE k) b a
    unfold unc DE; refine congrArg₂ _ (congrArg₂ _ (sr fun c _ => if_congr and_comm ?_ rfl) (add_comm _ _)) (if_congr (by omega) rfl rfl)
    --> c : ℕ;  x✝ : c < 4
    --> ⊢ ph 0 c a.1 a.2 * DB k c (max (bi c a.1 a.2) (bi c b.1 b.2)) (min (bi c a.1 a.2) (bi c b.1 b.2)) * ph 0 c b.1 b.2 = ph 0 c b.1 b.2 * DB k c (max (bi c b.1 b.2) (bi c a.1 a.2)) (min (bi c b.1 b.2) (bi c a.1 a.2)) * ph 0 c a.1 a.2
    rw [max_comm, min_comm]; /-> ⊢ ph 0 c a.1 a.2 * … * ph 0 c b.1 b.2 = ph 0 c b.1 b.2 * DB k c (max (bi c b.1 b.2) (bi c a.1 a.2)) (min (bi c b.1 b.2) (bi c a.1 a.2)) * ph 0 c a.1 a.2 -/ ring)
    (fun a h => by rw [sum_PM]; exact f_DE H k hk _ (mem_PM.1 h).1 _ (mem_PM.1 h).2) x)).2
  --> g : bf PM (unc (DE k)) x x ≤ ed * ∑ a ∈ PM, x a * x a
  unfold unc DE at g; simp only [← Prod.ext_iff] at g
  --> g : bf PM (fun a b => (∑ b_1 ∈ range 4, if bi b_1 a.1 a.2 < nb b_1 ∧ bi b_1 b.1 b.2 < nb b_1 then ph 0 b_1 a.1 a.2 * DB k b_1 (max (bi b_1 a.1 a.2) (bi b_1 b.1 b.2)) (min (bi b_1 a.1 a.2) (bi b_1 b.1 b.2)) * ph 0 b_1 b.1 b.2 else 0) - DS k a.1 a.2 b.1 b.2 + if a = b then ed else 0) x x ≤ ed * ∑ a ∈ PM, x a * x a
  rw [bf_add, bf_sub, bf_sum, bf_id _ fun _ => ed, ← mul_sum, add_le_iff_nonpos_left, sub_nonpos] at g
  --> g : ∑ k_1 ∈ range 4, bf PM (fun a b => if bi k_1 a.1 a.2 < nb k_1 ∧ bi k_1 b.1 b.2 < nb k_1 then ph 0 k_1 a.1 a.2 * DB k k_1 (max (bi k_1 a.1 a.2) (bi k_1 b.1 b.2)) (min (bi k_1 a.1 a.2) (bi k_1 b.1 b.2)) * ph 0 k_1 b.1 b.2 else 0) x x ≤ bf PM (fun a b => DS k a.1 a.2 b.1 b.2) x x
  exact le_trans (sum_nonneg fun b h => (f_DB H k hk b (mem_range.1 h) _).trans_eq (bf_pull PM (fun a => bi b a.1 a.2) _ _ _ _).symm) g
theorem YY_comm (a b) : unc YY a b = unc YY b a := by
  unfold unc YY; /-> ⊢ (∑ b_1 ∈ range 4, if bi b_1 a.1 a.2 < nb b_1 ∧ bi b_1 b.1 b.2 < nb b_1 then ph 1 b_1 a.1 a.2 * YH b_1 (max (bi b_1 a.1 a.2) (bi b_1 b.1 b.2)) (min (bi b_1 a.1 a.2) (bi b_1 b.1 b.2)) * ph 1 b_1 b.1 b.2 else 0) = ∑ b_1 ∈ range 4, if bi b_1 b.1 b.2 < nb b_1 ∧ bi b_1 a.1 a.2 < nb b_1 then ph 1 b_1 b.1 b.2 * YH b_1 (max (bi b_1 b.1 b.2) (bi b_1 a.1 a.2)) (min (bi b_1 b.1 b.2) (bi b_1 a.1 a.2)) * ph 1 b_1 a.1 a.2 else 0 -/ exact sr fun c _ => if_congr and_comm (by rw [max_comm, min_comm]; ring) rfl
theorem bazley (H : Facts) (sy : ∀ a ∈ PM, ∀ b ∈ PM, unc UU a b = unc UU b a) (c : ℕ × ℕ → ℝ) :
    ∃ t : ℕ × ℕ → ℝ, bf PM (unc YY) c c ≤ 2 * ∑ a ∈ PM, t a * c a - bf PM (unc UU) t t - er * ∑ a ∈ PM, t a * t a := by
  let Y (b i j) : ℝ := ((YN b i j : ℝ) - oy) * sc 6
  let U (b i j) : ℝ := ((UN b i j : ℝ) - ou) * su
  let x (b) := pushf PM (fun a => bi b a.1 a.2) fun a => c a * ph 1 b a.1 a.2
  let y (b l) := ∑ i ∈ range (nb b), x b i * Y b i l
  let t (a : ℕ × ℕ) := ∑ b ∈ range 4, ph 1 b a.1 a.2 * if bi b a.1 a.2 < nb b then y b (bi b a.1 a.2) else 0
  have us (b i j) : UN b i j = UN b j i := by rw [UN, UN, max_comm, min_comm]
  have g := (abs_le.1 (gersh (s := PM) (E := unc UE) (e := eu) (fun a m b n => by
    --> a : ℕ × ℕ;  m : a ∈ PM;  b : ℕ × ℕ;  n : b ∈ PM  ⊢ unc UE a b = unc UE b a
    unfold unc UE; exact congrArg₂ _ (congrArg₂ _ (sr fun c _ => if_congr and_comm (by rw [us]; ring) rfl) (sy a m b n)) (if_congr (by omega) rfl rfl))
    (fun a h => by rw [sum_PM]; exact (f_UE H).2 _ (mem_PM.1 h).1 _ (mem_PM.1 h).2) t)).1
  --> g : -(eu * ∑ a ∈ PM, t a * t a) ≤ bf PM (unc UE) t t
  unfold unc UE at g; simp only [← Prod.ext_iff] at g
  --> g : -(eu * ∑ a ∈ PM, t a * t a) ≤ bf PM (fun a b => (∑ b_1 ∈ range 4, if bi b_1 a.1 a.2 < nb b_1 ∧ bi b_1 b.1 b.2 < nb b_1 then ph 0 b_1 a.1 a.2 * ((↑(UN b_1 (bi b_1 a.1 a.2) (bi b_1 b.1 b.2)) - ↑ou) * su) * ph 0 b_1 b.1 b.2 else 0) - UU a.1 a.2 b.1 b.2 - if a = b then eu + er else 0) t t
  have pt (b) (hb : b < 4) (i) (hi : i < nb b) : pushf PM (fun a => bi b a.1 a.2) (fun a => t a * ph 0 b a.1 a.2) i = y b i := by
    have : y b i = ∑ d ∈ range 4, (∑ a ∈ PM, if bi b a.1 a.2 = i ∧ bi d a.1 a.2 < nb d then ph 0 b a.1 a.2 * ph 1 d a.1 a.2 else 0) * y d i := by
      rw [sr fun d hd => by rw [sum_PM, f_ph H b hb d hd i hi]]; /-> ⊢ y b i = ∑ a ∈ range 4, dl b a 1 * y a i -/ simp [dl, hb]
    simp only [this, sum_mul]; rw [sum_comm]; refine sum_congr rfl fun a m => ?_
    --> a : ℕ × ℕ;  m : a ∈ PM
    --> ⊢ (if (fun a => bi b a.1 a.2) a = i then (fun a => t a * ph 0 b a.1 a.2) a else 0) = ∑ x ∈ range 4, (if bi b a.1 a.2 = i ∧ bi x a.1 a.2 < nb x then ph 0 b a.1 a.2 * ph 1 x a.1 a.2 else 0) * y x i
    by_cases e : bi b a.1 a.2 = i
    swap; /-> e : ¬bi b a.1 a.2 = i -/ · simp [e]
    --> e : bi b a.1 a.2 = i
    simp only [e, if_true, true_and, t, sum_mul]; refine sr fun d hd => ?_
    --> d : ℕ;  hd : d < 4
    --> ⊢ (ph 1 d a.1 a.2 * if bi d a.1 a.2 < nb d then y d (bi d a.1 a.2) else 0) * ph 0 b a.1 a.2 = (if bi d a.1 a.2 < nb d then ph 0 b a.1 a.2 * ph 1 d a.1 a.2 else 0) * y d i
    have := f_bi H _ (mem_PM.1 m).1 _ (mem_PM.1 m).2 b hb d hd
    --> this : bi b a.1 a.2 = bi d a.1 a.2 ∨ nb b ≤ bi b a.1 a.2 ∨ nb d ≤ bi d a.1 a.2
    split_ifs
    --> h✝ : bi d a.1 a.2 < nb d
    --> ⊢ ph 1 d a.1 a.2 * y d (bi d a.1 a.2) * ph 0 b a.1 a.2 = ph 0 b a.1 a.2 * ph 1 d a.1 a.2 * y d i
    · rw [show bi d a.1 a.2 = i by omega]; /-> ⊢ ph 1 d a.1 a.2 * y d i * ph 0 b a.1 a.2 = ph 0 b a.1 a.2 * ph 1 d a.1 a.2 * y d i -/ ring
    --> h✝ : ¬bi d a.1 a.2 < nb d  ⊢ ph 1 d a.1 a.2 * 0 * ph 0 b a.1 a.2 = 0 * y d i
    · simp
  rw [bf_sub, bf_sub, bf_sum, bf_id _ fun _ => eu + er, ← mul_sum, sr (g := fun b => bf (range (nb b)) (U b) (y b) (y b)) fun b hb =>
    (bf_pull PM (fun a => bi b a.1 a.2) _ _ _ (U b)).trans (sr fun i hi => sr fun j hj => by rw [pt b hb i hi, pt b hb j hj])] at g
  --> g : -(eu * ∑ a ∈ PM, t a * t a) ≤ ∑ a ∈ range 4, bf (range (nb a)) (U a) (y a) (y a) - bf PM (fun a b => UU a.1 a.2 b.1 b.2) t t - (eu + er) * ∑ i ∈ PM, t i * t i
  have e1 : ∑ a ∈ PM, t a * c a = ∑ b ∈ range 4, ∑ i ∈ range (nb b), x b i * y b i := by
    simp only [x, push_dot, t, sum_mul]; rw [sum_comm]; /-> ⊢ ∑ y_1 ∈ range 4, ∑ x ∈ PM, (ph 1 y_1 x.1 x.2 * if bi y_1 x.1 x.2 < nb y_1 then y y_1 (bi y_1 x.1 x.2) else 0) * c x = ∑ x ∈ range 4, ∑ a ∈ PM, c a * ph 1 x a.1 a.2 * if bi x a.1 a.2 < nb x then y x (bi x a.1 a.2) else 0 -/ exact sum2_congr fun _ _ _ _ => by ring
  have fl (T : ℕ → ℕ → ℕ → ℕ) {b i l} (hb : b < 4) (hi : i ∈ range (nb b)) (hl : l < nb b) :
      (fun x => if x / 2560 % 2560 < nb (x / 6553600) ∧ x % 2560 < nb (x / 6553600) then T (x / 6553600) (x / 2560 % 2560) (x % 2560) else 0) (b * 6553600 + i * 2560 + l) = T b i l := by
    have := f_nb H b hb; rw [mem_range] at hi
    --> hi : i < nb b;  this : nb b ≤ 2560
    simp only [show (b * 6553600 + i * 2560 + l) / 6553600 = b by omega, show (b * 6553600 + i * 2560 + l) / 2560 % 2560 = i by omega, show (b * 6553600 + i * 2560 + l) % 2560 = l by omega]
    --> ⊢ (if i < nb b ∧ l < nb b then T b i l else 0) = T b i l
    exact if_pos ⟨hi, hl⟩
  have yu (b i j) (hb : b < 4) (hi : i ∈ range (nb b)) (hj : j ∈ range (nb b)) : yuy b i j * sc 6 * sc 6 * su = bf (range (nb b)) (U b) (Y b j) (Y b i) := by
    have a (l) (hl : l ∈ range (nb b)) : ∑ n ∈ range (nb b), U b l n * Y b i n = (YU b i l - oy * US b l - ou * YS b i) * sc 6 * su := by
      rw [YU, if_pos ⟨mem_range.1 hi, mem_range.1 hl⟩]; simp only [dot1, US, YS, Nat.cast_sum, Nat.cast_mul, mul_sum, sum_mul, ← sum_sub_distrib]
      --> ⊢ … = ∑ i_1 ∈ range (nb b), (↑(YNF (b * 6553600 + i * 2560 + i_1)) * ↑(UNF (b * 6553600 + l * 2560 + i_1)) - ↑oy * ↑(UN b l i_1) - ↑ou * (↑(YN b i i_1) - ↑oy)) * sc 6 * su
      exact sr fun n hn => by rw [show YNF (b * 6553600 + i * 2560 + n) = _ from fl YN hb hi hn, show UNF (b * 6553600 + l * 2560 + n) = _ from fl UN hb hl hn]; simp only [U, Y]; /-> n : ℕ;  hn : n < nb b  ⊢ (↑(UN b l n) - ↑ou) * su * ((↑(YN b i n) - ↑oy) * sc 6) = (↑(YN b i n) * ↑(UN b l n) - ↑oy * ↑(UN b l n) - ↑ou * (↑(YN b i n) - ↑oy)) * sc 6 * su -/ ring
    simp +contextual only [bf, mul_assoc (Y _ _ _), ← mul_sum, a, yuy]; generalize YS b i = w
    --> w : ℝ
    --> ⊢ (↑(dothi (b * 6553600 + i * 2560) (b * 6553600 + j * 2560) (nb b)) * 4294967296 + ↑(dotlo (b * 6553600 + i * 2560) (b * 6553600 + j * 2560) (nb b)) - ↑oy * (YUS b i + USY b j) - ↑ou * w * YS b j) * sc 6 * sc 6 * su = ∑ x ∈ range (nb b), Y b j x * ((↑(YU b i x) - ↑oy * US b x - ↑ou * w) * sc 6 * su)
    simp only [dothi, dotlo, YUS, USY, YS, Nat.cast_sum, Nat.cast_mul, mul_sum, sum_mul, ← sum_sub_distrib, ← sum_add_distrib]
    --> ⊢ ∑ i_1 ∈ range (nb b), (↑(YUF (b * 6553600 + i * 2560 + i_1) / 4294967296) * ↑(YNF (b * 6553600 + j * 2560 + i_1)) * 4294967296 + ↑(YUF (b * 6553600 + i * 2560 + i_1) % 4294967296) * ↑(YNF (b * 6553600 + j * 2560 + i_1)) - ↑oy * (↑(YU b i i_1) + US b i_1 * (↑(YN b j i_1) - ↑oy)) - ↑ou * w * (↑(YN b j i_1) - ↑oy)) * sc 6 * sc 6 * su = …
    refine sr fun l hl => ?_
    --> l : ℕ;  hl : l < nb b
    --> ⊢ (↑(YUF (b * 6553600 + i * 2560 + l) / 4294967296) * ↑(YNF (b * 6553600 + j * 2560 + l)) * 4294967296 + ↑(YUF (b * 6553600 + i * 2560 + l) % 4294967296) * ↑(YNF (b * 6553600 + j * 2560 + l)) - ↑oy * (↑(YU b i l) + US b l * (↑(YN b j l) - ↑oy)) - ↑ou * w * (↑(YN b j l) - ↑oy)) * sc 6 * sc 6 * su = Y b j l * ((↑(YU b i l) - ↑oy * US b l - ↑ou * w) * sc 6 * su)
    rw [show YNF (b * 6553600 + j * 2560 + l) = _ from fl YN hb hj hl, show YUF (b * 6553600 + i * 2560 + l) = _ from fl YU hb hi hl]
    --> ⊢ (↑(YU b i l / 4294967296) * ↑(YN b j l) * 4294967296 + ↑(YU b i l % 4294967296) * ↑(YN b j l) - … - ↑ou * w * (↑(YN b j l) - ↑oy)) * sc 6 * sc 6 * su = …
    rw [show (YU b i l : ℝ) = 4294967296 * (YU b i l / 4294967296 : ℕ) + (YU b i l % 4294967296 : ℕ) by exact_mod_cast (Nat.div_add_mod _ _).symm]
    --> ⊢ (… - ↑oy * (4294967296 * ↑(YU b i l / 4294967296) + ↑(YU b i l % 4294967296) + US b l * (↑(YN b j l) - ↑oy)) - ↑ou * w * (↑(YN b j l) - ↑oy)) * sc 6 * sc 6 * su = Y b j l * ((4294967296 * ↑(YU b i l / 4294967296) + ↑(YU b i l % 4294967296) - ↑oy * US b l - ↑ou * w) * sc 6 * su)
    simp only [Y]; /-> ⊢ … = (↑(YN b j l) - ↑oy) * sc 6 * … -/ ring
  have e2 : bf PM (unc YY) c c = ∑ b ∈ range 4, (2 * ∑ i ∈ range (nb b), x b i * y b i - bf (range (nb b)) (U b) (y b) (y b)) := by
    refine (bf_sum _ _ _ _ _).trans (sr fun b hb => (bf_pull PM (fun a => bi b a.1 a.2) _ _ _ fun i j => YH b (max i j) (min i j)).trans ?_)
    --> b : ℕ;  hb : b < 4
    --> ⊢ bf (range (nb b)) (fun i j => YH b (max i j) (min i j)) (pushf PM (fun a => bi b a.1 a.2) fun a => c a * ph 1 b a.1 a.2) (pushf PM (fun a => bi b a.1 a.2) fun a => c a * ph 1 b a.1 a.2) = … - bf (range (nb b)) (U b) (y b) (y b)
    show bf _ _ (x b) (x b) = _
    --> ⊢ bf (range (nb b)) … (x b) (x b) = …
    rw [bf_congr (B := fun i j => Y b i j + Y b j i - bf (range (nb b)) (U b) (Y b j) (Y b i)), bf_sub, bf_add, bf_flip _ (Y b), ← two_mul]
    --> ⊢ 2 * bf (range (nb b)) (Y b) (x b) (x b) - bf (range (nb b)) (fun i j => bf (range (nb b)) (U b) (Y b j) (Y b i)) (x b) (x b) = …
    · congr 1
      --> ⊢ 2 * bf (range (nb b)) (Y b) (x b) (x b) = 2 * ∑ i ∈ range (nb b), x b i * y b i
      · rw [bf, sum_comm]; congr 1; simp only [y, mul_sum]; /-> ⊢ ∑ y ∈ range (nb b), ∑ x_1 ∈ range (nb b), x b x_1 * Y b x_1 y * x b y = ∑ x_1 ∈ range (nb b), ∑ i ∈ range (nb b), x b x_1 * (x b i * Y b i x_1) -/ exact sum2_congr fun _ _ _ _ => by ring
      --> ⊢ … = bf (range (nb b)) (U b) (y b) (y b)
      · simp only [bf, y, mul_sum, sum_mul, ← sum_product']
        --> ⊢ ∑ x_1 ∈ range (nb b) ×ˢ range (nb b) ×ˢ range (nb b) ×ˢ range (nb b), x b x_1.1 * (Y b x_1.2.1 x_1.2.2.1 * U b x_1.2.2.1 x_1.2.2.2 * Y b x_1.1 x_1.2.2.2) * x b x_1.2.1 = ∑ x_1 ∈ range (nb b) ×ˢ range (nb b) ×ˢ range (nb b) ×ˢ range (nb b), x b x_1.2.2.2 * Y b x_1.2.2.2 x_1.1 * U b x_1.1 x_1.2.1 * (x b x_1.2.2.1 * Y b x_1.2.2.1 x_1.2.1)
        exact sum_nbij' (fun (a, b, c, d) => (c, d, a, b)) (fun (a, b, c, d) => (c, d, a, b)) (by simp +contextual) (by simp +contextual) (fun _ _ => rfl) (fun _ _ => rfl) fun _ _ => by ring
    --> ⊢ ∀ a ∈ range (nb b), ∀ b_1 ∈ range (nb b), YH b (max a b_1) (min a b_1) = Y b a b_1 + Y b b_1 a - bf (range (nb b)) (U b) (Y b b_1) (Y b a)
    · intro i hi j hj
      --> i : ℕ;  hi : i ∈ range (nb b);  j : ℕ;  hj : j ∈ range (nb b)
      --> ⊢ YH b (max i j) (min i j) = Y b i j + Y b j i - bf (range (nb b)) (U b) (Y b j) (Y b i)
      obtain e | e := le_total j i
      --> e : j ≤ i
      · rw [max_eq_left e, min_eq_right e, YH, if_pos ⟨e, mem_range.1 hi⟩, Numerics.sy, yu _ _ _ hb hi hj, add_mul]
      --> e : i ≤ j
      · rw [max_eq_right e, min_eq_left e, YH, if_pos ⟨e, mem_range.1 hj⟩, Numerics.sy, yu _ _ _ hb hj hi, add_mul, add_comm, bf_comm fun i _ j _ => by simp only [U, us b i]]
  refine ⟨t, ?_⟩
  --> ⊢ bf PM (unc YY) c c ≤ 2 * ∑ a ∈ PM, t a * c a - bf PM (unc UU) t t - er * ∑ a ∈ PM, t a * t a
  rw [e1, e2, sum_sub_distrib, ← mul_sum]; unfold unc; /-> ⊢ 2 * ∑ i ∈ range 4, ∑ i_1 ∈ range (nb i), x i i_1 * y i i_1 - ∑ x ∈ range 4, bf (range (nb x)) (U x) (y x) (y x) ≤ 2 * ∑ b ∈ range 4, ∑ i ∈ range (nb b), x b i * y b i - bf PM (fun a b => UU a.1 a.2 b.1 b.2) t t - er * ∑ a ∈ PM, t a * t a -/ linarith
end
section
/-! ## The one-electron inequality -/
theorem gw_int {a} (h : 0 ≤ a) (z) (f g : Sw) : Integrable fun x => gf a z x * (f x * g x) :=
  (sw_int f g).bdd_mul (c := 1) (Continuous.aestronglyMeasurable (by unfold gf; /-> ⊢ Continuous fun x => rexp (-(a * ‖x - z‖ ^ 2)) -/ fun_prop))
    (.of_forall fun x => by rw [norm_of_nonneg (gf_pos ..).le]; /-> ⊢ gf a z x ≤ 1 -/ exact gf_le h ..)
def Pf (t : ℕ) : BF Sw := ∑ n ∈ range (ng t), ∑ j ∈ range (nt t n), tc t n j • (wform _ (gw_int (te_nn t n j) (vec (tp t n j))) ∘ₗ shf (ts t n))
def Bf (t : ℕ) : BF Sw := Pf t + tkin t • tk
theorem Bf_eq (t f g) : Bf t f g = Pf t f g + tkin t * tk f g := rfl
theorem Pf_hi (t) (f g : Sw) : HI volume (fun x => ∑ n ∈ range (ng t), ∑ j ∈ range (nt t n),
    tc t n j * (gf (te t n j) (vec (tp t n j)) x * (shf (ts t n) f x * g x))) (Pf t f g) :=
  (HI.sum _ fun n _ => HI.sum _ fun j _ => (wform_hi _ (gw_int (te_nn t n j) (vec (tp t n j))) _ _).mul _).cg (fun _ => rfl) (by simp [Pf])
def vt (t : ℕ) (x : Space) := ∑ n ∈ range (ng t), ∑ j ∈ range (nt t n), tc t n j * gf (te t n j) (vec (tp t n j)) x
theorem Pf_hi' (t) (h : t ≠ 3) (f g : Sw) : HI volume (fun x => vt t x * (f x * g x)) (Pf t f g) :=
  (Pf_hi t f g).cg (fun x => by simp [vt, ts, h, shf_apply, sum_mul, mul_assoc]) rfl
theorem Bf0 (f g) : Bf 0 f g = ip f g := by
  rw [Bf_eq, (Pf_hi' 0 (by omega) f g).eq (ip_hi f g) fun x => by simp [vt, ng, nt, tc, te]]; /-> ⊢ (ip f) g + tkin 0 * (tk f) g = (ip f) g -/ simp [tkin]
theorem Bf3 (f g) : Bf 3 f g = 1 / 2 * (ip (shf (-1.5) f) g + ip (shf (-1.5) g) f) := by
  rw [← ip_shf 1.5 f g, Bf_eq, (Pf_hi 3 f g).eq (((ip_hi (shf (-1.5) f) g).add (ip_hi (shf 1.5 f) g)).mul (1 / 2)) fun x => by
    --> x : Space
    --> ⊢ ∑ n ∈ range (ng 3), ∑ j ∈ range (nt 3 n), tc 3 n j * (gf (te 3 n j) (vec (tp 3 n j)) x * (((shf (ts 3 n)) f) x * g x)) = 1 / 2 * (((shf (-1.5)) f) x * g x + ((shf 1.5) f) x * g x)
    simp [ts, ng, nt, tc, te, sum_range_succ]; /-> ⊢ 2⁻¹ * (((shf 1.5) f) x * g x) + 2⁻¹ * (((shf (-1.5)) f) x * g x) = 2⁻¹ * … -/ ring]
  --> ⊢ 1 / 2 * ((ip ((shf (-1.5)) f)) g + (ip ((shf 1.5) f)) g) + tkin 3 * (tk f) g = 1 / 2 * ((ip ((shf (-1.5)) f)) g + (ip ((shf 1.5) f)) g)
  simp [tkin]
theorem Bf_comm (t f g) : Bf t f g = Bf t g f := by
  obtain rfl | h := eq_or_ne t 3
  --> ⊢ ((Bf 3) f) g = ((Bf 3) g) f
  · rw [Bf3, Bf3, add_comm]
  --> h : t ≠ 3
  · rw [Bf_eq, Bf_eq, tk_comm, (Pf_hi' t h f g).eq (Pf_hi' t h g f) fun x => by ring]
theorem vt1 (x) : vt 1 x = -∑ n ∈ range 3, ZN n * ker (nk n) (‖x - vec (RN n)‖ ^ 2) := by
  rw [← sum_neg_distrib]; refine sum_congr rfl fun n _ => ?_
  --> n : ℕ;  x✝ : n ∈ range 3
  --> ⊢ ∑ j ∈ range (nt 1 n), tc 1 n j * gf (te 1 n j) (vec (tp 1 n j)) x = -(ZN n * ker (nk n) (‖x - vec (RN n)‖ ^ 2))
  have this (j) : tp 1 n j = RN n := rfl
  simp [nt, sum_range_succ', tc, te, this, ker, gf, mul_add, mul_sum, mul_assoc]
def h0 : BF Sw := tk - ∑ n ∈ range 3, ZN n • cform (vec (RN n))
theorem h0_eq (f g) : h0 f g = tk f g - ∑ n ∈ range 3, ZN n * cform (vec (RN n)) f g := by simp [h0]
theorem h0_comm (f g) : h0 f g = h0 g f := by simp only [h0_eq, tk_comm f, cform, wform_comm _ _ f]
theorem ZN_nn (n) : 0 ≤ ZN n := by unfold ZN; positivity
theorem Bf1_le (H : Facts) (f) : Bf 1 f f ≤ h0 f f := by
  have K (n) : Integrable fun x => ker (nk n) (‖x - vec (RN n)‖ ^ 2) * (f x * f x) :=
    ((((ip_hi f f).mul (k0 (nk n))).add (HI.sum (range (kn (nk n))) fun j _ => (hi (gw_int (kg_nn (nk n) j) (vec (RN n)) f f)).mul (kb (nk n) j))).cg
      (fun x => by simp only [ker, gf, add_mul, sum_mul, mul_assoc]) rfl).1
  have A (n) := mul_le_mul_of_nonneg_left (hardy_use f (vec (RN n)) (abs_nonneg (hardy (nk n))) ((cform_hi (vec (RN n)) f f).sub (hi (K n))) fun x h => by
    --> n : ℕ;  x : Space;  h : x ≠ vec (RN n)
    --> ⊢ 1 / ‖x - vec (RN n)‖ * (f x * f x) - ker (nk n) (‖x - vec (RN n)‖ ^ 2) * (f x * f x) ≤ |hardy (nk n)| * (f x * f x / ‖x - vec (RN n)‖ ^ 2)
    rw [← sub_mul]
    --> ⊢ (1 / ‖x - vec (RN n)‖ - ker (nk n) (‖x - vec (RN n)‖ ^ 2)) * (f x * f x) ≤ …
    exact (mul_le_mul_of_nonneg_right (ker_v H n (norm_sub_pos_iff.2 h)) (mul_self_nonneg _)).trans_eq (by ring)) (ZN_nn n)
  --> A : ∀ (n : ℕ), ZN n * (((cform (vec (RN n))) f) f - ∫ (x : Space), ker (nk n) (‖x - vec (RN n)‖ ^ 2) * (f x * f x)) ≤ ZN n * (|hardy (nk n)| * (8 * (tk f) f))
  rw [Bf_eq, h0_eq, (Pf_hi' 1 (by omega) f f).eq ((HI.sum (range 3) fun n _ => (hi (K n)).mul (ZN n)).mul (-1)) fun x => by simp [vt1, sum_mul, mul_assoc]]
  --> ⊢ (-1 * ∑ i ∈ range 3, ZN i * ∫ (x : Space), ker (nk i) (‖x - vec (RN i)‖ ^ 2) * (f x * f x)) + tkin 1 * (tk f) f ≤ (tk f) f - ∑ n ∈ range 3, ZN n * ((cform (vec (RN n))) f) f
  simp only [tkin, if_true, sum_range_succ, sum_range_zero]; linarith [A 0, A 1, A 2]
def Ff : BF Sw := ∑ n ∈ range NF, fw n • (LinearMap.mul ℝ ℝ).compl₁₂ (ip (GG (NU + n))) (ip (GG (NU + n)))
theorem Ff_eq (f g) : Ff f g = ∑ n ∈ range NF, fw n * (ip (GG (NU + n)) f * ip (GG (NU + n)) g) := by simp [Ff]
def BB (k : ℕ) : BF Sw := ∑ t ∈ range 4, bt k t • Bf t + Ff
theorem BB_eq (k f g) : BB k f g = -mu k * ip f g + Bf 1 f g + Pf 2 f g + lam k * Bf 3 f g + Ff f g := by
  simp [BB, sum_range_succ, bt, Bf0, Bf_eq 2, tkin]
theorem BB_comm (k f g) : BB k f g = BB k g f := by simp [BB, Ff_eq, Bf_comm _ f, mul_comm]
theorem coercive (H : Facts) {k} (hk : k < 2) (f) : kap k * tk f f ≤ BB k f f := by
  obtain ⟨t0, _, t1⟩ := f_kap H k hk
  --> t0 : 0 ≤ tau k;  left✝ : 0 < kap k;  t1 : mu k + u0 ≤ tau k * 50 - |lam k|
  have A := multiplier (m := mu k + u0) (l := lam k) (s := -1.5) t0 (fun p => by
    --> p : ℝ  ⊢ mu k + u0 ≤ tau k * p ^ 2 / 2 + lam k * cos (-1.5 * p)
    rw [← sq_abs, ← cos_abs, abs_mul, show |(-1.5 : ℝ)| = 1.5 by norm_num]
    --> ⊢ mu k + u0 ≤ tau k * |p| ^ 2 / 2 + lam k * cos (1.5 * |p|)
    have p0 := abs_nonneg p; generalize |p| = p at *
    --> p0 : 0 ≤ p  ⊢ mu k + u0 ≤ tau k * p ^ 2 / 2 + lam k * cos (1.5 * p)
    obtain e | e := le_or_gt 10 p
    --> e : 10 ≤ p
    · have a : tau k * 10 ^ 2 ≤ tau k * p ^ 2 := by gcongr
      have b := mul_le_mul_of_nonneg_left (abs_cos_le_one (1.5 * p)) (abs_nonneg (lam k))
      --> b : |lam k| * |cos (1.5 * p)| ≤ |lam k| * 1
      rw [← abs_mul] at b; /-> b : |lam k * cos (1.5 * p)| ≤ |lam k| * 1 -/ linarith [(abs_le.1 b).1]
    --> e : p < 10
    have p1 : 0 ≤ p * 1000 := by positivity
    have a := f_cos H k hk ⌊p * 1000⌋₊ ((Nat.floor_lt p1).2 (by push_cast; /-> ⊢ p * 1000 < 10000 -/ linarith))
    --> a : mu k + u0 ≤ tau k * (↑⌊p * 1000⌋₊ / 1000) ^ 2 / 2 + lam k * cos (1.5 * (↑⌊p * 1000⌋₊ / 1000)) - |lam k| * 15e-4
    have b := Nat.floor_le p1
    --> b : ↑⌊p * 1000⌋₊ ≤ p * 1000
    have c := Nat.lt_floor_add_one (p * 1000)
    --> c : p * 1000 < ↑⌊p * 1000⌋₊ + 1
    have d : tau k * (⌊p * 1000⌋₊ / 1000) ^ 2 ≤ tau k * p ^ 2 := by gcongr; /-> ⊢ ↑⌊p * 1000⌋₊ / 1000 ≤ p -/ linarith
    have g := mul_le_mul_of_nonneg_left ((abs_cos_sub_cos_le (1.5 * p) (1.5 * (⌊p * 1000⌋₊ / 1000))).trans (show _ ≤ 0.0015 from abs_le.2 ⟨by linarith, by linarith⟩)) (abs_nonneg (lam k))
    --> g : |lam k| * |cos (1.5 * p) - cos (1.5 * (↑⌊p * 1000⌋₊ / 1000))| ≤ |lam k| * 15e-4
    rw [← abs_mul] at g; linarith [(abs_le.1 g).1]) f
  --> A : (mu k + u0) * (ip f) f ≤ tau k * (tk f) f + lam k * (ip ((shf (-1.5)) f)) f
  have W (n) (f : Sw) := hi (gw_int (ga_pos (NU + n)).le (vec (gc (NU + n))) f f)
  --> W : ∀ (n : ℕ) (f : Sw), HI volume (fun x => gf (ga (NU + n)) (vec (gc (NU + n))) x * (f x * f x)) (∫ (x : Space), gf (ga (NU + n)) (vec (gc (NU + n))) x * (f x * f x))
  have S (h x) : cfun h x = ∑ g ∈ range (cgroup h), ∑ j ∈ range (ccount g), if g = 0 then (if h = 0 then -fc j else fc j / ga (NU + j)) * gf (ga (NU + j)) (vec (gc (NU + j))) x
      else -(tc (1 + (g - 1) / 3) ((g - 1) % 3) j * gf (te (1 + (g - 1) / 3) ((g - 1) % 3) j) (vec (tp (1 + (g - 1) / 3) ((g - 1) % 3) j)) x) :=
    sum_congr rfl fun g _ => sr fun j hj => by simp only [vec, CV, if_pos hj]; /-> h : ℕ;  x : Space;  g : ℕ;  x✝ : g ∈ range (cgroup h);  j : ℕ;  hj : j < ccount g  ⊢ (long) -/ by_cases e : g = 0 <;> simp [e]
  have B := ((((Pf_hi' 1 (by omega) f f).add (Pf_hi' 2 (by omega) f f)).add ((ip_hi f f).mul u0)).add (HI.sum (range NF) fun n _ => (W n f).mul (fc n))).nn fun x => by
    --> x : Space
    --> ⊢ 0 ≤ vt 1 x * (f x * f x) + vt 2 x * (f x * f x) + u0 * (f x * f x) + ∑ i ∈ range NF, fc i * (gf (ga (NU + i)) (vec (gc (NU + i))) x * (f x * f x))
    simp only [← mul_assoc _ _ (f x * f x), ← sum_mul, ← add_mul]
    --> ⊢ 0 ≤ (vt 1 x + vt 2 x + u0 + ∑ i ∈ range NF, fc i * gf (ga (NU + i)) (vec (gc (NU + i))) x) * (f x * f x)
    refine mul_nonneg ?_ (mul_self_nonneg _)
    --> ⊢ 0 ≤ vt 1 x + vt 2 x + u0 + ∑ i ∈ range NF, fc i * gf (ga (NU + i)) (vec (gc (NU + i))) x
    have := cfun_le H 0 (by omega) x
    --> this : cfun 0 x ≤ target 0
    simp [S, cgroup, ccount, sum_range_succ, target] at this
    simp [vt, ng, sum_range_succ]; /-> ⊢ 0 ≤ ∑ j ∈ range (nt 1 0), tc 1 0 j * gf (te 1 0 j) (vec (tp 1 0 j)) x + ∑ j ∈ range (nt 1 1), tc 1 1 j * gf (te 1 1 j) (vec (tp 1 1 j)) x + ∑ j ∈ range (nt 1 2), tc 1 2 j * gf (te 1 2 j) (vec (tp 1 2 j)) x + (∑ j ∈ range (nt 2 0), tc 2 0 j * gf (te 2 0 j) (vec (tp 2 0 j)) x + ∑ j ∈ range (nt 2 1), tc 2 1 j * gf (te 2 1 j) (vec (tp 2 1 j)) x) + u0 + … -/ linarith
  --> B : 0 ≤ ((Pf 1) f) f + ((Pf 2) f) f + u0 * (ip f) f + ∑ i ∈ range NF, fc i * ∫ (x : Space), gf (ga (NU + i)) (vec (gc (NU + i))) x * (f x * f x)
  have C := (HI.sum (range NF) fun n _ => ((HI.sum univ fun j _ => W n (dd j f)).mul (1 / (2 * ga (NU + n)))).mul (fc n)).le ((tk_hi f f).mul theta) fun x => by
    --> x : Space
    --> ⊢ ∑ i ∈ range NF, fc i * (1 / (2 * ga (NU + i)) * ∑ i_1, gf (ga (NU + i)) (vec (gc (NU + i))) x * (((dd i_1) f) x * ((dd i_1) f) x)) ≤ theta * (1 / 2 * ∑ k, ((dd k) f) x * ((dd k) f) x)
    have := cfun_le H 1 (by omega) x
    --> this : cfun 1 x ≤ target 1
    simp [S, cgroup, ccount, target] at this
    --> this : ∑ x_1 ∈ range NF, fc x_1 / ga (NU + x_1) * gf (ga (NU + x_1)) (vec (gc (NU + x_1))) x ≤ theta
    refine le_of_eq_of_le ?_ (mul_le_mul_of_nonneg_right this (mul_nonneg (by norm_num) (sum_nonneg fun _ _ => mul_self_nonneg _)))
    --> ⊢ … = (∑ x_1 ∈ range NF, fc x_1 / ga (NU + x_1) * gf (ga (NU + x_1)) (vec (gc (NU + x_1))) x) * …
    rw [sum_mul]; /-> ⊢ … = ∑ i ∈ range NF, fc i / ga (NU + i) * gf (ga (NU + i)) (vec (gc (NU + i))) x * … -/ exact sr fun _ _ => by rw [← mul_sum]; /-> x✝ : x✝¹ < NF  ⊢ fc x✝¹ * (1 / (2 * ga (NU + x✝¹)) * (gf (ga (NU + x✝¹)) (vec (gc (NU + x✝¹))) x * ∑ i, ((dd i) f) x * ((dd i) f) x)) = fc x✝¹ / ga (NU + x✝¹) * gf (ga (NU + x✝¹)) (vec (gc (NU + x✝¹))) x * … -/ ring
  --> C : ∑ i ∈ range NF, fc i * (1 / (2 * ga (NU + i)) * ∑ i_1, ∫ (x : Space), gf (ga (NU + i)) (vec (gc (NU + i))) x * (((dd i_1) f) x * ((dd i_1) f) x)) ≤ theta * (tk f) f
  have D := sum_le_sum fun n hn => mul_le_mul_of_nonneg_left (poincare (ga_pos (NU + n)) (vec (gc (NU + n))) f) (f_fc H n (mem_range.1 hn)).le
  --> D : ∑ i ∈ range NF, fc i * ∫ (x : Space), (gs (ga (NU + i)) (vec (gc (NU + i)))) x * (f x * f x) ≤ ∑ i ∈ range NF, fc i * ((ip (gs (ga (NU + i)) (vec (gc (NU + i))))) f ^ 2 / gn (ga (NU + i)) + 1 / (2 * ga (NU + i)) * ∑ k, ∫ (x : Space), (gs (ga (NU + i)) (vec (gc (NU + i)))) x * (((dd k) f) x * ((dd k) f) x))
  simp only [gs_apply (ga_pos _), mul_add, sum_add_distrib] at D
  --> D : ∑ x ∈ range NF, fc x * ∫ (x_1 : Space), gf (ga (NU + x)) (vec (gc (NU + x))) x_1 * (f x_1 * f x_1) ≤ ∑ x ∈ range NF, fc x * ((ip (gs (ga (NU + x)) (vec (gc (NU + x))))) f ^ 2 / gn (ga (NU + x))) + ∑ x ∈ range NF, fc x * (1 / (2 * ga (NU + x)) * ∑ x_1, ∫ (x_2 : Space), gf (ga (NU + x)) (vec (gc (NU + x))) x_2 * (((dd x_1) f) x_2 * ((dd x_1) f) x_2))
  have E : Ff f f = ∑ n ∈ range NF, fc n * (ip (gs (ga (NU + n)) (vec (gc (NU + n)))) f ^ 2 / gn (ga (NU + n))) := by
    rw [Ff_eq]; /-> ⊢ ∑ n ∈ range NF, fw n * ((ip (GG (NU + n))) f * (ip (GG (NU + n))) f) = … -/ exact sr fun _ _ => by unfold fw GG; /-> x✝ : x✝¹ < NF  ⊢ fc x✝¹ / gn (ga (NU + x✝¹)) * ((ip (gs (ga (NU + x✝¹)) (vec (gc (NU + x✝¹))))) f * (ip (gs (ga (NU + x✝¹)) (vec (gc (NU + x✝¹))))) f) = fc x✝¹ * ((ip (gs (ga (NU + x✝¹)) (vec (gc (NU + x✝¹))))) f ^ 2 / gn (ga (NU + x✝¹))) -/ ring
  rw [BB_eq, Bf3, Bf_eq, kap]; /-> ⊢ (tkin 1 - tau k - theta) * (tk f) f ≤ -mu k * (ip f) f + (((Pf 1) f) f + tkin 1 * (tk f) f) + ((Pf 2) f) f + lam k * (1 / 2 * ((ip ((shf (-1.5)) f)) f + (ip ((shf (-1.5)) f)) f)) + (Ff f) f -/ linarith

def evf : Sw × Sw →ₗ[ℝ] Sw →ₗ[ℝ] ℝ := ip ∘ₗ LinearMap.fst ℝ _ _ + tk ∘ₗ LinearMap.snd ℝ _ _
def Nf : BF (Sw × Sw) := gform.compl₁₂ (.fst ℝ _ _) (.fst ℝ _ _) + ip.compl₁₂ (.fst ℝ _ _) (.snd ℝ _ _) + (evf.compl₂ (.snd ℝ _ _)).flip
theorem evf_eq (d w) : evf d w = ip d.1 w + tk d.2 w := rfl
theorem Nf_eq (d e) : Nf d e = gform d.1 e.1 + ip d.1 e.2 + evf e d.2 := rfl
theorem Nf_comm (d e) : Nf d e = Nf e d := by simp only [Nf_eq, evf_eq, gform_comm d.1, tk_comm d.2]; /-> ⊢ (gform e.1) d.1 + (ip d.1) e.2 + ((ip e.1) d.2 + (tk e.2) d.2) = (gform e.1) d.1 + (ip e.1) d.2 + ((ip d.1) e.2 + (tk e.2) d.2) -/ ring
theorem dual' {κ : ℝ} (h : 0 < κ) (d w) : 2 * evf d w - Nf d d / κ ≤ κ * tk w w := by
  have := dual d.1 (κ • w - d.2)
  --> this : 2 * (ip d.1) (κ • w - d.2) ≤ (tk (κ • w - d.2)) (κ • w - d.2) + (gform d.1) d.1
  simp only [map_sub, map_smul, LinearMap.sub_apply, LinearMap.smul_apply, smul_eq_mul, tk_comm w d.2] at this
  --> this : 2 * (κ * (ip d.1) w - (ip d.1) d.2) ≤ κ * (κ * (tk w) w - (tk d.2) w) - (κ * (tk d.2) w - (tk d.2) d.2) + (gform d.1) d.1
  simp only [Nf_eq, evf_eq]; field_simp; /-> ⊢ 2 * ((ip d.1) w + (tk d.2) w) * κ - ((gform d.1) d.1 + (ip d.1) d.2 + ((ip d.1) d.2 + (tk d.2) d.2)) ≤ κ ^ 2 * (tk w) w -/ linarith
def atom (t i : ℕ) : Sw × Sw := (∑ n ∈ range (ng t), ∑ j ∈ range (nt t n), cls (PC t i n j), tkin t • GG i)
theorem PC_spec {t n j} (i) (hn : n ∈ range (ng t)) (hj : j ∈ range (nt t n)) : 0 < PC t i n j 3 ∧
    ∀ x, cls (PC t i n j) x = tc t n j * (gf (te t n j) (vec (tp t n j)) x * shf (ts t n) (GG i) x) := by
  have p := add_pos_of_nonneg_of_pos (te_nn t n j) (ga_pos i)
  --> p : 0 < te t n j + ga i
  have e : PC t i n j = fun d => (if d = 4 then tc t n j else 1) * pdv (te t n j) (vec (tp t n j)) (ga i) (vec (gc i) + ts t n • ev3 1) d := by
    ext d; rw [PC, if_pos ⟨mem_range.1 hn, mem_range.1 hj⟩]; /-> d : ℕ  ⊢ tcl t i n j d = … -/ simp [tcl, pdv, vec, ev3]
  have q : 0 < PC t i n j 3 := by simpa [e, pdv3] using p
  refine ⟨q, fun x => ?_⟩
  --> x : Space
  rw [cls_apply q, show shf (ts t n) (GG i) x = gf (ga i) (vec (gc i) + ts t n • ev3 1) x by simp only [shf_apply, GG_apply, gf, sub_sub, add_comm], gf_mul p, e]
  --> ⊢ cloud (fun d => (if d = 4 then tc t n j else 1) * pdv (te t n j) (vec (tp t n j)) (ga i) (vec (gc i) + ts t n • ev3 1) d) x = tc t n j * cloud (pdv (te t n j) (vec (tp t n j)) (ga i) (vec (gc i) + ts t n • ev3 1)) x
  generalize pdv _ _ _ _ = c; /-> c : ℕ → ℝ  ⊢ cloud (fun d => (if d = 4 then tc t n j else 1) * c d) x = tc t n j * cloud c x -/ simp [cloud, vec, mul_assoc]
theorem atom_ip (t i w) : ip (atom t i).1 w = Pf t (GG i) w := (ip_hi _ _).eq (Pf_hi _ _ _) fun x => by
  --> ⊢ (atom t i).1 x * w x = ∑ n ∈ range (ng t), ∑ j ∈ range (nt t n), tc t n j * (gf (te t n j) (vec (tp t n j)) x * (((shf (ts t n)) (GG i)) x * w x))
  simp only [atom, _root_.sum_apply, sum_mul]; /-> ⊢ ∑ x_1 ∈ range (ng t), ∑ i_1 ∈ range (nt t x_1), (cls (PC t i x_1 i_1)) x * w x = … -/ exact sum2_congr fun n a j b => by rw [(PC_spec i a b).2]; /-> n : ℕ;  a : n ∈ range (ng t);  j : ℕ;  b : j ∈ range (nt t n)  ⊢ tc t n j * (gf (te t n j) (vec (tp t n j)) x * ((shf (ts t n)) (GG i)) x) * w x = … -/ ring
theorem atom_ev (t i w) : evf (atom t i) w = Bf t (GG i) w := by rw [evf_eq, atom_ip, Bf_eq]; /-> ⊢ ((Pf t) (GG i)) w + (tk (atom t i).2) w = ((Pf t) (GG i)) w + tkin t * (tk (GG i)) w -/ simp [atom]
theorem PO_eq (t i l) (h : i < cnt t) : PO t i l = Pf t (GG i) (GG l) := by
  rw [← atom_ip, PO, if_pos h]; simp only [atom, map_sum, LinearMap.sum_apply]
  --> ⊢ ∑ n ∈ range (ng t), ∑ j ∈ range (nt t n), PC t i n j 4 * cov (PC t i n j 0) (PC t i n j 1) (PC t i n j 2) (PC t i n j 3) l = ∑ x ∈ range (ng t), ∑ d ∈ range (nt t x), (ip (cls (PC t i x d))) (GG l)
  refine sum2_congr fun n a j b => ?_
  --> n : ℕ;  a : n ∈ range (ng t);  j : ℕ;  b : j ∈ range (nt t n)  ⊢ … = (ip (cls (PC t i n j))) (GG l)
  rw [cov, ← vsq]
  --> ⊢ PC t i n j 4 * gk (ga l) (PC t i n j 3) (‖vec (PC t i n j) - vec (gc l)‖ ^ 2) = (ip (cls (PC t i n j))) (GG l)
  exact ((ug_gf (PC_spec i a b).1 (ga_pos l).le _ _).mul _).eq (ip_hi _ _) fun x => by rw [cls_apply (PC_spec i a b).1, GG_apply, cloud, mul_assoc]
theorem EV_eq (t i l) (h : i < cnt t) : EV t i l = Bf t (GG i) (GG l) := by rw [EV, PO_eq _ _ _ h, Bf_eq, tk_GG]
theorem near_err {s r : ℝ} (hs : 0 < s) : |near s r - cl s r| ≤ 0.0000000000000000000006 / √s := by
  unfold near; extract_lets y i h; split_ifs with e
  swap; /-> y : ℝ;  i : ℕ;  h : ℝ;  e : ¬|h| < 245e-4  ⊢ |cl s r - cl s r| ≤ 6e-22 / √s -/ · simp; /-> ⊢ 0 ≤ 6e-22 / √s -/ positivity
  --> y : ℝ;  i : ℕ;  h : ℝ;  e : |h| < 245e-4  ⊢ |horner i h / √s - cl s r| ≤ 6e-22 / √s
  have y0 : 0 ≤ YC i := by unfold YC; /-> ⊢ 0 ≤ (↑i + 0.5) * 48828125e-9 -/ positivity
  have I (k y) : HI (volume.restrict (Set.Ioc (0:ℝ) 1)) (fun t => t ^ (2 * k) * exp (-y * t ^ 2)) (boys k y) :=
    ⟨Continuous.integrableOn_Ioc (by fun_prop), (intervalIntegral.integral_of_le zero_le_one).symm⟩
  have a : |boys 0 y - ∑ k ∈ range 10, h ^ k / k.factorial * boys k (YC i)| ≤ 0.0000000000000000000001 := by
    rw [← ((I 0 y).sub (HI.sum (range 10) fun k _ => (I k (YC i)).mul (h ^ k / k.factorial))).2, ← norm_eq_abs]
    --> ⊢ ‖∫ (x : ℝ) in Set.Ioc 0 1, (fun x => x ^ (2 * 0) * rexp (-y * x ^ 2) - ∑ i_1 ∈ range 10, h ^ i_1 / ↑i_1.factorial * (x ^ (2 * i_1) * rexp (-YC i * x ^ 2))) x‖ ≤ 1e-22
    refine (norm_setIntegral_le_of_norm_le_const (C := 0.0000000000000000000001) (by simp) fun t ht => ?_).trans (by simp)
    --> t : ℝ;  ht : t ∈ Set.Ioc 0 1
    --> ⊢ ‖t ^ (2 * 0) * rexp (-y * t ^ 2) - ∑ i_1 ∈ range 10, h ^ i_1 / ↑i_1.factorial * (t ^ (2 * i_1) * rexp (-YC i * t ^ 2))‖ ≤ 1e-22
    have b : |h * t ^ 2| ≤ 0.0245 := by
      rw [abs_mul, abs_sq]; /-> ⊢ |h| * t ^ 2 ≤ 245e-4 -/ exact (mul_le_of_le_one_right (abs_nonneg _) (pow_le_one₀ ht.1.le ht.2)).trans e.le
    have c := (exp_bound (b.trans (by norm_num)) (n := 10) (by omega)).trans (mul_le_mul_of_nonneg_right (pow_le_pow_left₀ (abs_nonneg _) b 10) (by positivity))
    --> c : |rexp (h * t ^ 2) - ∑ m ∈ range 10, (h * t ^ 2) ^ m / ↑m.factorial| ≤ 245e-4 ^ 10 * (↑(Nat.succ 10) / (↑(Nat.factorial 10) * ↑10))
    have d : |exp (-YC i * t ^ 2)| ≤ 1 := by rw [abs_exp, exp_le_one_iff]; /-> ⊢ -YC i * t ^ 2 ≤ 0 -/ nlinarith [sq_nonneg t]
    refine le_of_eq_of_le ?_ ((mul_le_mul d c (abs_nonneg _) zero_le_one).trans (by norm_num [Nat.factorial]))
    --> ⊢ … = |rexp (-YC i * t ^ 2)| * |rexp (h * t ^ 2) - ∑ m ∈ range 10, (h * t ^ 2) ^ m / ↑m.factorial|
    rw [← abs_mul, mul_sub, ← exp_add, mul_sum, norm_eq_abs]; congr 2
    --> ⊢ t ^ (2 * 0) * rexp (-y * t ^ 2) = rexp (-YC i * t ^ 2 + h * t ^ 2)
    · simp only [h]; /-> ⊢ t ^ (2 * 0) * rexp (-y * t ^ 2) = rexp (-YC i * t ^ 2 + (YC i - y) * t ^ 2) -/ ring_nf
    --> ⊢ … = ∑ i_1 ∈ range 10, rexp (-YC i * t ^ 2) * ((h * t ^ 2) ^ i_1 / ↑i_1.factorial)
    · exact sr fun _ _ => by ring
  have p : 1 ≤ √π := one_le_sqrt.2 (by linarith [pi_gt_three])
  rw [abs_sub_comm, show cl s r - horner i h / √s = 2 / √π * (boys 0 y - ∑ k ∈ range 10, h ^ k / k.factorial * boys k (YC i)) / √s by
    rw [cl_boys hs]; clear_value h; simp only [horner, TB, PI, sum_range_succ, sum_range_zero, y]; ring, abs_div, abs_mul, abs_of_nonneg (sqrt_nonneg s), abs_of_pos (by positivity)]
  --> ⊢ 2 / √π * |boys 0 y - ∑ k ∈ range 10, h ^ k / ↑k.factorial * boys k (YC i)| / √s ≤ 6e-22 / √s
  gcongr; /-> ⊢ 2 / √π * |boys 0 y - ∑ k ∈ range 10, h ^ k / ↑k.factorial * boys k (YC i)| ≤ 6e-22 -/ exact (mul_le_mul (div_le_self zero_le_two p) a (abs_nonneg _) zero_le_two).trans (by norm_num)
theorem cla_err {s r : ℝ} (hs : 0 < s) : |cla s r - cl s r| ≤ 0.0000000000000000000006 / √s := by
  unfold cla; split_ifs with e
  swap; /-> e : ¬49.0 * s < r  ⊢ |near s r - cl s r| ≤ 6e-22 / √s -/ · exact near_err hs
  --> e : 49.0 * s < r  ⊢ |1 / √r - cl s r| ≤ 6e-22 / √s
  have r0 : 0 < r := by linarith
  have y : 49 ≤ r / s := by rw [le_div_iff₀ hs]; /-> ⊢ 49 * s ≤ r -/ linarith
  have I := integrable_exp_neg_mul_sq (div_pos r0 hs)
  --> I : Integrable (fun x => rexp (-(r / s) * x ^ 2)) volume
  have a := intervalIntegral.integral_interval_add_Ioi (a := 0) (b := 1) I.integrableOn I.integrableOn
  --> a : (∫ (x : ℝ) in 0..1, rexp (-(r / s) * x ^ 2)) + ∫ (x : ℝ) in Set.Ioi 1, rexp (-(r / s) * x ^ 2) ∂volume = ∫ (x : ℝ) in Set.Ioi 0, rexp (-(r / s) * x ^ 2) ∂volume
  have b := setIntegral_mono_on I.integrableOn (exp_neg_integrableOn_Ioi 1 (b := 49) (by norm_num)) measurableSet_Ioi
    fun t (h : 1 < t) => exp_le_exp.2 (by nlinarith)
  --> b : ∫ (x : ℝ) in Set.Ioi 1, rexp (-(r / s) * x ^ 2) ≤ ∫ (x : ℝ) in Set.Ioi 1, rexp (-49 * x)
  have c : 0 ≤ ∫ t in Set.Ioi 1, exp (-(r / s) * t ^ 2) := by positivity
  rw [integral_gaussian_Ioi, ← eq_sub_iff_add_eq] at a; rw [integral_exp_mul_Ioi (by norm_num)] at b
  --> a : ∫ (x : ℝ) in 0..1, rexp (-(r / s) * x ^ 2) = √(π / (r / s)) / 2 - …
  --> b : ∫ (x : ℝ) in Set.Ioi 1, rexp (-(r / s) * x ^ 2) ≤ -rexp (-49 * 1) / -49
  generalize ∫ t in Set.Ioi 1, exp (-(r / s) * t ^ 2) = u at *
  --> u : ℝ;  a : ∫ (x : ℝ) in 0..1, rexp (-(r / s) * x ^ 2) = √(π / (r / s)) / 2 - u
  --> b : u ≤ -rexp (-49 * 1) / -49;  c : 0 ≤ u
  have d : exp (-49 * 1) ≤ 0.37 ^ 49 := by
    rw [show (-49 * 1 : ℝ) = (49 : ℕ) * -1 by norm_num, exp_nat_mul]; gcongr; /-> ⊢ rexp (-1) ≤ 0.37 -/ linarith [exp_neg_one_lt_d9]
  have p : 1 ≤ √π := one_le_sqrt.2 (by linarith [pi_gt_three])
  rw [show 1 / √r - cl s r = 2 / √π * u / √s by
    simp only [cl_boys hs, boys, mul_zero, pow_zero, one_mul, a]; rw [sqrt_div pi_pos.le, sqrt_div r0.le]; field_simp; ring, abs_of_nonneg (by positivity)]
  --> ⊢ 2 / √π * u / √s ≤ 6e-22 / √s
  gcongr; /-> ⊢ 2 / √π * u ≤ 6e-22 -/ exact (mul_le_mul_of_nonneg_right (div_le_self zero_le_two p) c).trans (by linarith)
theorem glook_eq (H : Facts) (t i u l) (h : i < cnt t) (k : l < cnt u) : glook t i u l = gsum t i u l := by
  have A (t i) (h : i < cnt t) (F : ℝ → ℝ → ℝ → ℝ → ℝ) : ∑ n ∈ range (ng t), ∑ j ∈ range (nt t n), PC t (gm i) n j 4 * F (PC t (gm i) n j 0) (PC t (gm i) n j 1) (PC t (gm i) n j 2) (PC t (gm i) n j 3) =
      ∑ n ∈ range (ng t), ∑ j ∈ range (nt t n), PC t i n j 4 * F (PC t i n j 0) (PC t i n j 1) (-PC t i n j 2) (PC t i n j 3) := by
    obtain ⟨g, g0, g1, g2⟩ := f_gm H i (by unfold cnt NG at *; /-> h✝ : i✝ < if t✝ = 0 then NU + NF + NC else if t✝ < 4 then NU else 0;  k : l < if u = 0 then NU + NF + NC else if u < 4 then NU else 0;  h : i < if t = 0 then NU + NF + NC else if t < 4 then NU else 0  ⊢ i < NU + NF + NC -/ split_ifs at h <;> omega)
    --> g : gl (gm i) = gl i;  g0 : gc (gm i) 0 = gc i 0;  g1 : gc (gm i) 1 = gc i 1
    --> g2 : gc (gm i) 2 = -gc i 2
    refine sr fun n hn => ?_
    --> n : ℕ;  hn : n < ng t
    --> ⊢ ∑ j ∈ range (nt t n), PC t (gm i) n j 4 * F (PC t (gm i) n j 0) (PC t (gm i) n j 1) (PC t (gm i) n j 2) (PC t (gm i) n j 3) = ∑ j ∈ range (nt t n), PC t i n j 4 * F (PC t i n j 0) (PC t i n j 1) (-PC t i n j 2) (PC t i n j 3)
    obtain ⟨p, hp⟩ : ∃ p : ℕ → ℕ, ∀ j < nt t n, p j < nt t n ∧ p (p j) = j ∧ tc t n (p j) = tc t n j ∧ te t n (p j) = te t n j ∧ tp t n (p j) 0 = tp t n j 0 ∧ tp t n (p j) 1 = tp t n j 1 ∧ tp t n (p j) 2 = -tp t n j 2 := by
      obtain rfl | e := eq_or_ne t 2
      --> h✝ : i✝ < cnt t;  h : i < cnt 2;  hn : n < ng 2
      --> ⊢ ∃ p, ∀ j < nt 2 n, p j < nt 2 n ∧ p (p j) = j ∧ tc 2 n (p j) = tc 2 n j ∧ te 2 n (p j) = te 2 n j ∧ tp 2 n (p j) 0 = tp 2 n j 0 ∧ tp 2 n (p j) 1 = tp 2 n j 1 ∧ tp 2 n (p j) 2 = -tp 2 n j 2
      · exact ⟨bm n, fun j hj => by simp [nt, tc, te, tp, f_bm H n hn j hj]⟩
      --> e : t ≠ 2
      · exact ⟨id, fun j hj => by simp [hj, tp, e, RN]⟩
    refine sum_nbij' p p (by simp +contextual [hp]) (by simp +contextual [hp]) (by simp +contextual [hp]) (by simp +contextual [hp]) fun j hj => ?_
    --> j : ℕ;  hj : j ∈ range (nt t n)
    --> ⊢ … = PC t i n (p j) 4 * F (PC t i n (p j) 0) (PC t i n (p j) 1) (-PC t i n (p j) 2) (PC t i n (p j) 3)
    rw [mem_range] at hj
    --> hj : j < nt t n
    obtain ⟨a, -, b, c, d, e, f⟩ := hp j hj
    --> a : p j < nt t n;  b : tc t n (p j) = tc t n j;  c : te t n (p j) = te t n j
    --> d : tp t n (p j) 0 = tp t n j 0;  e : tp t n (p j) 1 = tp t n j 1;  f : tp t n (p j) 2 = -tp t n j 2
    simp only [PC, hn, hj, a, and_self, if_true, tcl, b, c, d, e, f, ga, g, g0, g1, g2, pd, Nat.reduceEqDiff, if_false, sq3]
    congr 2 <;> ring_nf
  have a : gsum t (gm i) u (gm l) = gsum t i u l := by
    refine (A t i h fun x y z s => field x y z s u (gm l)).trans (sum2_congr fun n _ j _ => congrArg _ ?_)
    --> n : ℕ;  x✝¹ : n ∈ range (ng t);  j : ℕ;  x✝ : j ∈ range (nt t n)
    --> ⊢ field (PC t i n j 0) (PC t i n j 1) (-PC t i n j 2) (PC t i n j 3) u (gm l) = field (PC t i n j 0) (PC t i n j 1) (PC t i n j 2) (PC t i n j 3) u l
    generalize PC t i n j = c
    --> c : ℕ → ℝ  ⊢ field (c 0) (c 1) (-c 2) (c 3) u (gm l) = field (c 0) (c 1) (c 2) (c 3) u l
    exact (A u l k fun x y z s => cla (c 3 + s) (sq3 (c 0 - x) (c 1 - y) (-c 2 - z))).trans (sum2_congr fun _ _ _ _ => by congr 2; unfold sq3; /-> x✝² : x✝³ ∈ range (ng u);  x✝ : x✝¹ ∈ range (nt u x✝³)  ⊢ (c 0 - PC u l x✝³ x✝¹ 0) * (c 0 - PC u l x✝³ x✝¹ 0) + (c 1 - PC u l x✝³ x✝¹ 1) * (c 1 - PC u l x✝³ x✝¹ 1) + (-c 2 - -PC u l x✝³ x✝¹ 2) * (-c 2 - -PC u l x✝³ x✝¹ 2) = (c 0 - PC u l x✝³ x✝¹ 0) * (c 0 - PC u l x✝³ x✝¹ 0) + (c 1 - PC u l x✝³ x✝¹ 1) * (c 1 - PC u l x✝³ x✝¹ 1) + (c 2 - PC u l x✝³ x✝¹ 2) * (c 2 - PC u l x✝³ x✝¹ 2) -/ ring)
  have b (i l) : gsum u l t i = gsum t i u l := by
    simp only [gsum, field, sum_sigma']; simp only [mul_sum]; rw [sum_comm]
    exact sum2_congr fun _ _ _ _ => by rw [mul_left_comm, add_comm]; congr 3; unfold sq3; /-> x✝³ : (_ : ℕ) × ℕ;  x✝² : x✝³ ∈ (range (ng t)).sigma fun a => range (nt t a);  x✝¹ : (_ : ℕ) × ℕ;  x✝ : x✝¹ ∈ (range (ng u)).sigma fun a => range (nt u a)  ⊢ (long) -/ ring
  unfold glook GA; split_ifs; /-> h✝ : has t i u l = 1  ⊢ gsum t i u l = gsum t i u l -/ exacts [rfl, a, (b _ _).trans a, rfl]
def npad (t i : ℕ) : ℝ := 0.0000000000000000000001 * (∑ v ∈ range 4, cnt v : ℕ) * wt t i ^ 2
theorem gram_eq (H : Facts) (t i u l) (h : i < cnt t) (k : l < cnt u) :
    |gram t i u l - Nf (atom t i) (atom u l) - if t = u ∧ i = l then npad t i else 0| ≤ 0.0000000000000000000001 * (wt t i * wt u l) := by
  have A {a b c d a' b' c' e : ℝ} (h : |a - a'| ≤ e) (k : b = b') (l : c = c') : |a + b + c + d - (a' + b' + c') - d| ≤ e := le_of_eq_of_le (by rw [k, l]; ring_nf) h
  rw [gram, glook_eq H _ _ _ _ h k, gsum, Nf_eq, atom_ev, atom_ip, PO_eq _ _ _ h, PO_eq _ _ _ k]
  have B {s : Finset ℕ} {t : ℕ → Finset ℕ} {f g k : ℕ → ℕ → ℝ} (h : ∀ a ∈ s, ∀ b ∈ t a, |f a b - g a b| ≤ k a b) :
      |∑ a ∈ s, ∑ b ∈ t a, f a b - ∑ a ∈ s, ∑ b ∈ t a, g a b| ≤ ∑ a ∈ s, ∑ b ∈ t a, k a b := by
    simp only [← sum_sub_distrib]; /-> ⊢ |∑ x ∈ s, ∑ x_1 ∈ t x, (f x x_1 - g x x_1)| ≤ ∑ a ∈ s, ∑ b ∈ t a, k a b -/ exact (abs_sum_le_sum_abs _ _).trans (sum_le_sum fun a m => (abs_sum_le_sum_abs _ _).trans (sum_le_sum (h a m)))
  refine A ?_ ?_ ?_
  --> ⊢ |(∑ n ∈ range (ng t), ∑ j ∈ range (nt t n), PC t i n j 4 * field (PC t i n j 0) (PC t i n j 1) (PC t i n j 2) (PC t i n j 3) u l) / (2 * PI) - (gform (atom t i).1) (atom u l).1| ≤ 1e-22 * (wt t i * wt u l)
  · rw [wt]; simp only [atom, map_sum gform, LinearMap.sum_apply, sum_div, sum_mul, mul_sum]
    --> ⊢ |∑ x ∈ range (ng t), ∑ i_1 ∈ range (nt t x), PC t i x i_1 4 * field (PC t i x i_1 0) (PC t i x i_1 1) (PC t i x i_1 2) (PC t i x i_1 3) u l / (2 * PI) - ∑ x ∈ range (ng t), ∑ d ∈ range (nt t x), (gform (cls (PC t i x d))) (∑ n ∈ range (ng u), ∑ j ∈ range (nt u n), cls (PC u l n j))| ≤ ∑ x ∈ range (ng t), ∑ i_1 ∈ range (nt t x), 1e-22 * (|PC t i x i_1 4| * (1 + 1 / √(PC t i x i_1 3)) * wt u l)
    refine B fun n a j b => ?_
    --> n : ℕ;  a : n ∈ range (ng t);  j : ℕ;  b : j ∈ range (nt t n)
    --> ⊢ |PC t i n j 4 * field (PC t i n j 0) (PC t i n j 1) (PC t i n j 2) (PC t i n j 3) u l / (2 * PI) - (gform (cls (PC t i n j))) …| ≤ 1e-22 * (|PC t i n j 4| * (1 + 1 / √(PC t i n j 3)) * wt u l)
    simp only [field, wt, map_sum, mul_sum, sum_div]
    refine B fun n' c j' d => ?_
    --> n' : ℕ;  c : n' ∈ range (ng u);  j' : ℕ;  d : j' ∈ range (nt u n')
    --> ⊢ |PC t i n j 4 * (PC u l n' j' 4 * cla (PC t i n j 3 + PC u l n' j' 3) (sq3 (PC t i n j 0 - PC u l n' j' 0) (PC t i n j 1 - PC u l n' j' 1) (PC t i n j 2 - PC u l n' j' 2))) / (2 * PI) - (gform (cls (PC t i n j))) (cls (PC u l n' j'))| ≤ 1e-22 * (… * (|PC u l n' j' 4| * (1 + 1 / √(PC u l n' j' 3))))
    have p := (PC_spec i a b).1
    --> p : 0 < PC t i n j 3
    have q := (PC_spec l c d).1
    --> q : 0 < PC u l n' j' 3
    rw [gform_cls p q, ← sub_div, ← mul_sub, ← mul_sub, abs_div, abs_mul, abs_mul]
    --> ⊢ |PC t i n j 4| * (|PC u l n' j' 4| * |… - cl (PC t i n j 3 + PC u l n' j' 3) (sq3 (PC t i n j 0 - PC u l n' j' 0) (PC t i n j 1 - PC u l n' j' 1) (PC t i n j 2 - PC u l n' j' 2))|) / |2 * PI| ≤ …
    generalize PC t i n j = x at *; generalize PC u l n' j' = y at *
    --> x : ℕ → ℝ;  p : 0 < x 3;  y : ℕ → ℝ;  q : 0 < y 3
    --> ⊢ |x 4| * (|y 4| * |cla (x 3 + y 3) (sq3 (x 0 - y 0) (x 1 - y 1) (x 2 - y 2)) - cl (x 3 + y 3) (sq3 (x 0 - y 0) (x 1 - y 1) (x 2 - y 2))|) / |2 * PI| ≤ 1e-22 * (|x 4| * (1 + 1 / √(x 3)) * (|y 4| * (1 + 1 / √(y 3))))
    calc _ ≤ |x 4| * (|y 4| * (0.0000000000000000000006 * ((0 + 1 / √(x 3 + y 3)) * (1 + 0)))) / 6 := by
          gcongr; /-> ⊢ … ≤ 6e-22 * ((0 + 1 / √(x 3 + y 3)) * (1 + 0)) -/ exacts [(cla_err (add_pos p q)).trans_eq (by ring), le_trans (by unfold PI; linarith [pi_gt_three]) (le_abs_self _)]
      _ ≤ |x 4| * (|y 4| * (0.0000000000000000000006 * ((1 + 1 / √(x 3)) * (1 + 1 / √(y 3))))) / 6 := by gcongr <;> first | positivity | linarith
      _ = _ := by ring
  --> ⊢ (if u = 1 then tkin 1 * ((Pf t) (GG i)) (GG l) else 0) = ((Pf t) (GG i)) (atom u l).2
  · split_ifs with e <;> simp [atom, e]; /-> e : ¬u = 1  ⊢ tkin u = 0 ∨ ((Pf t) (GG i)) (GG l) = 0 -/ simp [tkin, e]
  --> ⊢ (if t = 1 then tkin 1 * (((Pf u) (GG l)) (GG i) + tkin u * gt i l) else 0) = ((Bf u) (GG l)) (atom t i).2
  · split_ifs with e
    --> e : t = 1  ⊢ tkin 1 * (((Pf u) (GG l)) (GG i) + tkin u * gt i l) = ((Bf u) (GG l)) (atom t i).2
    · simp only [atom, e, map_smul, smul_eq_mul]; /-> ⊢ tkin 1 * (((Pf u) (GG l)) (GG i) + tkin u * gt i l) = tkin 1 * ((Bf u) (GG l)) (GG i) -/ rw [Bf_eq, tk_comm, tk_GG]
    --> e : ¬t = 1  ⊢ 0 = ((Bf u) (GG l)) (atom t i).2
    · simp [atom, tkin, e]
theorem NN_err (H : Facts) (t i u l) (h : i < cnt t) (k : l < cnt u) :
    |NN t i u l - Nf (atom t i) (atom u l) - if t = u ∧ i = l then npad t i else 0| ≤ 0.0000000000000000000001 * (wt t i * wt u l) := by
  have A (t i u l) (h : i < cnt t) (k : l < cnt u) (e : u < t ∨ u = t ∧ l ≤ i) : (if t = 0 then N0 i l else N1 i (t - 1) u l) = gram t i u l := by
    split_ifs
    --> h✝ : t = 0  ⊢ N0 i l = gram t i u l
    · rw [N0, if_pos (by omega)]; /-> ⊢ gram 0 i 0 l = gram t i u l -/ congr 1 <;> omega
    --> h✝ : ¬t = 0  ⊢ N1 i (t - 1) u l = gram t i u l
    · rw [N1, if_pos (by omega)]; congr 1; /-> ⊢ t - 1 + 1 = t -/ omega
  rw [NN]; by_cases e : u < t ∨ u = t ∧ l ≤ i
  --> e : u < t ∨ u = t ∧ l ≤ i
  --> ⊢ |(if u < t ∨ u = t ∧ l ≤ i then if t = 0 then N0 i l else N1 i (t - 1) u l else if u = 0 then N0 l i else N1 l (u - 1) t i) - (Nf (atom t i)) (atom u l) - …| ≤ 1e-22 * (wt t i * wt u l)
  · rw [if_pos e, A _ _ _ _ h k e]; /-> ⊢ |gram t i u l - (Nf (atom t i)) (atom u l) - …| ≤ 1e-22 * (wt t i * wt u l) -/ exact gram_eq H _ _ _ _ h k
  --> e : ¬(u < t ∨ u = t ∧ l ≤ i)
  --> ⊢ |(if u < t ∨ u = t ∧ l ≤ i then if t = 0 then N0 i l else N1 i (t - 1) u l else if u = 0 then N0 l i else N1 l (u - 1) t i) - (Nf (atom t i)) (atom u l) - …| ≤ 1e-22 * (wt t i * wt u l)
  · have := gram_eq H _ _ _ _ k h
    --> this : |gram u l t i - (Nf (atom u l)) (atom t i) - if u = t ∧ l = i then npad u l else 0| ≤ 1e-22 * (wt u l * wt t i)
    rw [if_neg (by omega)] at this; /-> this : |gram u l t i - (Nf (atom u l)) (atom t i) - 0| ≤ 1e-22 * (wt u l * wt t i) -/ rwa [if_neg e, A _ _ _ _ k h (by omega), Nf_comm, if_neg (by omega), mul_comm (wt t i)]
/-- A functional, together with its coefficients on the atoms. -/
abbrev Fn := (Sw × Sw) × ((Σ _ : ℕ, ℕ) → ℝ)
def atoms : Finset (Σ _ : ℕ, ℕ) := (range 4).sigma fun t => range (cnt t)
def atomA (t i : ℕ) : Fn := (atom t i, Pi.single ⟨t, i⟩ 1)
def evfA : Fn →ₗ[ℝ] Sw →ₗ[ℝ] ℝ := evf ∘ₗ LinearMap.fst ℝ _ _
def NErr (a b : Σ _ : ℕ, ℕ) := NN a.1 a.2 b.1 b.2 - Nf (atom a.1 a.2) (atom b.1 b.2)
def NfA : BF Fn := Nf.compl₁₂ (.fst ℝ _ _) (.fst ℝ _ _) + ∑ a ∈ atoms, ∑ b ∈ atoms, NErr a b • (LinearMap.mul ℝ ℝ).compl₁₂ (.proj a ∘ₗ .snd ℝ _ _) (.proj b ∘ₗ .snd ℝ _ _)
theorem NfA_eq (d e) : NfA d e = Nf d.1 e.1 + bf atoms NErr d.2 e.2 := by simp [NfA]; /-> ⊢ ∑ x ∈ atoms, ∑ x_1 ∈ atoms, NErr x x_1 * (d.2 x * e.2 x_1) = bf atoms NErr d.2 e.2 -/ exact sum2_congr fun _ _ _ _ => by ring
theorem atomA_ev (t i w) : evfA (atomA t i) w = Bf t (GG i) w := atom_ev t i w
theorem NN_eq (t i u l) (h : i < cnt t) (k : l < cnt u) : NN t i u l = NfA (atomA t i) (atomA u l) := by
  have this {t i} (h : i < cnt t) : ⟨t, i⟩ ∈ atoms := by simp [atoms, h]; unfold cnt at h; /-> h : i < if t = 0 then NG else if t < 4 then NU else 0  ⊢ t < 4 -/ split_ifs at h <;> omega
  simp [NfA_eq, atomA, bf, Pi.single_apply, this h, this k, NErr]
theorem NfA_comm (d e) : NfA d e = NfA e d := by
  rw [NfA_eq, NfA_eq, Nf_comm, bf_comm]
  --> ⊢ ∀ a ∈ atoms, ∀ b ∈ atoms, NErr a b = NErr b a
  rintro ⟨t, i⟩ - ⟨u, l⟩ -
  --> t i u l : ℕ  ⊢ NErr ⟨t, i⟩ ⟨u, l⟩ = NErr ⟨u, l⟩ ⟨t, i⟩
  by_cases e : t = u ∧ i = l
  --> e : t = u ∧ i = l
  · rw [e.1, e.2]
  --> e : ¬(t = u ∧ i = l)
  rw [NErr, NErr, Nf_comm]; congr 1; dsimp only; rw [NN, NN, ← ite_not]; /-> ⊢ (if ¬(u < t ∨ u = t ∧ l ≤ i) then if u = 0 then N0 l i else N1 l (u - 1) t i else if t = 0 then N0 i l else N1 i (t - 1) u l) = if t < u ∨ t = u ∧ i ≤ l then if u = 0 then N0 l i else N1 l (u - 1) t i else if t = 0 then N0 i l else N1 i (t - 1) u l -/ exact if_congr (by omega) rfl rfl
theorem dualA (H : Facts) {κ : ℝ} (h : 0 < κ) (d w) : 2 * evfA d w - NfA d d / κ ≤ κ * tk w w := by
  refine le_trans (sub_le_sub_left (div_le_div_of_nonneg_right ?_ h.le) _) (dual' h d.1 w)
  --> ⊢ (Nf d.1) d.1 ≤ (NfA d) d
  rw [NfA_eq, le_add_iff_nonneg_right]; generalize d.2 = x
  --> x : (_ : ℕ) × ℕ → ℝ  ⊢ 0 ≤ bf atoms NErr x x
  have a : bf atoms (fun a b => (if a = b then npad a.1 a.2 else 0) - NErr a b) x x ≤ 0.0000000000000000000001 * (∑ a ∈ atoms, |x a| * wt a.1 a.2) ^ 2 := by
    rw [sq, sum_mul_sum]; simp only [mul_sum]; refine sum_le_sum fun ⟨t, i⟩ m => sum_le_sum fun ⟨u, l⟩ n => (le_abs_self _).trans ?_
    --> x✝¹ : (_ : ℕ) × ℕ;  t i : ℕ;  m : ⟨t, i⟩ ∈ atoms;  x✝ : (_ : ℕ) × ℕ;  u l : ℕ;  n : ⟨u, l⟩ ∈ atoms
    --> ⊢ |x ⟨t, i⟩ * … ⟨t, i⟩ ⟨u, l⟩ * x ⟨u, l⟩| ≤ 1e-22 * (|x ⟨t, i⟩| * wt ⟨t, i⟩.fst ⟨t, i⟩.snd * (|x ⟨u, l⟩| * wt ⟨u, l⟩.fst ⟨u, l⟩.snd))
    have := NN_err H t i u l (mem_range.1 (mem_sigma.1 m).2) (mem_range.1 (mem_sigma.1 n).2)
    --> this : |NN t i u l - (Nf (atom t i)) (atom u l) - if t = u ∧ i = l then npad t i else 0| ≤ 1e-22 * (wt t i * wt u l)
    simp only [abs_mul, Sigma.mk.injEq, heq_eq_eq, NErr]; rw [abs_sub_comm]
    --> ⊢ |x ⟨t, i⟩| * |NN t i u l - (Nf (atom t i)) (atom u l) - if t = u ∧ i = l then npad t i else 0| * |x ⟨u, l⟩| ≤ 1e-22 * (|x ⟨t, i⟩| * wt t i * (|x ⟨u, l⟩| * wt u l))
    exact (mul_le_mul_of_nonneg_right (mul_le_mul_of_nonneg_left this (abs_nonneg _)) (abs_nonneg _)).trans_eq (by ring)
  have b := sq_sum_le_card_mul_sum_sq (s := atoms) (f := fun a => |x a| * wt a.1 a.2)
  --> b : (∑ i ∈ atoms, |x i| * wt i.fst i.snd) ^ 2 ≤ ↑(#atoms) * ∑ i ∈ atoms, (|x i| * wt i.fst i.snd) ^ 2
  have c : ∑ a ∈ atoms, npad a.1 a.2 * (x a * x a) = 0.0000000000000000000001 * (atoms.card * ∑ a ∈ atoms, (|x a| * wt a.1 a.2) ^ 2) := by
    simp only [mul_sum]; /-> ⊢ ∑ a ∈ atoms, npad a.fst a.snd * (x a * x a) = ∑ i ∈ atoms, 1e-22 * (↑(#atoms) * (|x i| * wt i.fst i.snd) ^ 2) -/ exact sum_congr rfl fun _ _ => by simp only [npad, atoms, card_sigma, card_range, mul_pow, sq_abs]; /-> x✝¹ : (_ : ℕ) × ℕ;  x✝ : x✝¹ ∈ atoms  ⊢ 1e-22 * ↑(∑ v ∈ range 4, cnt v) * wt x✝¹.fst x✝¹.snd ^ 2 * (x x✝¹ * x x✝¹) = 1e-22 * (↑(∑ v ∈ range 4, cnt v) * (x x✝¹ ^ 2 * wt x✝¹.fst x✝¹.snd ^ 2)) -/ ring
  rw [bf_sub, bf_id] at a; /-> a : ∑ a ∈ atoms, npad a.fst a.snd * (x a * x a) - bf atoms NErr x x ≤ … -/ linarith

theorem lehmann {V D : Type} [AddCommGroup V] [Module ℝ V] [AddCommGroup D] [Module ℝ D] (B : BF V) (N : BF D) (ev : D →ₗ[ℝ] V →ₗ[ℝ] ℝ)
    (Bc : ∀ a b, B a b = B b a) (Nc : ∀ a b, N a b = N b a) (h : ∀ d w, 2 * ev d w - N d d ≤ B w w) (s t : Finset ℕ) (f e r : ℕ → D) (u : ℕ → V)
    (hr : ∀ x w, ev (r x) w = ev (e x) w - B (u x) w) (Z C : ℕ → ℕ → ℝ)
    (hC : ∀ a ∈ s, ∀ x, C a x = Z a x - (ev (f a) (u x) + N (f a) (r x)))
    (hE : PSD t fun y x => dl y x 1 - (ev (e y) (u x) + (ev (r y) (u x) + N (r y) (r x)))) (ψ : V) (v : ℕ → ℝ)
    (hZ : ∀ x, ev (e x) ψ = ∑ a ∈ s, v a * Z a x) :
    2 * ∑ a ∈ s, v a * ev (f a) ψ + bf s (fun a b => ∑ x ∈ t, C a x * C b x - N (f a) (f b)) v v ≤ B ψ ψ := by
  let c (x) := ∑ a ∈ s, v a * C a x
  have a1 := hE c
  --> a1 : 0 ≤ bf t (fun y x => dl y x 1 - ((ev (e y)) (u x) + ((ev (r y)) (u x) + (N (r y)) (r x)))) c c
  rw [bf_sub, bf_dl _ fun _ => 1, bf_add, bf_add] at a1
  --> a1 : 0 ≤ ∑ a ∈ t, c a * 1 * c a - (bf t (fun y x => (ev (e y)) (u x)) c c + (bf t (fun y x => (ev (r y)) (u x)) c c + bf t (fun y x => (N (r y)) (r x)) c c))
  have a2 : bf s (fun a b => ∑ x ∈ t, C a x * C b x) v v = ∑ x ∈ t, c x * c x := by
    simp only [c, sum_mul_sum]; simp only [bf, mul_sum, sum_mul, sum_comm (s := t)]; /-> ⊢ ∑ x ∈ s, ∑ x_1 ∈ s, ∑ i ∈ t, v x * (C x i * C x_1 i) * v x_1 = ∑ x ∈ s, ∑ y ∈ s, ∑ x_1 ∈ t, v x * C x x_1 * (v y * C y x_1) -/ exact sum2_congr fun _ _ _ _ => sum_congr rfl fun _ _ => by ring
  have a3 : ∑ x ∈ t, c x * c x = ev (∑ x ∈ t, c x • e x) ψ - (ev (∑ a ∈ s, v a • f a) (∑ x ∈ t, c x • u x) + N (∑ a ∈ s, v a • f a) (∑ x ∈ t, c x • r x)) := by
    rw [lcr, lcr]; simp only [lcl, hZ, ← sum_add_distrib, ← sum_sub_distrib, ← mul_add, ← mul_sub]
    --> ⊢ ∑ x ∈ t, c x * c x = ∑ x ∈ t, c x * ∑ x_1 ∈ s, v x_1 * (Z x_1 x - ((ev (f x_1)) (u x) + (N (f x_1)) (r x)))
    exact sum_congr rfl fun x _ => congrArg _ (sum_congr rfl fun a m => by rw [hC a m])
  have a4 (w) : ev (∑ x ∈ t, c x • r x) w = ev (∑ x ∈ t, c x • e x) w - B (∑ x ∈ t, c x • u x) w := by simp only [lcl, hr, mul_sub, sum_sub_distrib]
  rw [bf_sub, a2, ← lcl]; simp only [bf, ← lc2, mul_one] at a1 ⊢
  --> a1 : 0 ≤ ∑ x ∈ t, c x * c x - ((ev (∑ a ∈ t, c a • e a)) (∑ a ∈ t, c a • u a) + ((ev (∑ a ∈ t, c a • r a)) (∑ a ∈ t, c a • u a) + (N (∑ a ∈ t, c a • r a)) (∑ a ∈ t, c a • r a)))
  --> ⊢ 2 * (ev (∑ a ∈ s, v a • f a)) ψ + (∑ x ∈ t, c x * c x - (N (∑ a ∈ s, v a • f a)) (∑ a ∈ s, v a • f a)) ≤ (B ψ) ψ
  generalize ∑ x ∈ t, c x • r x = R at *; generalize ∑ x ∈ t, c x • u x = U at *; generalize ∑ a ∈ s, v a • f a = F at *
  --> R : D;  U : V;  a4 : ∀ (w : V), (ev R) w = (ev (∑ x ∈ t, c x • e x)) w - (B U) w
  --> a1 : 0 ≤ ∑ x ∈ t, c x * c x - ((ev (∑ a ∈ t, c a • e a)) U + ((ev R) U + (N R) R));  F : D
  --> a3 : ∑ x ∈ t, c x * c x = (ev (∑ x ∈ t, c x • e x)) ψ - ((ev F) U + (N F) R)
  --> ⊢ 2 * (ev F) ψ + (∑ x ∈ t, c x * c x - (N F) F) ≤ (B ψ) ψ
  have a5 := h (F + R) (ψ - U)
  --> a5 : 2 * (ev (F + R)) (ψ - U) - (N (F + R)) (F + R) ≤ (B (ψ - U)) (ψ - U)
  simp only [map_add, map_sub, LinearMap.add_apply, LinearMap.sub_apply] at a5
  --> a5 : 2 * ((ev F) ψ + (ev R) ψ - ((ev F) U + (ev R) U)) - ((N F) F + (N R) F + ((N F) R + (N R) R)) ≤ (B ψ) ψ - (B U) ψ - ((B ψ) U - (B U) U)
  linarith [a4 ψ, a4 U, Bc ψ U, Nc F R]

def gtil (k n : ℕ) : Sw := GG (NX + n) - ∑ p ∈ range M, oo k n p • orb p
def Oone (k : ℕ) (f : Sw) : Sw := ∑ a ∈ range m, ip (orb a) f • chi k a
theorem one_body (H : Facts) {k} (hk : k < 2) (ψ : Sw) (t : ℕ → ℝ) :
    bf (range M) (XX k) (fun p => ip (orb p) ψ) (fun p => ip (orb p) ψ) + 2 * ∑ n ∈ range NC, t n * ip (gtil k n) ψ - bf (range NC) (KK k) t t ≤
      h0 (ψ + (2 : ℝ) • Oone k ψ) ψ + Pf 2 ψ ψ + lam k * ip (shf (-1.5) ψ) ψ - mu k * ip ψ ψ := by
  obtain ⟨mM, MU, -⟩ := f_size H
  --> mM : m ≤ M;  MU : M ≤ NU
  have c0 : cnt 0 = NU + NF + NC := rfl
  have nv : NV = NF + NC := rfl
  have c1 (t l) (h : l < NU ∧ t < 4) : l < cnt t := by unfold cnt NG; /-> ⊢ l < if t = 0 then NU + NF + NC else if t < 4 then NU else 0 -/ split_ifs <;> omega
  let u (x) : Sw := ∑ l ∈ range NU, UT k x l • GG l
  let e (x) := ∑ a ∈ range M, XC k x a • atomA 0 a
  let r (x) := e x - (∑ l ∈ range NU, UT k x l • ∑ t ∈ range 4, bt k t • atomA t l + ∑ n ∈ range NF, XF k x n • atomA 0 (NU + n))
  let f (v) := if v < NV then atomA 0 (NU + v) else -∑ i ∈ range M, OC k (v - NV) i • atomA 1 i
  obtain ⟨N, hN⟩ : ∃ N : BF Fn, ∀ a b, N a b = NfA a b / kap k := ⟨(kap k)⁻¹ • NfA, fun a b => inv_mul_eq_div _ _⟩
  have eu (t i x) (h : i < cnt t) : EU k t i x = evfA (atomA t i) (u x) := by rw [EU, if_pos h, lcr]; /-> ⊢ ∑ l ∈ range NU, UT k x l * EV t i l = ∑ a ∈ range NU, UT k x a * (evfA (atomA t i)) (GG a) -/ simp only [EV_eq _ _ _ h, atomA_ev]
  have rr (L : Fn →ₗ[ℝ] ℝ) (F : ℕ → ℕ → ℝ) (h : ∀ t i, i < cnt t → F t i = L (atomA t i)) (x) :
      ∑ a ∈ range M, XC k x a * F 0 a - (∑ l ∈ range NU, UT k x l * ∑ t ∈ range 4, bt k t * F t l + ∑ n ∈ range NF, XF k x n * F 0 (NU + n)) = L (r x) := by
    simp only [r, e, map_sub, map_add, lcr]
    --> ⊢ … = ∑ a ∈ range M, XC k x a * L (atomA 0 a) - (∑ x_1 ∈ range NU, UT k x x_1 * ∑ a ∈ range 4, bt k a * L (atomA a x_1) + ∑ a ∈ range NF, XF k x a * L (atomA 0 (NU + a)))
    exact congrArg₂ _ (sr fun _ _ => by rw [h _ _ (by omega)]) (congrArg₂ _ (sr fun l a => congrArg _ (sr fun t b => by rw [h _ _ (c1 t l ⟨a, b⟩)])) (sr fun _ _ => by rw [h _ _ (by omega)]))
  have ne (x t i) (h : i < cnt t) : NE k t i x = evfA (atomA t i) (u x) + N (atomA t i) (r x) := by
    rw [NE, eu _ _ _ h, hN, ← rr _ (NN t i) fun _ _ => NN_eq _ _ _ _ h]; /-> ⊢ (evfA (atomA t i)) (u x) + NR k t i x / kap k = (evfA (atomA t i)) (u x) + (∑ a ∈ range M, XC k x a * NN t i 0 a - (∑ l ∈ range NU, UT k x l * ∑ t_1 ∈ range 4, bt k t_1 * NN t i t_1 l + ∑ n ∈ range NF, XF k x n * NN t i 0 (NU + n))) / kap k -/ simp only [NR, NB, if_pos h]
  have ff (L : Fn →ₗ[ℝ] ℝ) (F : ℕ → ℕ → ℝ) (h : ∀ t i, i < cnt t → F t i = L (atomA t i)) (v) :
      (if v < NV then F 0 (NU + v) else -∑ i ∈ range M, OC k (v - NV) i * F 1 i) = L (f v) := by
    simp only [f]; split_ifs
    --> h✝ : v < NV  ⊢ F 0 (NU + v) = L (atomA 0 (NU + v))
    · exact h _ _ (by omega)
    --> h✝ : ¬v < NV
    --> ⊢ -∑ i ∈ range M, OC k (v - NV) i * F 1 i = L (-∑ i ∈ range M, OC k (v - NV) i • atomA 1 i)
    · rw [map_neg, lcr, sr fun i a => by rw [h _ _ (c1 1 i (by omega))]]
  have gv (v w) : GV k v w = ∑ x ∈ range NK, CM k v x * CM k w x - N (f v) (f w) := by
    rw [GV, hN, ff (NfA.flip (f w)) (fun t i => NA k t i w) fun t i h => ?_]; /-> ⊢ ∑ x ∈ range NK, CM k v x * CM k w x - ((LinearMap.flip NfA) (f w)) (f v) / kap k = ∑ x ∈ range NK, CM k v x * CM k w x - (NfA (f v)) (f w) / kap k -/ rfl
    --> t i : ℕ;  h : i < cnt t  ⊢ NA k t i w = ((LinearMap.flip NfA) (f w)) (atomA t i)
    rw [NA, NZ, if_pos h]; /-> ⊢ (if w < NV then NN t i 0 (NU + w) else -∑ l ∈ range M, OC k (w - NV) l * NN t i 1 l) = … -/ exact ff (NfA (atomA t i)) (NN t i) (fun _ _ => NN_eq _ _ _ _ h) w
  let z (p) := ip (orb p) ψ
  let v (a) := if a < NF then fw a * ip (GG (NU + a)) ψ else if a < NV then t (a - NF) else z (a - NV)
  have sp (g : ℕ → ℝ → ℝ) : ∑ a ∈ range (NV + M), g a (v a) = ∑ a ∈ range NF, g a (fw a * ip (GG (NU + a)) ψ) + ∑ n ∈ range NC, g (NF + n) (t n) + ∑ p ∈ range M, g (NV + p) (z p) := by
    rw [sum_range_add]; congr 1
    --> ⊢ ∑ x ∈ range NV, g x (v x) = …
    · rw [nv, sum_range_add]; /-> ⊢ ∑ x ∈ range NF, g x (v x) + ∑ x ∈ range NC, g (NF + x) (v (NF + x)) = … -/ congr 1 <;> exact sr fun a h => by simp [v, h, nv]
    --> ⊢ ∑ x ∈ range M, g (NV + x) (v (NV + x)) = ∑ p ∈ range M, g (NV + p) (z p)
    · exact sr fun a h => by simp [v, show ¬NV + a < NF by omega]
  have l1 (a) (h : a ∈ range NF) : a < NV := by rw [mem_range] at h; /-> h : a < NF -/ omega
  have l0 (a) (h : a ∈ range NF) : a < NF := mem_range.1 h
  have l2 (a) (h : a ∈ range NC) : NF + a < NV := by rw [mem_range] at h; /-> h : a < NC -/ omega
  have l3 (a) : ¬NV + a < NF := by omega
  have main := lehmann (BB k) N evfA (BB_comm k) (fun a b => by rw [hN, hN, NfA_comm]) (fun d w => by
      --> d : Fn;  w : Sw  ⊢ 2 * (evfA d) w - (N d) d ≤ ((BB k) w) w
      rw [hN]; exact (dualA H (f_kap H k hk).2.1 d w).trans (coercive H hk w)) (range (NV + M)) (range NK) f e r u (fun x w => by
      --> x : ℕ;  w : Sw  ⊢ (evfA (r x)) w = (evfA (e x)) w - ((BB k) (u x)) w
      simp only [r, map_sub, map_add, LinearMap.sub_apply, LinearMap.add_apply, BB, Ff_eq]
      --> ⊢ (evfA (e x)) w - ((evfA (∑ l ∈ range NU, UT k x l • ∑ t ∈ range 4, bt k t • atomA t l)) w + (evfA (∑ n ∈ range NF, XF k x n • atomA 0 (NU + n))) w) = (evfA (e x)) w - (((∑ t ∈ range 4, bt k t • Bf t) (u x)) w + ∑ n ∈ range NF, fw n * ((ip (GG (NU + n))) (u x) * (ip (GG (NU + n))) w))
      congr 2
      --> ⊢ (evfA (∑ l ∈ range NU, UT k x l • ∑ t ∈ range 4, bt k t • atomA t l)) w = ((∑ t ∈ range 4, bt k t • Bf t) (u x)) w
      · simp only [u, lcl, atomA_ev]; /-> ⊢ ∑ x_1 ∈ range NU, UT k x x_1 * ∑ x ∈ range 4, bt k x * ((Bf x) (GG x_1)) w = ∑ a ∈ range NU, UT k x a * ((∑ t ∈ range 4, bt k t • Bf t) (GG a)) w -/ simp
      --> ⊢ (evfA (∑ n ∈ range NF, XF k x n • atomA 0 (NU + n))) w = ∑ n ∈ range NF, fw n * ((ip (GG (NU + n))) (u x) * (ip (GG (NU + n))) w)
      · rw [lcl]; /-> ⊢ ∑ a ∈ range NF, XF k x a * (evfA (atomA 0 (NU + a))) w = … -/ exact sr fun n h => by rw [XF, eu _ _ _ (by omega)]; /-> n : ℕ;  h : n < NF  ⊢ fw n * (evfA (atomA 0 (NU + n))) (u x) * (evfA (atomA 0 (NU + n))) w = … -/ simp only [atomA_ev, Bf0, mul_assoc])
    (fun a x => if a < NV then 0 else XT k x (a - NV)) (CM k) (fun a _ x => by
      --> a : ℕ;  x✝ : a ∈ range (NV + M);  x : ℕ
      --> ⊢ CM k a x = (if a < NV then 0 else XT k x (a - NV)) - ((evfA (f a)) (u x) + (N (f a)) (r x))
      have : _ = evfA (f a) (u x) + N (f a) (r x) := ff (evfA.flip (u x) + N.flip (r x)) (fun t i => NE k t i x) (ne x) a
      --> this : (if a < NV then NE k 0 (NU + a) x else -∑ i ∈ range M, OC k (a - NV) i * NE k 1 i x) = (evfA (f a)) (u x) + (N (f a)) (r x)
      rw [← this, CM]; /-> ⊢ (if a < NV then -NE k 0 (NU + a) x else XT k x (a - NV) + ∑ i ∈ range M, OC k (a - NV) i * NE k 1 i x) = … - if a < NV then NE k 0 (NU + a) x else -∑ i ∈ range M, OC k (a - NV) i * NE k 1 i x -/ split_ifs <;> ring)
    (fun c => (f_EM H k hk c).trans_eq (sum2_congr fun y _ x _ => by
      --> c : ℕ → ℝ;  y : ℕ;  x✝¹ : y ∈ range NK;  x : ℕ;  x✝ : x ∈ range NK
      --> ⊢ c y * (fun y x => dl y x 1 - EM k y x) y x * c x = c y * (fun y x => dl y x 1 - ((evfA (e y)) (u x) + ((evfA (r y)) (u x) + (N (r y)) (r x)))) y x * c x
      have : _ = evfA (r y) (u x) + N (r y) (r x) := rr (evfA.flip (u x) + N.flip (r x)) (fun t i => NE k t i x) (ne x) y
      --> this : ∑ a ∈ range M, XC k y a * NE k 0 a x - (∑ l ∈ range NU, UT k y l * ∑ t ∈ range 4, bt k t * NE k t l x + ∑ n ∈ range NF, XF k y n * NE k 0 (NU + n) x) = (evfA (r y)) (u x) + (N (r y)) (r x)
      beta_reduce; rw [← this, EM, lcl, sr fun a h => by rw [eu 0 a x (by omega)]])) ψ v (fun x => by
      --> x : ℕ  ⊢ (evfA (e x)) ψ = ∑ a ∈ range (NV + M), v a * if a < NV then 0 else XT k x (a - NV)
      rw [sp fun a y => y * if a < NV then 0 else XT k x (a - NV)]
      --> ⊢ (evfA (e x)) ψ = ((∑ a ∈ range NF, fw a * (ip (GG (NU + a))) ψ * …) + ∑ n ∈ range NC, t n * if NF + n < NV then 0 else XT k x (NF + n - NV)) + ∑ p ∈ range M, z p * if NV + p < NV then 0 else XT k x (NV + p - NV)
      simp +contextual [-mem_range, l0, l1, l2, e, atomA_ev, Bf0, XC, z, orb, mul_sum, sum_mul, mul_assoc]; rw [sum_comm]; /-> ⊢ ∑ y ∈ range M, ∑ x_1 ∈ range M, XT k x y * (CO y x_1 * (ip (GG x_1)) ψ) = ∑ x_1 ∈ range M, ∑ x_2 ∈ range M, CO x_1 x_2 * ((ip (GG x_2)) ψ * XT k x x_1) -/ exact sum2_congr fun _ _ _ _ => by ring)
  --> main : 2 * ∑ a ∈ range (NV + M), v a * (evfA (f a)) ψ + bf (range (NV + M)) (fun a b => ∑ x ∈ range NK, CM k a x * CM k b x - (N (f a)) (f b)) v v ≤ ((BB k) ψ) ψ
  have P : 0 ≤ bf _ _ _ _ := f_one H k hk v
  --> P : 0 ≤ bf (range (NV + M)) (fun v w => base k v w + if w < v then 2 * GV k v w else if w = v then GV k v w else 0) v v
  rw [bf_add, bf_lower fun a _ b _ => by simp only [gv, hN, NfA_comm (f a), mul_comm]] at P
  --> P : 0 ≤ bf (range (NV + M)) (base k) v v + bf (range (NV + M)) (GV k) v v
  simp only [← gv] at main
  --> main : 2 * ∑ a ∈ range (NV + M), v a * (evfA (f a)) ψ + bf (range (NV + M)) (fun a b => GV k a b) v v ≤ ((BB k) ψ) ψ
  have X : ∑ a ∈ range M, z a • ∑ i ∈ range M, OC k a i • GG i = Oone k ψ := by simp only [OC_eq, smul_ite, smul_zero, sum_lt mM]; /-> ⊢ ∑ a ∈ range m, z a • ∑ p ∈ range m, OM k p a • ∑ i ∈ range M, CO p i • GG i = Oone k ψ -/ rfl
  have E1 : ∑ a ∈ range (NV + M), v a * evfA (f a) ψ = Ff ψ ψ + ∑ n ∈ range NC, t n * ip (GG (NX + n)) ψ + -Bf 1 (Oone k ψ) ψ := by
    rw [sp fun a y => y * evfA (f a) ψ, ← X, Ff_eq]
    --> ⊢ ∑ a ∈ range NF, fw a * (ip (GG (NU + a))) ψ * (evfA (f a)) ψ + ∑ n ∈ range NC, t n * (evfA (f (NF + n))) ψ + ∑ p ∈ range M, z p * (evfA (f (NV + p))) ψ = ∑ n ∈ range NF, fw n * ((ip (GG (NU + n))) ψ * (ip (GG (NU + n))) ψ) + … + -((Bf 1) (∑ a ∈ range M, z a • ∑ i ∈ range M, OC k a i • GG i)) ψ
    simp +contextual [-mem_range, l0, f, l1, l2, atomA_ev, Bf0, NX, add_assoc, mul_assoc]
  have E2 : bf (range (NV + M)) (base k) v v = Ff ψ ψ + (bf (range NC) (KK k) t t + 2 * ∑ n ∈ range NC, t n * ∑ p ∈ range M, oo k n p * z p) +
      bf (range M) (fun a b => BR k a b - XX k a b) z z := by
    rw [bf, sp fun a y => ∑ b ∈ range (NV + M), y * base k a b * v b, Ff_eq, bf, mul_sum, ← sum_add_distrib]
    --> ⊢ ∑ a ∈ range NF, ∑ b ∈ range (NV + M), fw a * (ip (GG (NU + a))) ψ * base k a b * v b + ∑ n ∈ range NC, ∑ b ∈ range (NV + M), t n * base k (NF + n) b * v b + ∑ p ∈ range M, ∑ b ∈ range (NV + M), z p * base k (NV + p) b * v b = ∑ n ∈ range NF, fw n * ((ip (GG (NU + n))) ψ * (ip (GG (NU + n))) ψ) + ∑ x ∈ range NC, (∑ b ∈ range NC, t x * KK k x b * t b + 2 * (t x * ∑ p ∈ range M, oo k x p * z p)) + …
    refine congrArg₂ _ (congrArg₂ _ (sr fun a h => ?_) (sr fun a h => ?_)) (sr fun a h => ?_)
    --> a : ℕ;  h : a < NF  ⊢ … = fw a * ((ip (GG (NU + a))) ψ * (ip (GG (NU + a))) ψ)
    · have : fw a ≠ 0 := (div_pos (f_fc H a h) (gn_pos (ga_pos _))).ne'
      simp [base, h, show a < NV + M by omega]; simp only [v, if_pos h]; /-> ⊢ fw a * (ip (GG (NU + a))) ψ * (fw a)⁻¹ * (fw a * (ip (GG (NU + a))) ψ) = … -/ field_simp
    --> a : ℕ;  h : a < NC
    --> ⊢ ∑ b ∈ range (NV + M), t a * base k (NF + a) b * v b = ∑ b ∈ range NC, t a * KK k a b * t b + 2 * (t a * ∑ p ∈ range M, oo k a p * z p)
    · rw [sp fun b y => t a * base k (NF + a) b * y]; simp +contextual [-mem_range, l0, base, l2, l3, l2 a (mem_range.2 h), mul_sum]; /-> ⊢ ∑ x ∈ range M, t a * (2 * oo k a x) * z x = ∑ i ∈ range M, 2 * (t a * (oo k a i * z i)) -/ exact sr fun _ _ => by ring
    --> a : ℕ;  h : a < M
    --> ⊢ ∑ b ∈ range (NV + M), z a * base k (NV + a) b * v b = ∑ b ∈ range M, z a * (fun a b => BR k a b - XX k a b) a b * z b
    · rw [sp fun b y => z a * base k (NV + a) b * y]; /-> ⊢ ∑ a_1 ∈ range NF, z a * base k (NV + a) a_1 * (fw a_1 * (ip (GG (NU + a_1))) ψ) + ∑ n ∈ range NC, z a * base k (NV + a) (NF + n) * t n + ∑ p ∈ range M, z a * base k (NV + a) (NV + p) * z p = … -/ simp +contextual [-mem_range, l0, base, l2, l3]
  have E3 : bf (range M) (BR k) z z = (Bf 1 - h0) (Oone k ψ) (Oone k ψ) := by
    rw [← X, lc2]; refine bf_congr (fun a _ b _ => ?_) _ _
    --> a : ℕ;  x✝¹ : a ∈ range M;  b : ℕ;  x✝ : b ∈ range M
    --> ⊢ BR k a b = ((Bf 1 - h0) (∑ i ∈ range M, OC k a i • GG i)) (∑ i ∈ range M, OC k b i • GG i)
    rw [lc2]; refine sr fun i hi => sr fun j _ => ?_
    --> i : ℕ;  hi : i < M;  j : ℕ;  x✝ : j < M
    --> ⊢ OC k a i * DH i j * OC k b j = OC k a i * ((Bf 1 - h0) (GG i)) (GG j) * OC k b j
    simp only [DH, EV_eq _ _ _ (c1 1 i (by omega)), LinearMap.sub_apply, h0_eq, tk_GG, cform_GG]
  have E4 := Bf1_le H (ψ + Oone k ψ)
  --> E4 : ((Bf 1) (ψ + Oone k ψ)) (ψ + Oone k ψ) ≤ (h0 (ψ + Oone k ψ)) (ψ + Oone k ψ)
  rw [E2, bf_sub, E3] at P; rw [E1, BB_eq, Bf3] at main
  --> P : 0 ≤ (Ff ψ) ψ + (bf (range NC) (KK k) t t + 2 * ∑ n ∈ range NC, t n * ∑ p ∈ range M, oo k n p * z p) + (((Bf 1 - h0) (Oone k ψ)) (Oone k ψ) - bf (range M) (XX k) z z) + bf (range (NV + M)) (GV k) v v
  --> main : 2 * ((Ff ψ) ψ + ∑ n ∈ range NC, t n * (ip (GG (NX + n))) ψ + -((Bf 1) (Oone k ψ)) ψ) + … ≤ -mu k * (ip ψ) ψ + ((Bf 1) ψ) ψ + ((Pf 2) ψ) ψ + lam k * (1 / 2 * ((ip ((shf (-1.5)) ψ)) ψ + (ip ((shf (-1.5)) ψ)) ψ)) + (Ff ψ) ψ
  simp only [gtil, map_add, map_sub, map_smul, LinearMap.add_apply, LinearMap.sub_apply, LinearMap.smul_apply, smul_eq_mul, lcl, mul_sub, sum_sub_distrib, z] at P E4 ⊢
  --> P : 0 ≤ (Ff ψ) ψ + (bf (range NC) (KK k) t t + 2 * ∑ x ∈ range NC, t x * ∑ x_1 ∈ range M, oo k x x_1 * (ip (orb x_1)) ψ) + (((Bf 1) (Oone k ψ)) (Oone k ψ) - (h0 (Oone k ψ)) (Oone k ψ) - bf (range M) (XX k) (fun p => (ip (orb p)) ψ) fun p => (ip (orb p)) ψ) + bf (range (NV + M)) (GV k) v v
  --> E4 : ((Bf 1) ψ) ψ + ((Bf 1) (Oone k ψ)) ψ + (((Bf 1) ψ) (Oone k ψ) + ((Bf 1) (Oone k ψ)) (Oone k ψ)) ≤ (h0 ψ) ψ + (h0 (Oone k ψ)) ψ + ((h0 ψ) (Oone k ψ) + (h0 (Oone k ψ)) (Oone k ψ))
  --> ⊢ … + (2 * ∑ x ∈ range NC, t x * (ip (GG (NX + x))) ψ - 2 * ∑ x ∈ range NC, t x * ∑ a ∈ range M, oo k x a * (ip (orb a)) ψ) - bf (range NC) (KK k) t t ≤ (h0 ψ) ψ + 2 * (h0 (Oone k ψ)) ψ + ((Pf 2) ψ) ψ + lam k * (ip ((shf (-1.5)) ψ)) ψ - mu k * (ip ψ) ψ
  linarith [Bf_comm 1 ψ (Oone k ψ), h0_comm ψ (Oone k ψ)]
end
section
/-! ## Fock space -/
section
open Function Equiv
variable (μ : Measure Space) [IsProbabilityMeasure μ]
abbrev Fk := (ℕ → Bool) → Bc (ℕ → Space)
def spins (σ : Fin 7 → Bool) (i : ℕ) : Bool := if h : i < 7 then σ ⟨i, h⟩ else false
def fB : BF Fk := ∑ σ, ((LinearMap.mul ℝ _).compr₂ (Ex (pw μ ℕ))).compl₁₂ (LinearMap.proj (spins σ)) (LinearMap.proj (spins σ))
theorem fB_eq (F G : Fk) : fB μ F G = ∑ σ, Ex (pw μ ℕ) (F (spins σ) * G (spins σ)) := by simp [fB]
theorem fB_comm (F G) : fB μ F G = fB μ G F := by simp only [fB_eq, mul_comm]
theorem fB_nn (F) : 0 ≤ fB μ F F := by rw [fB_eq]; /-> ⊢ 0 ≤ ∑ σ, (Ex (pw μ ℕ)) (F (spins σ) * F (spins σ)) -/ exact sum_nonneg fun _ _ => Ex_sq _ _
def fP (e : Perm ℕ) : Fk →ₗ[ℝ] Fk := LinearMap.pi fun σ => (rl e).toLinearMap ∘ₗ LinearMap.proj (σ ∘ e)
def fA (j : ℕ) (f : Bc Space) (s : Bool) : Fk →ₗ[ℝ] Fk := LinearMap.pi fun σ => an μ j f ∘ₗ LinearMap.proj (update σ j s)
def fM (j : ℕ) (f : Bc Space) (s : Bool) : Fk →ₗ[ℝ] Fk :=
  LinearMap.pi fun σ => (if σ j = s then 1 else 0 : ℝ) • (LinearMap.mulLeft ℝ (on1 j f) ∘ₗ LinearMap.proj σ)
theorem fP_eq (e F σ) : fP e F σ = rl e (F (σ ∘ e)) := rfl
theorem fA_eq (j f s F σ) : fA μ j f s F σ = an μ j f (F (update σ j s)) := rfl
theorem fM_eq (j f s F σ) : fM j f s F σ = (if σ j = s then 1 else 0 : ℝ) • (on1 j f * F σ) := rfl
theorem fP_fP (e d F) : fP e (fP d F) = fP (e * d) F := rfl
theorem fP_fM (e j f s F) : fP e (fM j f s F) = fM (e j) f s (fP e F) := rfl
theorem fP_fA (e j f s F) : fP e (fA μ j f s F) = fA μ (e j) f s (fP e F) := by
  funext σ; /-> σ : ℕ → Bool  ⊢ (fP e) ((fA μ j f s) F) σ = (fA μ (e j) f s) ((fP e) F) σ -/ simp only [fP_eq, fA_eq, an_rl μ e.injective, update_comp_eq_of_injective _ e.injective]
def FI (j : ℕ) (F : Fk) : Prop := ∀ σ, Ind j (F σ) ∧ ∀ s, F (update σ j s) = F σ
theorem fi_fA (j f s F) : FI j (fA μ j f s F) := fun σ => ⟨ind_an μ _ _ _, by simp [fA_eq]⟩
theorem FI.a {j F} (h : FI j F) (i f s) : FI j (fA μ i f s F) := by
  obtain rfl | n := eq_or_ne j i
  --> ⊢ FI j ((fA μ j f s) F)
  exacts [fi_fA μ _ _ _ _, fun σ => ⟨(h _).1.an μ _ _, fun t => by simp only [fA_eq, update_comm n, (h _).2]⟩]
theorem FI.m {i j F} (h : FI j F) (n : i ≠ j) (f s) : FI j (fM i f s F) := fun σ =>
  ⟨fun x y => by simp only [fM_eq, BoundedContinuousFunction.smul_apply, (ind_on1 n f).mul (h σ).1 x y], fun t => by simp only [fM_eq, (h _).2, update_of_ne n]⟩
theorem FI.p {j F} (h : FI j F) (e : Perm ℕ) : FI (e j) (fP e F) := fun σ => by
  --> ⊢ Ind (e j) ((fP e) F σ) ∧ ∀ (s : Bool), (fP e) F (update σ (e j) s) = (fP e) F σ
  simp [Ind, fP_eq, update_comp_eq_of_injective _ e.injective, (h _).2, (h _).1 _ _]
theorem fA_comm {i j : ℕ} (n : i ≠ j) (f s g t F) : fA μ i f s (fA μ j g t F) = fA μ j g t (fA μ i f s F) := by
  funext σ; /-> σ : ℕ → Bool  ⊢ (fA μ i f s) ((fA μ j g t) F) σ = (fA μ j g t) ((fA μ i f s) F) σ -/ simp only [fA_eq, an_comm μ n, update_comm n]
theorem fA_fM {i j : ℕ} (n : j ≠ i) (f s g t F) : fA μ i f s (fM j g t F) = fM j g t (fA μ i f s F) := by
  funext σ; /-> σ : ℕ → Bool  ⊢ (fA μ i f s) ((fM j g t) F) σ = (fM j g t) ((fA μ i f s) F) σ -/ simp only [fA_eq, fM_eq, update_of_ne n, map_smul, an_mul μ (ind_on1 n g)]
theorem fA_fM' {j F} (h : FI j F) (f s g t) : fA μ j f s (fM j g t F) = ((if s = t then 1 else 0) * Ex μ (f * g)) • F := by
  funext σ; /-> σ : ℕ → Bool  ⊢ (fA μ j f s) ((fM j g t) F) σ = (((if s = t then 1 else 0) * (Ex μ) (f * g)) • F) σ -/ simp only [fA_eq, fM_eq, update_self, map_smul, (h _).2, an_on1 μ (h _).1, smul_smul, Pi.smul_apply]
theorem fB_swap {i j : ℕ} (hi : i < 7) (hj : j < 7) (F G) : fB μ (fP (Equiv.swap i j) F) (fP (Equiv.swap i j) G) = fB μ F G := by
  simp only [fB_eq, fP_eq, ← map_mul, Ex_rl μ (Equiv.injective _)]
  --> ⊢ ∑ x, (Ex (pw μ ℕ)) (F (spins x ∘ ⇑(Equiv.swap i j)) * G (spins x ∘ ⇑(Equiv.swap i j))) = ∑ σ, (Ex (pw μ ℕ)) (F (spins σ) * G (spins σ))
  refine Fintype.sum_bijective (· ∘ Equiv.swap ⟨i, hi⟩ ⟨j, hj⟩) (Involutive.bijective fun σ => by ext; simp) _ _ fun σ => ?_
  --> σ : Fin 7 → Bool
  --> ⊢ (Ex (pw μ ℕ)) (F (spins σ ∘ ⇑(Equiv.swap i j)) * G (spins σ ∘ ⇑(Equiv.swap i j))) = (Ex (pw μ ℕ)) (F (spins (σ ∘ ⇑(Equiv.swap ⟨i, hi⟩ ⟨j, hj⟩))) * G (spins (σ ∘ ⇑(Equiv.swap ⟨i, hi⟩ ⟨j, hj⟩))))
  have : spins σ ∘ Equiv.swap i j = spins (σ ∘ Equiv.swap ⟨i, hi⟩ ⟨j, hj⟩) := by
    ext k; simp only [comp_apply, spins, swap_apply_def, Fin.mk.injEq]; /-> k : ℕ  ⊢ (if h : (if k = i then j else if k = j then i else k) < 7 then σ ⟨if k = i then j else if k = j then i else k, ⋯⟩ else false) = if h : k < 7 then σ (if k = i then ⟨j, hj⟩ else if k = j then ⟨i, hi⟩ else ⟨k, ⋯⟩) else false -/ grind
  rw [this]
theorem fB_adj {j F} (hj : j < 7) (h : FI j F) (f s G) : fB μ F (fA μ j f s G) = 2 * fB μ (fM j f s F) G := by
  let u (σ : Fin 7 → Bool) := Ex (pw μ ℕ) (F (spins σ) * an μ j f (G (spins σ)))
  have e (σ) : spins (update σ ⟨j, hj⟩ s) = update (spins σ) j s := by ext k; simp only [spins, update_apply, Fin.mk.injEq]; /-> k : ℕ  ⊢ (if h : k < 7 then if k = j then s else σ ⟨k, ⋯⟩ else false) = if k = j then s else if h : k < 7 then σ ⟨k, h⟩ else false -/ grind
  have a : fB μ F (fA μ j f s G) = ∑ σ, u (update σ ⟨j, hj⟩ s) := by simp only [u, e, (h _).2, fB_eq, fA_eq]
  have b : fB μ (fM j f s F) G = ∑ σ : Fin 7 → Bool, (if σ ⟨j, hj⟩ = s then 1 else 0) * u σ := by
    simp only [u, fB_eq, fM_eq, smul_mul_assoc, map_smul, an_adj μ (h _).1, smul_eq_mul, spins, dif_pos hj]
  rw [a, b, two_mul]; generalize (⟨j, hj⟩ : Fin 7) = k
  --> k : Fin 7
  --> ⊢ ∑ σ, u (update σ k s) = ∑ σ, (if σ k = s then 1 else 0) * u σ + ∑ σ, (if σ k = s then 1 else 0) * u σ
  nth_rw 3 [← (Involutive.bijective (f := fun σ : Fin 7 → Bool => update σ k (!σ k)) fun σ => by simp).sum_comp]
  --> ⊢ ∑ σ, u (update σ k s) = … + ∑ i, (if update i k (!i k) k = s then 1 else 0) * u (update i k !i k)
  rw [← sum_add_distrib]; refine sum_congr rfl fun σ _ => ?_
  --> σ : Fin 7 → Bool;  x✝ : σ ∈ univ
  --> ⊢ u (update σ k s) = (if σ k = s then 1 else 0) * u σ + (if update σ k (!σ k) k = s then 1 else 0) * u (update σ k !σ k)
  obtain rfl | rfl := Bool.eq_or_eq_not s (σ k) <;> simp
/-- `F` is a state of `n` fermions. -/
def Sec (n : ℕ) (F : Fk) : Prop := (∀ j, n ≤ j → FI j F) ∧ ∀ i < n, ∀ j < n, i ≠ j → fP (Equiv.swap i j) F = -F
def fC (n : ℕ) (f : Bc Space) (s : Bool) (F : Fk) : Fk := fM n f s F - ∑ i ∈ range n, fP (Equiv.swap i n) (fM n f s F)
theorem Sec.a {n F} (h : Sec (n + 1) F) (f s) : Sec n (fA μ n f s F) := by
  refine ⟨fun j e => ?_, fun i a j b e => ?_⟩
  --> j : ℕ;  e : n ≤ j  ⊢ FI j ((fA μ n f s) F)
  · obtain rfl | e := e.eq_or_lt
    --> e : n ≤ n  ⊢ FI n ((fA μ n f s) F)
    exacts [fi_fA μ _ _ _ _, (h.1 j e).a μ _ _ _]
  --> i : ℕ;  a : i < n;  j : ℕ;  b : j < n;  e : i ≠ j
  --> ⊢ (fP (Equiv.swap i j)) ((fA μ n f s) F) = -(fA μ n f s) F
  · rw [fP_fA, h.2 i (by omega) j (by omega) e, swap_apply_of_ne_of_ne a.ne' b.ne', map_neg]
theorem Sec.c {n F} (h : Sec n F) (f s) : Sec (n + 1) (fC n f s F) := by
  have A (i) (a : i < n) (j) (b : j < n) (e : i ≠ j) : fP (Equiv.swap i j) (fM n f s F) = -fM n f s F := by
    rw [fP_fM, h.2 i a j b e, swap_apply_of_ne_of_ne a.ne' b.ne', map_neg]
  have B (i) (a : i < n) : fP (Equiv.swap i n) (fC n f s F) = -fC n f s F := by
    rw [fC, ← add_sum_erase _ _ (mem_range.2 a), map_sub, map_add, map_sum, fP_fP, swap_mul_self,
      sum_congr rfl (g := fun j => -fP (Equiv.swap j n) (fM n f s F)), sum_neg_distrib, show fP 1 (fM n f s F) = fM n f s F from rfl]
    --> ⊢ (fP (Equiv.swap i n)) ((fM n f s) F) - ((fM n f s) F + -∑ x ∈ (range n).erase i, (fP (Equiv.swap x n)) ((fM n f s) F)) = -((fM n f s) F - ((fP (Equiv.swap i n)) ((fM n f s) F) + ∑ x ∈ (range n).erase i, (fP (Equiv.swap x n)) ((fM n f s) F)))
    · abel
    --> ⊢ ∀ x ∈ (range n).erase i, (fP (Equiv.swap i n)) ((fP (Equiv.swap x n)) ((fM n f s) F)) = -(fP (Equiv.swap x n)) ((fM n f s) F)
    intro j hj; simp only [mem_erase, mem_range] at hj
    --> j : ℕ;  hj : j ≠ i ∧ j < n
    --> ⊢ (fP (Equiv.swap i n)) ((fP (Equiv.swap j n)) ((fM n f s) F)) = -(fP (Equiv.swap j n)) ((fM n f s) F)
    rw [← map_neg, ← A j hj.2 i a hj.1, fP_fP, fP_fP]; congr 2; ext k; simp only [Perm.mul_apply, swap_apply_def]; /-> k : ℕ  ⊢ (if (if k = j then n else if k = n then j else k) = i then n else if (if k = j then n else if k = n then j else k) = n then i else if k = j then n else if k = n then j else k) = if (if k = j then i else if k = i then j else k) = j then n else if (if k = j then i else if k = i then j else k) = n then j else if k = j then i else if k = i then j else k -/ grind
  refine ⟨fun j e => ?_, fun i a j b e => ?_⟩
  --> j : ℕ;  e : n + 1 ≤ j  ⊢ FI j (fC n f s F)
  · have a := (h.1 j (by omega)).m (i := n) (by omega) f s
    --> a : FI j ((fM n f s) F)
    have b (i) (hi : i ∈ range n) : FI j (fP (Equiv.swap i n) (fM n f s F)) := by
      have := a.p (Equiv.swap i n); /-> this : FI ((Equiv.swap i n) j) ((fP (Equiv.swap i n)) ((fM n f s) F)) -/ rwa [swap_apply_of_ne_of_ne (by have := mem_range.1 hi; omega) (by omega)] at this
    refine fun σ => ⟨fun x y => ?_, fun t => ?_⟩ <;> simp only [fC, Pi.sub_apply, Finset.sum_apply, BoundedContinuousFunction.sub_apply, bc_sum]
    --> σ : ℕ → Bool;  x : ℕ → Space;  y : Space
    --> ⊢ ((fM n f s) F σ) (update x j y) - ∑ i ∈ range n, ((fP (Equiv.swap i n)) ((fM n f s) F) σ) (update x j y) = ((fM n f s) F σ) x - ∑ i ∈ range n, ((fP (Equiv.swap i n)) ((fM n f s) F) σ) x
    · rw [(a σ).1, sum_congr rfl fun i hi => (b i hi σ).1 x y]
    --> σ : ℕ → Bool;  t : Bool
    --> ⊢ (fM n f s) F (update σ j t) - ∑ c ∈ range n, (fP (Equiv.swap c n)) ((fM n f s) F) (update σ j t) = (fM n f s) F σ - ∑ c ∈ range n, (fP (Equiv.swap c n)) ((fM n f s) F) σ
    · rw [(a σ).2, sum_congr rfl fun i hi => (b i hi σ).2 t]
  --> i : ℕ;  a : i < n + 1;  j : ℕ;  b : j < n + 1;  e : i ≠ j
  --> ⊢ (fP (Equiv.swap i j)) (fC n f s F) = -fC n f s F
  obtain a | rfl := Nat.lt_succ_iff_lt_or_eq.1 a
  swap; /-> h : Sec i F;  A : ∀ i_1 < i, ∀ j < i, i_1 ≠ j → (fP (Equiv.swap i_1 j)) ((fM i f s) F) = -(fM i f s) F;  B : ∀ i_1 < i, (fP (Equiv.swap i_1 i)) (fC i f s F) = -fC i f s F;  a : i < i + 1;  b : j < i + 1  ⊢ (fP (Equiv.swap i j)) (fC i f s F) = -fC i f s F -/ · rw [swap_comm, B j (by omega)]
  --> a : i < n
  obtain b | rfl := Nat.lt_succ_iff_lt_or_eq.1 b
  swap; /-> h : Sec j F;  A : ∀ i < j, ∀ j_1 < j, i ≠ j_1 → (fP (Equiv.swap i j_1)) ((fM j f s) F) = -(fM j f s) F;  B : ∀ i < j, (fP (Equiv.swap i j)) (fC j f s F) = -fC j f s F;  a✝ : i < j + 1;  b : j < j + 1;  a : i < j  ⊢ (fP (Equiv.swap i j)) (fC j f s F) = -fC j f s F -/ · exact B i a
  --> b : j < n
  rw [show Equiv.swap i j = Equiv.swap i n * Equiv.swap j n * Equiv.swap i n by ext k; simp only [Perm.mul_apply, swap_apply_def]; /-> k : ℕ  ⊢ (long) -/ grind]
  --> ⊢ (fP (Equiv.swap i n * Equiv.swap j n * Equiv.swap i n)) (fC n f s F) = -fC n f s F
  simp only [← fP_fP, B, a, b, map_neg, neg_neg]
theorem Sec.aa {n F} (h : Sec (n + 2) F) (f s g t) : fA μ n f s (fA μ (n + 1) g t F) = -fA μ n g t (fA μ (n + 1) f s F) := by
  have k := ((h.a μ g t).a μ f s).1
  --> k : ∀ (j : ℕ), n ≤ j → FI j ((fA μ n f s) ((fA μ (n + 1) g t) F))
  have : fP (Equiv.swap n (n + 1)) (fA μ n f s (fA μ (n + 1) g t F)) = fA μ n f s (fA μ (n + 1) g t F) := by
    ext σ x; /-> σ : ℕ → Bool;  x : ℕ → Space  ⊢ ((fP (Equiv.swap n (n + 1))) … σ) x = ((fA μ n f s) ((fA μ (n + 1) g t) F) σ) x -/ simp only [fP_eq, rl_apply, comp_swap_eq_update, (k n le_rfl _).2, (k n le_rfl _).1 _ _, (k (n + 1) n.le_succ _).2, (k (n + 1) n.le_succ _).1 _ _]
  rw [← this, fP_fA, fP_fA, h.2 _ (by omega) _ (by omega) (by omega), swap_apply_left, swap_apply_right, fA_comm μ (by omega), map_neg, map_neg]
theorem Sec.ac {n F} (h : Sec (n + 1) F) (f s g t) :
    fA μ (n + 1) f s (fC (n + 1) g t F) = ((if s = t then 1 else 0) * Ex μ (f * g)) • F - fC n g t (fA μ n f s F) := by
  have A (i) (hi : i < n + 1) : fA μ (n + 1) f s (fP (Equiv.swap i (n + 1)) (fM (n + 1) g t F)) = fM i g t (fA μ i f s F) := by
    have a := fi_fA μ i f s F
    --> a : FI i ((fA μ i f s) F)
    have b := (h.1 _ le_rfl).a μ i f s
    --> b : FI (n + 1) ((fA μ i f s) F)
    have : fP (Equiv.swap i (n + 1)) (fA μ i f s F) = fA μ i f s F := by
      ext σ x; /-> σ : ℕ → Bool;  x : ℕ → Space  ⊢ ((fP (Equiv.swap i (n + 1))) ((fA μ i f s) F) σ) x = ((fA μ i f s) F σ) x -/ simp only [fP_eq, rl_apply, comp_swap_eq_update, (a _).2, (a _).1 _ _, (b _).2, (b _).1 _ _]
    rw [← this, fP_fM, fP_fA, swap_apply_left, swap_apply_right, fA_fM μ hi.ne]
  rw [fC, map_sub, fA_fM' μ (h.1 _ le_rfl), map_sum, sum_range_succ_comm, A n (by omega), fC, sub_eq_add_neg (fM _ _ _ _), ← sum_neg_distrib]
  --> ⊢ … - ((fM n g t) ((fA μ n f s) F) + ∑ x ∈ range n, (fA μ (n + 1) f s) ((fP (Equiv.swap x (n + 1))) ((fM (n + 1) g t) F))) = ((if s = t then 1 else 0) * (Ex μ) (f * g)) • F - ((fM n g t) ((fA μ n f s) F) + ∑ x ∈ range n, -(fP (Equiv.swap x n)) ((fM n g t) ((fA μ n f s) F)))
  congr 2; refine sum_congr rfl fun i hi => ?_
  --> i : ℕ;  hi : i ∈ range n
  --> ⊢ (fA μ (n + 1) f s) ((fP (Equiv.swap i (n + 1))) ((fM (n + 1) g t) F)) = -(fP (Equiv.swap i n)) ((fM n g t) ((fA μ n f s) F))
  rw [mem_range] at hi
  --> hi : i < n
  rw [A i (by omega), fP_fM, fP_fA, h.2 _ (by omega) _ (by omega) hi.ne, swap_apply_right, map_neg, map_neg, neg_neg]
theorem Sec.adj {n F G} (hn : n < 7) (h : Sec n F) (k : Sec (n + 1) G) (f s) : fB μ (fC n f s F) G = (n + 1) / 2 * fB μ F (fA μ n f s G) := by
  rw [fB_adj μ hn (h.1 _ le_rfl), fC, map_sub, map_sum, LinearMap.sub_apply, LinearMap.sum_apply, sum_congr rfl (g := fun _ => -fB μ (fM n f s F) G)]
  --> ⊢ ((fB μ) ((fM n f s) F)) G - ∑ x ∈ range n, -((fB μ) ((fM n f s) F)) G = (↑n + 1) / 2 * (2 * ((fB μ) ((fM n f s) F)) G)
  · simp; /-> ⊢ ((fB μ) ((fM n f s) F)) G + ↑n * ((fB μ) ((fM n f s) F)) G = (↑n + 1) / 2 * (2 * ((fB μ) ((fM n f s) F)) G) -/ ring
  --> ⊢ ∀ x ∈ range n, ((fB μ) ((fP (Equiv.swap x n)) ((fM n f s) F))) G = -((fB μ) ((fM n f s) F)) G
  intro i hi; rw [mem_range] at hi
  --> i : ℕ;  hi : i < n  ⊢ ((fB μ) ((fP (Equiv.swap i n)) ((fM n f s) F))) G = -((fB μ) ((fM n f s) F)) G
  rw [← fB_swap μ (hi.trans hn) hn (fM n f s F), k.2 _ (by omega) _ (by omega) hi.ne, map_neg, neg_neg]

/-- Canonical anticommutation relations for `M` orbitals, in the sectors of up to seven particles. -/
structure CAR (V : Type) [AddCommGroup V] [Module ℝ V] where
  S : ℕ → V → Prop
  B : ℕ → BF V
  a : ℕ → ℕ → Bool → V →ₗ[ℝ] V
  c : ℕ → ℕ → Bool → V → V
  comm : ∀ n F G, B n F G = B n G F
  nn : ∀ n F, 0 ≤ B n F F
  Sa : ∀ {n F}, S (n + 1) F → ∀ p s, S n (a n p s F)
  Sc : ∀ {n F}, S n F → ∀ p s, S (n + 1) (c n p s F)
  aa : ∀ {n F}, S (n + 2) F → ∀ p s q t, a n p s (a (n + 1) q t F) = -a n q t (a (n + 1) p s F)
  ac : ∀ {n F}, S (n + 1) F → ∀ {p q}, p < M → q < M → ∀ s t,
    a (n + 1) p s (c (n + 1) q t F) = ((if s = t then 1 else 0) * dl p q 1) • F - c n q t (a n p s F)
  adj : ∀ {n F G}, n < 7 → S n F → S (n + 1) G → ∀ p s, B (n + 1) (c n p s F) G = B n F (a n p s G)
  bessel : ∀ n < 7, ∀ F, ∑ p ∈ range M, ∑ s, B n (a n p s F) (a n p s F) ≤ (n + 1) * B (n + 1) F F

def fock (o : ℕ → Bc Space) (ho : ∀ p < M, ∀ q < M, Ex μ (o p * o q) = dl p q 1) (w : ℝ) (hw : 0 ≤ w) : CAR Fk where
  S := Sec
  B n := (w * 2 ^ n / n.factorial) • fB μ
  a n p := fA μ n (o p)
  c n p := fC n (o p)
  comm n F G := by simp only [LinearMap.smul_apply, fB_comm μ F]
  nn n F := mul_nonneg (by positivity) (fB_nn μ F)
  Sa h _ _ := h.a μ _ _
  Sc h _ _ := h.c _ _
  aa h _ _ _ _ := h.aa μ _ _ _ _
  ac h p q hp hq s t := by rw [h.ac μ, ho p hp q hq]
  adj hn h k p s := by
    --> ⊢ (((w * 2 ^ (n✝ + 1) / ↑(n✝ + 1).factorial) • fB μ) (fC n✝ (o p) s F✝)) G✝ = (((w * 2 ^ n✝ / ↑n✝.factorial) • fB μ) F✝) ((fA μ n✝ (o p) s) G✝)
    simp only [LinearMap.smul_apply, h.adj μ hn k, smul_eq_mul, Nat.factorial_succ]; push_cast; field_simp; /-> ⊢ w * 2 ^ (n✝ + 1) * ((fB μ) F✝) ((fA μ n✝ (o p) s) G✝) = w * 2 * ((fB μ) F✝) ((fA μ n✝ (o p) s) G✝) * 2 ^ n✝ -/ ring
  bessel n hn F := by
    --> ⊢ ∑ p ∈ range M, ∑ s, (((w * 2 ^ n / ↑n.factorial) • fB μ) ((fA μ n (o p) s) F)) ((fA μ n (o p) s) F) ≤ (↑n + 1) * (((w * 2 ^ (n + 1) / ↑(n + 1).factorial) • fB μ) F) F
    set G := ∑ p ∈ range M, ∑ s, fM n (o p) s (fA μ n (o p) s F) with hG
    have A (K) : 2 * fB μ G K = ∑ p ∈ range M, ∑ s, fB μ (fA μ n (o p) s F) (fA μ n (o p) s K) := by
      simp only [hG, map_sum, LinearMap.sum_apply, mul_sum, fB_adj μ hn (fi_fA μ _ _ _ _)]
    have B : 2 * fB μ G G = 2 * fB μ G F := by
      rw [A, A]; refine sum_congr rfl fun p hp => sum_congr rfl fun s _ => congrArg _ ?_
      --> p : ℕ;  hp : p ∈ range M;  s : Bool;  x✝ : s ∈ univ  ⊢ (fA μ n (o p) s) G = (fA μ n (o p) s) F
      simp only [hG, map_sum, fA_fM' μ (fi_fA μ _ _ _ _)]
      --> ⊢ ∑ x ∈ range M, ∑ x_1, ((if s = x_1 then 1 else 0) * (Ex μ) (o p * o x)) • (fA μ n (o x) x_1) F = (fA μ n (o p) s) F
      rw [sum_congr rfl fun q hq => by rw [ho p (mem_range.1 hp) q (mem_range.1 hq)]]
      --> ⊢ ∑ q ∈ range M, ∑ x, ((if s = x then 1 else 0) * dl p q 1) • (fA μ n (o q) x) F = (fA μ n (o p) s) F
      simp only [ite_mul, one_mul, zero_mul, ite_smul, zero_smul, sum_ite_eq, mem_univ, if_true, dl, hp, one_smul]
    have C := fB_nn μ (F - G)
    --> C : 0 ≤ ((fB μ) (F - G)) (F - G)
    simp only [map_sub, LinearMap.sub_apply, fB_comm μ F G] at C
    --> C : 0 ≤ ((fB μ) F) F - ((fB μ) G) F - (((fB μ) G) F - ((fB μ) G) G)
    simp only [LinearMap.smul_apply, smul_eq_mul, ← mul_sum, ← A]
    --> ⊢ w * 2 ^ n / ↑n.factorial * (2 * ((fB μ) G) F) ≤ (↑n + 1) * (w * 2 ^ (n + 1) / ↑(n + 1).factorial * ((fB μ) F) F)
    refine (mul_le_mul_of_nonneg_left (show 2 * fB μ G F ≤ 2 * fB μ F F by linarith) (by positivity)).trans_eq ?_
    --> ⊢ w * 2 ^ n / ↑n.factorial * (2 * ((fB μ) F) F) = …
    rw [Nat.factorial_succ]; push_cast; field_simp; /-> ⊢ w * 2 ^ n * 2 * ((fB μ) F) F = w * ((fB μ) F) F * 2 ^ (n + 1) -/ ring

abbrev Cf := Fin 5 → Space
theorem pauli_perm {ψ : Bc Cf} (h : Pauli 3 ψ) (e : Perm (Fin 5)) (k : ∀ i, (e i).1 < 3 ↔ i.1 < 3) : rl e ψ = ((Perm.sign e : ℤ) : ℝ) • ψ := by
  induction hn : e.support.card using Nat.strong_induction_on generalizing e with | _ n ih
  --> n : ℕ
  --> ih : ∀ m < n, ∀ (e : Perm (Fin 5)), (∀ (i : Fin 5), ↑(e i) < 3 ↔ ↑i < 3) → #e.support = m → (rl ⇑e) ψ = ↑↑(Perm.sign e) • ψ
  --> hn : #e.support = n
  by_cases z : ∀ i, e i = i
  --> z : ∀ (i : Fin 5), e i = i
  · obtain rfl : e = 1 := Equiv.ext z
    --> ⊢ (rl ⇑1) ψ = ↑↑(Perm.sign 1) • ψ
    ext; /-> x✝ : Fin 5 → Space  ⊢ ((rl ⇑1) ψ) x✝ = (↑↑(Perm.sign 1) • ψ) x✝ -/ simp
  --> z : ¬∀ (i : Fin 5), e i = i
  obtain ⟨i, z⟩ := not_forall.1 z
  --> i : Fin 5;  z : ¬e i = i
  have a := ih _ (hn ▸ Perm.card_support_swap_mul z) (Equiv.swap i (e i) * e) (fun j => by
    --> j : Fin 5  ⊢ ↑((Equiv.swap i (e i) * e) j) < 3 ↔ ↑j < 3
    have := k i; have := k j; simp only [Perm.mul_apply, swap_apply_def]; grind) rfl
  --> a : (rl ⇑(Equiv.swap i (e i) * e)) ψ = ↑↑(Perm.sign (Equiv.swap i (e i) * e)) • ψ
  ext x
  --> x : Fin 5 → Space  ⊢ ((rl ⇑e) ψ) x = (↑↑(Perm.sign e) • ψ) x
  have := congrArg (· (x ∘ Equiv.swap i (e i))) a
  --> this : ((rl ⇑(Equiv.swap i (e i) * e)) ψ) (x ∘ ⇑(Equiv.swap i (e i))) = (↑↑(Perm.sign (Equiv.swap i (e i) * e)) • ψ) (x ∘ ⇑(Equiv.swap i (e i)))
  simp only [BoundedContinuousFunction.smul_apply, h i (e i) (Ne.symm z) (k i).symm] at this
  --> this : ((rl ⇑(Equiv.swap i (e i) * e)) ψ) (x ∘ ⇑(Equiv.swap i (e i))) = ↑↑(Perm.sign (Equiv.swap i (e i) * e)) • -ψ x
  simpa [comp_def, Ne.symm z] using this

def gam1 (ψ : Bc Cf) (f g : Bc Space) := ∑ i, Ex (pw μ _) (an μ i f ψ * an μ i g ψ)
def gam2 (ψ : Bc Cf) (f g f' g' : Bc Space) := ∑ i, ∑ j, if i = j then 0 else Ex (pw μ _) (an μ j g (an μ i f ψ) * an μ j g' (an μ i f' ψ))
theorem perm_sum (u : Fin 5 → Fin 5 → ℝ) : ∑ e : Perm (Fin 5), u (e⁻¹ 4) (e⁻¹ 3) = 6 * ∑ i, ∑ j, if i = j then 0 else u i j := by
  have c : ∀ i j : Fin 5, (univ.filter fun e : Perm (Fin 5) => (e⁻¹ 4, e⁻¹ 3) = (i, j)).card = if i = j then 0 else 6 := by decide +kernel
  rw [← sum_fiberwise' univ (fun e : Perm (Fin 5) => (e⁻¹ 4, e⁻¹ 3)) fun p => u p.1 p.2, Fintype.sum_prod_type]
  --> ⊢ ∑ x, ∑ y, ∑ i with (i⁻¹ 4, i⁻¹ 3) = (x, y), u (x, y).1 (x, y).2 = 6 * ∑ i, ∑ j, if i = j then 0 else u i j
  simp only [sum_const, c, mul_sum]; /-> ⊢ ∑ x, ∑ x_1, (if x = x_1 then 0 else 6) • u x x_1 = ∑ x, ∑ i, 6 * if x = i then 0 else u x i -/ simp
set_option maxRecDepth 10000 in
theorem exists_fock {ψ : Bc Cf} (h : Pauli 3 ψ) : ∃ Ψ : Fk, Sec 5 Ψ ∧ ∃ w > 0, fB μ Ψ Ψ = w * (120 * Ex (pw μ _) (ψ * ψ)) ∧
    (∀ f g, ∑ s, fB μ (fA μ 4 f s Ψ) (fA μ 4 g s Ψ) = 2 * (w * (24 * gam1 μ ψ f g))) ∧
    ∀ f g f' g', ∑ s, ∑ t, fB μ (fA μ 3 g t (fA μ 4 f s Ψ)) (fA μ 3 g' t (fA μ 4 f' s Ψ)) = 4 * (w * (6 * gam2 μ ψ f g f' g')) := by
  let ok (σ : ℕ → Bool) (e : Perm (Fin 5)) : ℕ := if ∀ i, σ (e i) = decide (i.1 < 3) then 1 else 0
  let Φ (σ : ℕ → Bool) : Bc Cf := ∑ e : Perm (Fin 5), (ok σ e : ℝ) • ((Perm.sign e : ℤ) : ℝ) • rl e ψ
  have same (σ e d) (a : ok σ e ≠ 0) (b : ok σ d ≠ 0) : ((Perm.sign d : ℤ) : ℝ) • rl d ψ = ((Perm.sign e : ℤ) : ℝ) • rl e ψ := by
    obtain ⟨d, rfl⟩ := mul_left_surjective e d
    --> b : ok σ ((fun x => e * x) d) ≠ 0
    --> ⊢ ↑↑(Perm.sign ((fun x => e * x) d)) • (rl ⇑((fun x => e * x) d)) ψ = ↑↑(Perm.sign e) • (rl ⇑e) ψ
    simp only [ok, ite_ne_right_iff] at a b
    --> a : (∀ (i : Fin 5), σ ↑(e i) = decide (↑i < 3)) ∧ 1 ≠ 0
    --> b : (∀ (i : Fin 5), σ ↑((e * d) i) = decide (↑i < 3)) ∧ 1 ≠ 0
    rw [show rl (e * d) ψ = rl e (rl d ψ) from rfl, pauli_perm h d fun i => by simpa using (a.1 (d i)).symm.trans (b.1 i)]
    --> ⊢ ↑↑(Perm.sign ((fun x => e * x) d)) • (rl ⇑e) (↑↑(Perm.sign d) • ψ) = ↑↑(Perm.sign e) • (rl ⇑e) ψ
    obtain z | z := Int.units_eq_one_or (Perm.sign d) <;> ext <;> simp [z]
  have cnt (e) : ∑ σ, ok (spins σ) e = 4 := by revert e; /-> ⊢ ∀ (e : Perm (Fin 5)), ∑ σ, ok (spins σ) e = 4 -/ decide +kernel
  have cnt2 (σ e) (a : ok σ e ≠ 0) : ∑ d, ok σ d = 12 := by
    simp only [ok, ite_ne_right_iff] at a
    --> a : (∀ (i : Fin 5), σ ↑(e i) = decide (↑i < 3)) ∧ 1 ≠ 0
    rw [← Equiv.sum_comp (Equiv.mulLeft e)]; simp only [ok, coe_mulLeft, Perm.mul_apply, a.1]; /-> ⊢ (∑ i, if ∀ (i_1 : Fin 5), decide (↑(i i_1) < 3) = decide (↑i_1 < 3) then 1 else 0) = 12 -/ decide +kernel
  have key (L K : Bc Cf →ₗ[ℝ] Bc Cf) : ∑ σ, Ex (pw μ _) (L (Φ (spins σ)) * K (Φ (spins σ))) = 48 * ∑ e : Perm (Fin 5), Ex (pw μ _) (L (rl e ψ) * K (rl e ψ)) := by
    let B : BF (Bc Cf) := ((LinearMap.mul ℝ _).compr₂ (Ex (pw μ _))).compl₁₂ L K
    show ∑ σ, B (Φ (spins σ)) (Φ (spins σ)) = 48 * ∑ e : Perm (Fin 5), B (rl e ψ) (rl e ψ)
    clear_value B
    have this (σ) : B (Φ σ) (Φ σ) = ∑ e, ok σ e * (12 * B (rl e ψ) (rl e ψ)) := by
      refine (map_sum _ _ _).trans (sum_congr rfl fun e _ => ?_)
      --> e : Perm (Fin 5);  x✝ : e ∈ univ
      --> ⊢ (B (Φ σ)) (↑(ok σ e) • ↑↑(Perm.sign e) • (rl ⇑e) ψ) = ↑(ok σ e) * (12 * (B ((rl ⇑e) ψ)) ((rl ⇑e) ψ))
      by_cases a : ok σ e = 0
      --> a : ok σ e = 0
      · simp [a]
      --> a : ¬ok σ e = 0
      have : Φ σ = ∑ d, (ok σ d : ℝ) • ((Perm.sign e : ℤ) : ℝ) • rl e ψ := sum_congr rfl fun d _ => by
        --> d : Perm (Fin 5);  x✝ : d ∈ univ
        --> ⊢ ↑(ok σ d) • ↑↑(Perm.sign d) • (rl ⇑d) ψ = ↑(ok σ d) • ↑↑(Perm.sign e) • (rl ⇑e) ψ
        by_cases b : ok σ d = 0
        --> b : ok σ d = 0
        · simp [b]
        --> b : ¬ok σ d = 0
        · rw [same σ e d a b]
      rw [this, ← sum_smul, ← Nat.cast_sum, cnt2 σ e a]
      --> ⊢ (B (↑12 • ↑↑(Perm.sign e) • (rl ⇑e) ψ)) … = …
      obtain z | z := Int.units_eq_one_or (Perm.sign e) <;> simp [z]
    simp only [this]; rw [sum_comm, mul_sum]
    --> ⊢ ∑ y, ∑ x, ↑(ok (spins x) y) * (12 * (B ((rl ⇑y) ψ)) ((rl ⇑y) ψ)) = ∑ i, 48 * (B ((rl ⇑i) ψ)) ((rl ⇑i) ψ)
    exact sum_congr rfl fun e _ => by rw [← sum_mul, ← Nat.cast_sum, cnt]; /-> e : Perm (Fin 5);  x✝ : e ∈ univ  ⊢ ↑4 * (12 * (B ((rl ⇑e) ψ)) ((rl ⇑e) ψ)) = 48 * (B ((rl ⇑e) ψ)) ((rl ⇑e) ψ) -/ ring
  --> key : ∀ (L K : Bc Cf →ₗ[ℝ] Bc Cf), ∑ σ, (Ex (pw μ (Fin 5))) (L (Φ (spins σ)) * K (Φ (spins σ))) = 48 * ∑ e, (Ex (pw μ (Fin 5))) (L ((rl ⇑e) ψ) * K ((rl ⇑e) ψ))
  have upd (k : Fin 7) (u : (ℕ → Bool) → ℝ) : ∑ s, ∑ σ, u (update (spins σ) k s) = 2 * ∑ σ, u (spins σ) := by
    have e (σ s) : update (spins σ) k s = spins (update σ k s) := by ext k; simp only [spins, update_apply]; /-> k : ℕ  ⊢ (if k = ↑k✝ then s else if h : k < 7 then σ ⟨k, h⟩ else false) = if h : k < 7 then if ⟨k, ⋯⟩ = k✝ then s else σ ⟨k, ⋯⟩ else false -/ grind
    simp only [e]; rw [sum_comm, two_mul]
    --> ⊢ ∑ y, ∑ x, u (spins (update y k x)) = ∑ σ, u (spins σ) + ∑ σ, u (spins σ)
    nth_rw 3 [← (Involutive.bijective (f := fun σ : Fin 7 → Bool => update σ k (!σ k)) fun σ => by simp).sum_comp]
    --> ⊢ ∑ y, ∑ x, u (spins (update y k x)) = ∑ σ, u (spins σ) + ∑ i, u (spins (update i k !i k))
    rw [← sum_add_distrib]; refine sum_congr rfl fun σ _ => ?_
    --> σ : Fin 7 → Bool;  x✝ : σ ∈ univ
    --> ⊢ ∑ x, u (spins (update σ k x)) = u (spins σ) + u (spins (update σ k !σ k))
    nth_rw 2 [← update_eq_self k σ]
    --> ⊢ ∑ x, u (spins (update σ k x)) = u (spins (update σ k (σ k))) + u (spins (update σ k !σ k))
    cases σ k <;> simp [add_comm]
  have X (e : Perm (Fin 5)) (F G : Bc Cf) : Ex (pw μ _) (rl e F * rl e G) = Ex (pw μ _) (F * G) := Ex_rl μ e.injective (F * G)
  --> X : ∀ (e : Perm (Fin 5)) (F G : Bc Cf), (Ex (pw μ (Fin 5))) ((rl ⇑e) F * (rl ⇑e) G) = (Ex (pw μ (Fin 5))) (F * G)
  have V4 (f) (F : Bc Cf) : an μ 4 f (rl Fin.val F) = rl Fin.val (an μ 4 f F) := (an_rl μ Fin.val_injective 4 f F).symm
  have V3 (f) (F : Bc Cf) : an μ 3 f (rl Fin.val F) = rl Fin.val (an μ 3 f F) := (an_rl μ Fin.val_injective 3 f F).symm
  have E (e : Perm (Fin 5)) (i f) (F : Bc Cf) : an μ i f (rl e F) = rl e (an μ (e⁻¹ i) f F) := by rw [an_rl μ e.injective]; /-> ⊢ ((an μ i) f) ((rl ⇑e) F) = ((an μ (e (e⁻¹ i))) f) ((rl ⇑e) F) -/ simp
  refine ⟨fun σ => rl Fin.val (Φ σ), ⟨fun j hj σ => ?_, fun i hi j hj n => ?_⟩, 48, by norm_num, ?_, fun f g => ?_, fun f g f' g' => ?_⟩
  --> j : ℕ;  hj : 5 ≤ j;  σ : ℕ → Bool
  --> ⊢ Ind j ((fun σ => (rl Fin.val) (Φ σ)) σ) ∧ ∀ (s : Bool), (fun σ => (rl Fin.val) (Φ σ)) (update σ j s) = (fun σ => (rl Fin.val) (Φ σ)) σ
  · have n (i : Fin 5) : i.1 ≠ j := by omega
    exact ⟨fun x y => by simp only [rl_apply, update_comp_eq_of_forall_ne _ _ n], fun s => by simp only [Φ, ok, update_of_ne (n _)]⟩
  --> i : ℕ;  hi : i < 5;  j : ℕ;  hj : j < 5;  n : i ≠ j
  --> ⊢ ((fP (Equiv.swap i j)) fun σ => (rl Fin.val) (Φ σ)) = -fun σ => (rl Fin.val) (Φ σ)
  · lift i to Fin 5 using hi
    --> i : Fin 5;  n : ↑i ≠ j
    --> ⊢ ((fP (Equiv.swap (↑i) j)) fun σ => (rl Fin.val) (Φ σ)) = -fun σ => (rl Fin.val) (Φ σ)
    lift j to Fin 5 using hj
    --> j : Fin 5;  n : ↑i ≠ ↑j
    --> ⊢ ((fP (Equiv.swap ↑i ↑j)) fun σ => (rl Fin.val) (Φ σ)) = -fun σ => (rl Fin.val) (Φ σ)
    have s := Fin.val_injective.swap_apply i j
    --> s : ∀ (z : Fin 5), (Equiv.swap ↑i ↑j) ↑z = ↑((Equiv.swap i j) z)
    ext σ x
    --> σ : ℕ → Bool;  x : ℕ → Space
    --> ⊢ ((fP (Equiv.swap ↑i ↑j)) (fun σ => (rl Fin.val) (Φ σ)) σ) x = ((-fun σ => (rl Fin.val) (Φ σ)) σ) x
    simp only [fP_eq, rl_apply, Pi.neg_apply, BoundedContinuousFunction.neg_apply, Φ, bc_sum, ← sum_neg_distrib]
    --> ⊢ ∑ i_1, (↑(ok (σ ∘ ⇑(Equiv.swap ↑i ↑j)) i_1) • ↑↑(Perm.sign i_1) • (rl ⇑i_1) ψ) ((x ∘ ⇑(Equiv.swap ↑i ↑j)) ∘ Fin.val) = ∑ x_1, -(↑(ok σ x_1) • ↑↑(Perm.sign x_1) • (rl ⇑x_1) ψ) (x ∘ Fin.val)
    refine Fintype.sum_equiv (Equiv.mulLeft (Equiv.swap i j)) _ _ fun e => ?_
    --> e : Perm (Fin 5)
    --> ⊢ (↑(ok (σ ∘ ⇑(Equiv.swap ↑i ↑j)) e) • ↑↑(Perm.sign e) • (rl ⇑e) ψ) … = -(↑(ok σ ((Equiv.mulLeft (Equiv.swap i j)) e)) • ↑↑(Perm.sign ((Equiv.mulLeft (Equiv.swap i j)) e)) • (rl ⇑((Equiv.mulLeft (Equiv.swap i j)) e)) ψ) (x ∘ Fin.val)
    simp only [ok, BoundedContinuousFunction.smul_apply, rl_apply, comp_def, s, coe_mulLeft, Perm.mul_apply, Perm.sign_mul, Perm.sign_swap (Fin.ne_of_val_ne n), smul_eq_mul]
    --> ⊢ ↑(if ∀ (i_1 : Fin 5), σ ↑((Equiv.swap i j) (e i_1)) = decide (↑i_1 < 3) then 1 else 0) * (↑↑(Perm.sign e) * ψ fun x_1 => x ↑((Equiv.swap i j) (e x_1))) = -(↑(if ∀ (i_1 : Fin 5), σ ↑((Equiv.swap i j) (e i_1)) = decide (↑i_1 < 3) then 1 else 0) * (↑↑(-1 * Perm.sign e) * ψ fun x_1 => x ↑((Equiv.swap i j) (e x_1))))
    simp only [Units.val_mul, Units.val_neg, Units.val_one, Int.cast_mul, Int.cast_neg, Int.cast_one, neg_mul, one_mul, mul_neg, neg_neg]; /-> ⊢ … = … * (↑↑(Perm.sign e) * …) -/ rfl
  --> ⊢ (((fB μ) fun σ => (rl Fin.val) (Φ σ)) fun σ => (rl Fin.val) (Φ σ)) = 48 * (120 * (Ex (pw μ (Fin 5))) (ψ * ψ))
  · simp only [fB_eq, ← map_mul, Ex_rl μ Fin.val_injective]
    --> ⊢ ∑ x, (Ex (pw μ (Fin 5))) (Φ (spins x) * Φ (spins x)) = 48 * (120 * (Ex (pw μ (Fin 5))) (ψ * ψ))
    refine (key .id .id).trans ?_
    --> ⊢ 48 * ∑ e, (Ex (pw μ (Fin 5))) (LinearMap.id ((rl ⇑e) ψ) * LinearMap.id ((rl ⇑e) ψ)) = …
    simp only [LinearMap.id_apply, ← map_mul, Ex_rl μ (Equiv.injective _), sum_const, card_univ, Fintype.card_perm]; /-> ⊢ 48 * (Fintype.card (Fin 5)).factorial • (Ex (pw μ (Fin 5))) (ψ * ψ) = 48 * (120 * (Ex (pw μ (Fin 5))) (ψ * ψ)) -/ simp [Nat.factorial]
  --> f g : Bc Space
  --> ⊢ ∑ s, ((fB μ) ((fA μ 4 f s) fun σ => (rl Fin.val) (Φ σ))) ((fA μ 4 g s) fun σ => (rl Fin.val) (Φ σ)) = 2 * (48 * (24 * gam1 μ ψ f g))
  · simp only [fB_eq, fA_eq, V4, ← map_mul, Ex_rl μ Fin.val_injective]
    --> ⊢ ∑ x, ∑ x_1, (Ex (pw μ (Fin 5))) (((an μ 4) f) (Φ (update (spins x_1) 4 x)) * ((an μ 4) g) (Φ (update (spins x_1) 4 x))) = 2 * (48 * (24 * gam1 μ ψ f g))
    refine (upd 4 fun σ => Ex (pw μ _) (an μ 4 f (Φ σ) * an μ 4 g (Φ σ))).trans ?_
    --> ⊢ 2 * ∑ σ, (Ex (pw μ (Fin 5))) (((an μ 4) f) (Φ (spins σ)) * ((an μ 4) g) (Φ (spins σ))) = 2 * (48 * (24 * gam1 μ ψ f g))
    rw [key]; simp only [E, X]
    --> ⊢ 2 * (48 * ∑ x, (Ex (pw μ (Fin 5))) (((an μ (x⁻¹ 4)) f) ψ * ((an μ (x⁻¹ 4)) g) ψ)) = 2 * (48 * (24 * gam1 μ ψ f g))
    rw [perm_sum fun i _ => Ex (pw μ _) (an μ i f ψ * an μ i g ψ)]; simp [gam1, Fin.sum_univ_five]; ring
  --> f g f' g' : Bc Space
  --> ⊢ ∑ s, ∑ t, ((fB μ) ((fA μ 3 g t) ((fA μ 4 f s) fun σ => (rl Fin.val) (Φ σ)))) ((fA μ 3 g' t) ((fA μ 4 f' s) fun σ => (rl Fin.val) (Φ σ))) = 4 * (48 * (6 * gam2 μ ψ f g f' g'))
  · simp only [fB_eq, fA_eq, V4, V3, ← map_mul, Ex_rl μ Fin.val_injective]
    --> ⊢ ∑ x, ∑ x_1, ∑ x_2, (Ex (pw μ (Fin 5))) (((an μ 3) g) (((an μ 4) f) (Φ (update (update (spins x_2) 3 x_1) 4 x))) * ((an μ 3) g') (((an μ 4) f') (Φ (update (update (spins x_2) 3 x_1) 4 x)))) = 4 * (48 * (6 * gam2 μ ψ f g f' g'))
    refine (sum_congr rfl fun s _ => upd 3 fun σ => Ex (pw μ _) (an μ 3 g (an μ 4 f (Φ (update σ 4 s))) * an μ 3 g' (an μ 4 f' (Φ (update σ 4 s))))).trans ?_
    --> ⊢ ∑ s, 2 * ∑ σ, (Ex (pw μ (Fin 5))) (((an μ 3) g) (((an μ 4) f) (Φ (update (spins σ) 4 s))) * ((an μ 3) g') (((an μ 4) f') (Φ (update (spins σ) 4 s)))) = 4 * (48 * (6 * gam2 μ ψ f g f' g'))
    rw [← mul_sum]
    --> ⊢ 2 * ∑ i, ∑ σ, (Ex (pw μ (Fin 5))) (((an μ 3) g) (((an μ 4) f) (Φ (update (spins σ) 4 i))) * ((an μ 3) g') (((an μ 4) f') (Φ (update (spins σ) 4 i)))) = 4 * (48 * (6 * gam2 μ ψ f g f' g'))
    refine (congrArg _ ((upd 4 fun σ => Ex (pw μ _) (an μ 3 g (an μ 4 f (Φ σ)) * an μ 3 g' (an μ 4 f' (Φ σ)))).trans
      (congrArg _ (key (an μ 3 g ∘ₗ an μ 4 f) (an μ 3 g' ∘ₗ an μ 4 f'))))).trans ?_
    --> ⊢ 2 * (2 * (48 * ∑ e, (Ex (pw μ (Fin 5))) (((an μ 3) g ∘ₗ (an μ 4) f) ((rl ⇑e) ψ) * ((an μ 3) g' ∘ₗ (an μ 4) f') ((rl ⇑e) ψ)))) = 4 * (48 * (6 * gam2 μ ψ f g f' g'))
    simp only [LinearMap.comp_apply, E, X]
    --> ⊢ 2 * (2 * (48 * ∑ x, (Ex (pw μ (Fin 5))) (((an μ (x⁻¹ 3)) g) (((an μ (x⁻¹ 4)) f) ψ) * ((an μ (x⁻¹ 3)) g') (((an μ (x⁻¹ 4)) f') ψ)))) = 4 * (48 * (6 * gam2 μ ψ f g f' g'))
    rw [perm_sum fun i j => Ex (pw μ _) (an μ j g (an μ i f ψ) * an μ j g' (an μ i f' ψ)), gam2]; /-> ⊢ 2 * (2 * (48 * (6 * ∑ i, ∑ j, if i = j then 0 else (Ex (pw μ (Fin 5))) (((an μ j) g) (((an μ i) f) ψ) * ((an μ j) g') (((an μ i) f') ψ))))) = 4 * (48 * (6 * ∑ i, ∑ j, if i = j then 0 else (Ex (pw μ (Fin 5))) (((an μ j) g) (((an μ i) f) ψ) * ((an μ j) g') (((an μ i) f') ψ)))) -/ ring
end
end
section
/-! ## Positivity conditions on the density matrices -/
macro "reorder " a:term:max b:term:max : tactic => `(tactic| (
  simp only [Finset.sum_range, ← Fintype.sum_prod_type']
  exact Fintype.sum_equiv ⟨fun $a => $b, fun $b => $a, fun _ => rfl, fun _ => rfl⟩ _ _ fun _ => by first | rfl | (dsimp; ring)))
macro "undelta" : tactic => `(tactic| simp +contextual only [dl, mul_ite, ite_mul, mul_zero, zero_mul, mul_one, Finset.sum_ite_irrel, Finset.sum_const_zero,
  Finset.sum_ite_eq, Finset.sum_ite_eq', if_true, Finset.sum_mul])
macro "spread" " at " h:ident : tactic => `(tactic| simp only [mul_add, mul_sub, mul_neg, Finset.sum_add_distrib, Finset.sum_sub_distrib, Finset.sum_neg_distrib,
  mul_left_comm _ (2:ℝ), mul_left_comm _ (3:ℝ), mul_left_comm _ (4:ℝ), mul_left_comm _ (10:ℝ), ← Finset.mul_sum _ _ (2:ℝ), ← Finset.mul_sum _ _ (3:ℝ), ← Finset.mul_sum _ _ (4:ℝ), ← Finset.mul_sum _ _ (10:ℝ)] at $h:ident)
macro "Σₘ " xs:ident+ ", " r:term:67 : term => xs.foldrM (fun x b => `(Finset.sum (Finset.range M) fun $x:ident : ℕ => $b)) r
namespace CAR
variable {V : Type} [AddCommGroup V] [Module ℝ V] (K : CAR V)
def de (p : ℕ) (s : Bool) (q : ℕ) (t : Bool) : ℝ := (if s = t then 1 else 0) * dl p q 1
theorem de_comm (p s q t) : de p s q t = de q t p s := by simp only [de, dl, eq_comm]
theorem adj' {n F G} (h : n < 7) (a : K.S n F) (b : K.S (n + 1) G) (p s) : K.B (n + 1) G (K.c n p s F) = K.B n (K.a n p s G) F := by
  rw [K.comm, K.adj h a b, K.comm]
theorem c2 {n F G} (h : n < 6) (a : K.S (n + 1) F) (b : K.S (n + 1) G) {p q} (hp : p < M) (hq : q < M) (s t) :
    K.B (n + 2) (K.c (n + 1) p s F) (K.c (n + 1) q t G) = de p s q t * K.B (n + 1) F G - K.B n (K.a n q t F) (K.a n p s G) := by
  rw [K.adj (by omega) a (K.Sc b _ _), K.ac b hp hq, map_sub, map_smul, K.adj' (by omega) (K.Sa b _ _) a]; /-> ⊢ ((if s = t then 1 else 0) * dl p q 1) • ((K.B (n + 1)) F) G - … = de p s q t * ((K.B (n + 1)) F) G - ((K.B n) ((K.a n q t) F)) ((K.a n p s) G) -/ rfl
theorem c3 {n F G} (h : n < 4) (a : K.S (n + 2) F) (b : K.S (n + 2) G) {q r t u} (hq : q < M) (hr : r < M) (ht : t < M) (hu : u < M) (i j k l) :
    K.B (n + 2) (K.a (n + 2) t k (K.c (n + 2) r j F)) (K.a (n + 2) q i (K.c (n + 2) u l G)) =
    de t k r j * de u l q i * K.B (n + 2) F G - de t k r j * K.B (n + 1) (K.a (n + 1) u l F) (K.a (n + 1) q i G) - de u l q i * K.B (n + 1) (K.a (n + 1) t k F) (K.a (n + 1) r j G)
      + de u l r j * K.B (n + 1) (K.a (n + 1) t k F) (K.a (n + 1) q i G) - K.B n (K.a n u l (K.a (n + 1) t k F)) (K.a n r j (K.a (n + 1) q i G)) := by
  rw [K.ac a ht hr, K.ac b hq hu]; simp only [map_sub, map_smul, LinearMap.sub_apply, LinearMap.smul_apply, smul_eq_mul]
  --> ⊢ (if i = l then 1 else 0) * dl q u 1 * ((if k = j then 1 else 0) * dl t r 1 * ((K.B (n + 2)) F) G - ((K.B (n + 2)) (K.c (n + 1) r j ((K.a (n + 1) t k) F))) G) - ((if k = j then 1 else 0) * dl t r 1 * ((K.B (n + 2)) F) (K.c (n + 1) u l ((K.a (n + 1) q i) G)) - ((K.B (n + 2)) (K.c (n + 1) r j ((K.a (n + 1) t k) F))) (K.c (n + 1) u l ((K.a (n + 1) q i) G))) = …
  rw [K.c2 (by omega) (K.Sa a _ _) (K.Sa b _ _) hr hu, K.adj (by omega) (K.Sa a _ _) b, K.adj' (by omega) (K.Sa b _ _) a, de_comm u, de_comm u]; unfold de; ring
theorem c4 {n F G} (h : n < 4) (a : K.S (n + 2) F) (b : K.S (n + 2) G) {q r t u} (hq : q < M) (hr : r < M) (ht : t < M) (hu : u < M) (i j k l) :
    K.B (n + 4) (K.c (n + 3) q i (K.c (n + 2) r j F)) (K.c (n + 3) t k (K.c (n + 2) u l G)) =
    (de t k q i * de u l r j - de t k r j * de u l q i) * K.B (n + 2) F G + de t k r j * K.B (n + 1) (K.a (n + 1) q i G) (K.a (n + 1) u l F) + de u l q i * K.B (n + 1) (K.a (n + 1) r j G) (K.a (n + 1) t k F)
      - de t k q i * K.B (n + 1) (K.a (n + 1) r j G) (K.a (n + 1) u l F)
      - de u l r j * K.B (n + 1) (K.a (n + 1) q i G) (K.a (n + 1) t k F) + K.B n (K.a n r j (K.a (n + 1) q i G)) (K.a n u l (K.a (n + 1) t k F)) := by
  rw [K.c2 (by omega) (K.Sc a _ _) (K.Sc b _ _) hq ht, K.c3 h a b hq hr ht hu, K.c2 (by omega) a b hr hu, de_comm q, de_comm r]
  simp only [K.comm _ (K.a _ u l _), K.comm _ (K.a _ t k _)]; ring
def Qf (n : ℕ) : BF V := (n + 1 : ℝ) • K.B (n + 1) - ∑ p ∈ range M, ∑ s, (K.B n).compl₁₂ (K.a n p s) (K.a n p s)
theorem Qf_eq (n F G) : K.Qf n F G = (n + 1) * K.B (n + 1) F G - Σₘ p, ∑ s, K.B n (K.a n p s F) (K.a n p s G) := by simp [Qf]
theorem Qf_comm (n F G) : K.Qf n F G = K.Qf n G F := by simp only [Qf_eq, K.comm _ F, K.comm _ (K.a _ _ _ F)]
theorem Qf_nn (n) (h : n < 7) (F) : 0 ≤ K.Qf n F F := by rw [Qf_eq, sub_nonneg]; /-> ⊢ ∑ p ∈ range M, ∑ s, ((K.B n) ((K.a n p s) F)) ((K.a n p s) F) ≤ (↑n + 1) * ((K.B (n + 1)) F) F -/ exact K.bessel n h F
end CAR
/-- `G` pairs nonnegatively with every positive matrix. -/
def IsGram {ι : Type} (G : ι → ι → ℝ) := ∀ s A, PSD s A → 0 ≤ ∑ a ∈ s, ∑ b ∈ s, A a b * G a b
theorem IsGram.add {ι : Type} {G G' : ι → ι → ℝ} (h : IsGram G) (k : IsGram G') : IsGram fun a b => G a b + G' a b := fun s A p => by
  --> ⊢ 0 ≤ ∑ a ∈ s, ∑ b ∈ s, A a b * (fun a b => G a b + G' a b) a b
  simp only [mul_add, sum_add_distrib]; /-> ⊢ 0 ≤ ∑ x ∈ s, ∑ x_1 ∈ s, A x x_1 * G x x_1 + ∑ x ∈ s, ∑ x_1 ∈ s, A x x_1 * G' x x_1 -/ exact add_nonneg (h s A p) (k s A p)
theorem CAR.gram {ι V : Type} [AddCommGroup V] [Module ℝ V] (K : CAR V) (n) (v : ι → V) : IsGram fun a b => K.B n (v a) (v b) :=
  fun _ _ h => h.gram _ (K.comm n) (K.nn n) v
theorem LT_psd (k c) : psd (nL c) fun i j => LT k c (max i j) (min i j) := fun x => by
  let f (b r i : ℕ) := if lblk c i = b then if r < llen k c i then lscale k c i * LD (lpos k c i + r) else 0 else 0
  have A (i) (hi : i ∈ range (nL c)) (j) (h : j ≤ i) : LT k c i j = ∑ b ∈ (range (nL c)).image (lblk c), ∑ r ∈ range ((range (nL c)).sup (llen k c)), f b r i * f b r j + dl i j 0.000000000000001 := by
    rw [sum_eq_single_of_mem _ (mem_image_of_mem _ hi) fun b _ n => by simp [f, n.symm], LT]
    --> ⊢ (if j ≤ i ∧ i < nL c ∧ lblk c i = lblk c j then lscale k c i * lscale k c j * ∑ r ∈ range (min (llen k c i) (llen k c j)), LD (lpos k c i + r) * LD (lpos k c j + r) + dl i j 1e-15 else 0) = ∑ r ∈ …, f (lblk c i) r i * f (lblk c i) r j + dl i j 1e-15
    by_cases e : lblk c i = lblk c j
    --> e : lblk c i = lblk c j
    · rw [if_pos ⟨h, mem_range.1 hi, e⟩, ← sum_lt ((min_le_left _ _).trans (le_sup hi)), mul_sum]; congr 1
      --> ⊢ (∑ i_1 ∈ …, lscale k c i * lscale k c j * if i_1 < min (llen k c i) (llen k c j) then LD (lpos k c i + i_1) * LD (lpos k c j + i_1) else 0) = ∑ r ∈ range ((range (nL c)).sup (llen k c)), f (lblk c i) r i * f (lblk c i) r j
      exact sr fun r _ => by simp only [f, e, if_true]; /-> r : ℕ;  x✝ : r < (range (nL c)).sup (llen k c)  ⊢ (lscale k c i * lscale k c j * if r < min (llen k c i) (llen k c j) then LD (lpos k c i + r) * LD (lpos k c j + r) else 0) = (if r < llen k c i then lscale k c i * LD (lpos k c i + r) else 0) * if r < llen k c j then lscale k c j * LD (lpos k c j + r) else 0 -/ split_ifs <;> first | omega | ring
    --> e : ¬lblk c i = lblk c j
    · simp [f, e, Ne.symm e, dl, show i ≠ j from fun h => e (h ▸ rfl)]
  show 0 ≤ bf _ _ x x
  --> ⊢ 0 ≤ bf (range (nL c)) (fun i j => LT k c (max i j) (min i j)) x x
  rw [bf_congr (B := fun i j => ∑ b ∈ (range (nL c)).image (lblk c), ∑ r ∈ range ((range (nL c)).sup (llen k c)), f b r i * f b r j + dl i j 0.000000000000001), bf_add, bf_dl _ fun _ => _]
  --> ⊢ 0 ≤ bf (range (nL c)) (fun i j => ∑ b ∈ image (lblk c) (range (nL c)), ∑ r ∈ range ((range (nL c)).sup (llen k c)), f b r i * f b r j) x x + ∑ a ∈ range (nL c), x a * 1e-15 * x a
  · simp only [bf_sum]
    --> ⊢ 0 ≤ ∑ x_1 ∈ image (lblk c) (range (nL c)), ∑ k ∈ …, bf (range (nL c)) (fun a b => f x_1 k a * f x_1 k b) x x + …
    refine add_nonneg (sum_nonneg fun b _ => sum_nonneg fun r _ => (mul_self_nonneg (∑ i ∈ range (nL c), x i * f b r i)).trans_eq ?_) (sum_nonneg fun i _ => by nlinarith [mul_self_nonneg (x i)])
    --> b : ℕ;  x✝¹ : b ∈ image (lblk c) (range (nL c));  r : ℕ
    --> x✝ : r ∈ range ((range (nL c)).sup (llen k c))
    --> ⊢ (∑ i ∈ range (nL c), x i * f b r i) * ∑ i ∈ range (nL c), x i * f b r i = bf (range (nL c)) (fun a b_1 => f b r a * f b r b_1) x x
    rw [sum_mul_sum]; /-> ⊢ ∑ i ∈ range (nL c), ∑ j ∈ range (nL c), x i * f b r i * (x j * f b r j) = … -/ exact sum2_congr fun _ _ _ _ => by ring
  --> ⊢ ∀ a ∈ range (nL c), ∀ b ∈ range (nL c), LT k c (max a b) (min a b) = ∑ b_1 ∈ image (lblk c) (range (nL c)), ∑ r ∈ range ((range (nL c)).sup (llen k c)), f b_1 r a * f b_1 r b + dl a b 1e-15
  intro i hi j hj
  --> i : ℕ;  hi : i ∈ range (nL c);  j : ℕ;  hj : j ∈ range (nL c)
  --> ⊢ LT k c (max i j) (min i j) = ∑ b ∈ image (lblk c) (range (nL c)), ∑ r ∈ …, f b r i * f b r j + dl i j 1e-15
  obtain h | h := le_total j i
  --> h : j ≤ i
  · rw [max_eq_left h, min_eq_right h, A i hi j h]
  --> h : i ≤ j
  · rw [max_eq_right h, min_eq_left h, A j hj i h]; /-> ⊢ ∑ b ∈ image (lblk c) (range (nL c)), ∑ r ∈ …, f b r j * f b r i + dl j i 1e-15 = ∑ b ∈ image (lblk c) (range (nL c)), ∑ r ∈ range ((range (nL c)).sup (llen k c)), f b r i * f b r j + dl i j 1e-15 -/ simp only [dl, eq_comm (a := j), mul_comm]
theorem LA_psd (H : Facts) {k} (hk : k < 2) (c) (hc : c < 4) {ι : Type} (s : Finset ι) (I : ι → ℕ) : PSD s fun a b => LA k c (I a) (I b) := fun x => by
  --> ⊢ 0 ≤ bf s (fun a b => LA k c (I a) (I b)) x x
  have := (LT_psd k c _).trans_eq (bf_pull s I (fun _ => 1) x _ _).symm
  --> this : 0 ≤ bf s (fun a b => if I a < nL c ∧ I b < nL c then 1 * LT k c (max (I a) (I b)) (min (I a) (I b)) * 1 else 0) x x
  simp only [one_mul, mul_one] at this; /-> this : 0 ≤ bf s (fun a b => if I a < nL c ∧ I b < nL c then LT k c (max (I a) (I b)) (min (I a) (I b)) else 0) x x -/ exact this
theorem LA_comm (k c i j) : LA k c i j = LA k c j i := if_congr and_comm (by rw [max_comm, min_comm]) rfl
theorem dl_mul (p q x) : dl p q x = (if p = q then 1 else 0) * x := by simp [dl]

section
variable {V : Type} [AddCommGroup V] [Module ℝ V] (K : CAR V) {Ψ : V} (S : K.S 5 Ψ) (n1 : K.B 5 Ψ Ψ = 1)
  {γ : ℕ → ℕ → ℝ} {Γ : ℕ → ℕ → ℕ → ℕ → ℝ} (hγ : ∀ p q, γ p q = ∑ s, K.B 4 (K.a 4 p s Ψ) (K.a 4 q s Ψ))
  (hΓ : ∀ p q r s, Γ p q r s = ∑ i, ∑ j, K.B 3 (K.a 3 q j (K.a 4 p i Ψ)) (K.a 3 s j (K.a 4 r i Ψ))) (H : Facts) {k : ℕ} (hk : k < 2)
include S n1 hγ hΓ H hk
macro "spin" : tactic => `(tactic| (simp only [Fintype.sum_bool, CAR.de, dl_mul, if_true, Bool.false_eq_true, Bool.true_eq_false, if_false, Nat.reduceAdd]; ring))
theorem condG : (0 ≤ LA k 0 i0 i0 + 2 * (Σₘ a b, LA k 0 i0 (i2 0 a b) * γ a b) + (Σₘ a b x, LA k 0 (i2 0 x a) (i2 0 x b) * γ a b) + Σₘ a b c d, LA k 0 (i2 0 c a) (i2 0 b d) * Γ a b c d) ∧
    0 ≤ 3 * (Σₘ a b x, LA k 1 (i2 1 x a) (i2 1 x b) * γ a b) - (Σₘ a b c d, LA k 1 (i2 1 c a) (i2 1 b d) * Γ a b c d) - 2 * Σₘ a b c d, LA k 1 (i2 1 d a) (i2 1 b c) * Γ a b c d := by
  let E (i j) (a : ℕ × ℕ) := K.c 4 a.1 i (K.a 4 a.2 j Ψ)
  have e {p r} (hp : p < M) (hr : r < M) (q s i j i' j') : K.B 5 (E i j (p, q)) (E i' j' (r, s)) =
      CAR.de p i r i' * K.B 4 (K.a 4 q j Ψ) (K.a 4 s j' Ψ) + K.B 3 (K.a 3 r i' (K.a 4 q j Ψ)) (K.a 3 s j' (K.a 4 p i Ψ)) := by
    rw [K.c2 (by omega) (K.Sa S _ _) (K.Sa S _ _) hp hr, K.aa S p, map_neg, sub_neg_eq_add]
  have e' (p q i j) : K.B 5 Ψ (E i j (p, q)) = K.B 4 (K.a 4 p i Ψ) (K.a 4 q j Ψ) := K.adj' (by omega) (K.Sa S _ _) S _ _
  have r1 (c) : (Σₘ p q r s, LA k c (i2 c p q) (i2 c r s) * dl p r (γ q s)) = Σₘ a b x, LA k c (i2 c x a) (i2 c x b) * γ a b := by undelta; /-> ⊢ ∑ x ∈ range M, ∑ x_1 ∈ range M, ∑ x_2 ∈ range M, LA k c (i2 c x x_1) (i2 c x x_2) * γ x_1 x_2 = … -/ reorder (p, q, s) (q, s, p)
  have r2 (n) : (Σₘ p q r s, LA k n (i2 n p q) (i2 n r s) * Γ q r p s) = Σₘ a b c d, LA k n (i2 n c a) (i2 n b d) * Γ a b c d := by reorder (p, q, r, s) (q, r, p, s)
  have r3 : (Σₘ p q r s, LA k 1 (i2 1 p q) (i2 1 r s) * Γ q r s p) = Σₘ a b c d, LA k 1 (i2 1 d a) (i2 1 b c) * Γ a b c d := by reorder (p, q, r, s) (q, r, s, p)
  constructor
  --> ⊢ 0 ≤ LA k 0 i0 i0 + 2 * ∑ a ∈ range M, ∑ b ∈ range M, LA k 0 i0 (i2 0 a b) * γ a b + ∑ a ∈ range M, ∑ b ∈ range M, ∑ x ∈ range M, LA k 0 (i2 0 x a) (i2 0 x b) * γ a b + ∑ a ∈ range M, ∑ b ∈ range M, ∑ c ∈ range M, ∑ d ∈ range M, LA k 0 (i2 0 c a) (i2 0 b d) * Γ a b c d
  · let v (a) := E true true a + E false false a
    have g {p r} (hp : p ∈ range M) (hr : r ∈ range M) (q s) : K.B 5 (v (p, q)) (v (r, s)) = dl p r (γ q s) + Γ q r p s := by
      simp only [v, map_add, LinearMap.add_apply, e (mem_range.1 hp) (mem_range.1 hr), hγ, hΓ]; spin
    have g' (p q) : K.B 5 Ψ (v (p, q)) = γ p q := by simp only [v, map_add, e', hγ, Fintype.sum_bool]
    have h := K.gram 5 (Sum.elim v fun _ : Unit => Ψ) _ _ (LA_psd H hk 0 (by omega) (PM.disjSum {()}) (Sum.elim (fun a => i2 0 a.1 a.2) fun _ => i0))
    --> h : 0 ≤ ∑ a ∈ PM.disjSum {()}, ∑ b ∈ PM.disjSum {()}, LA k 0 (Sum.elim (fun a => i2 0 a.1 a.2) (fun x => i0) a) (Sum.elim (fun a => i2 0 a.1 a.2) (fun x => i0) b) * (fun a b => ((K.B 5) (Sum.elim v (fun x => Ψ) a)) (Sum.elim v (fun x => Ψ) b)) a b
    simp +contextual only [sum_disjSum, Sum.elim_inl, Sum.elim_inr, sum_singleton, sum_PM, g, K.comm 5 (v _) Ψ, g', n1, LA_comm k 0 (i2 _ _ _) i0] at h
    --> h : 0 ≤ ∑ x ∈ range M, ∑ x_1 ∈ range M, (∑ x_2 ∈ range M, ∑ x_3 ∈ range M, LA k 0 (i2 0 x x_1) (i2 0 x_2 x_3) * (dl x x_2 (γ x_1 x_3) + Γ x_1 x_2 x x_3) + LA k 0 i0 (i2 0 x x_1) * γ x x_1) + (∑ x ∈ range M, ∑ x_1 ∈ range M, LA k 0 i0 (i2 0 x x_1) * γ x x_1 + LA k 0 i0 i0 * 1)
    spread at h; /-> h : 0 ≤ ∑ x ∈ range M, ∑ x_1 ∈ range M, ∑ x_2 ∈ range M, ∑ x_3 ∈ range M, LA k 0 (i2 0 x x_1) (i2 0 x_2 x_3) * dl x x_2 (γ x_1 x_3) + ∑ x ∈ range M, ∑ x_1 ∈ range M, ∑ x_2 ∈ range M, ∑ x_3 ∈ range M, LA k 0 (i2 0 x x_1) (i2 0 x_2 x_3) * Γ x_1 x_2 x x_3 + … + (∑ x ∈ range M, ∑ x_1 ∈ range M, LA k 0 i0 (i2 0 x x_1) * γ x x_1 + LA k 0 i0 i0 * 1) -/ linarith [r1 0, r2 0]
  --> ⊢ 0 ≤ 3 * ∑ a ∈ range M, ∑ b ∈ range M, ∑ x ∈ range M, LA k 1 (i2 1 x a) (i2 1 x b) * γ a b - ∑ a ∈ range M, ∑ b ∈ range M, ∑ c ∈ range M, ∑ d ∈ range M, LA k 1 (i2 1 c a) (i2 1 b d) * Γ a b c d - 2 * ∑ a ∈ range M, ∑ b ∈ range M, ∑ c ∈ range M, ∑ d ∈ range M, LA k 1 (i2 1 d a) (i2 1 b c) * Γ a b c d
  · let v (a) := E true true a - E false false a
    have g {p r} (hp : p ∈ range M) (hr : r ∈ range M) (q s) : K.B 5 (v (p, q)) (v (r, s)) + (K.B 5 (E true false (p, q)) (E true false (r, s)) + K.B 5 (E false true (p, q)) (E false true (r, s)) +
        (K.B 5 (E true false (p, q)) (E true false (r, s)) + K.B 5 (E false true (p, q)) (E false true (r, s)))) = 3 * dl p r (γ q s) - Γ q r p s - 2 * Γ q r s p := by
      have this (i j) : K.a 3 p i (K.a 4 s j Ψ) = -K.a 3 s j (K.a 4 p i Ψ) := K.aa S ..
      simp only [v, map_sub, LinearMap.sub_apply, e (mem_range.1 hp) (mem_range.1 hr), hγ, hΓ, this, map_neg]; spin
    have t := (K.gram 5 (E true false)).add (K.gram 5 (E false true))
    --> t : IsGram fun a b => ((K.B 5) (E true false a)) (E true false b) + ((K.B 5) (E false true a)) (E false true b)
    have h := (K.gram 5 v).add (t.add t) _ _ (LA_psd H hk 1 (by omega) PM fun a => i2 1 a.1 a.2)
    --> h : 0 ≤ ∑ a ∈ PM, ∑ b ∈ PM, LA k 1 (i2 1 a.1 a.2) (i2 1 b.1 b.2) * (fun a b => ((K.B 5) (v a)) (v b) + (((K.B 5) (E true false a)) (E true false b) + ((K.B 5) (E false true a)) (E false true b) + (((K.B 5) (E true false a)) (E true false b) + ((K.B 5) (E false true a)) (E false true b)))) a b
    simp +contextual only [sum_PM, g] at h
    --> h : 0 ≤ ∑ x ∈ range M, ∑ x_1 ∈ range M, ∑ x_2 ∈ range M, ∑ x_3 ∈ range M, LA k 1 (i2 1 x x_1) (i2 1 x_2 x_3) * (3 * dl x x_2 (γ x_1 x_3) - Γ x_1 x_2 x x_3 - 2 * Γ x_1 x_2 x_3 x)
    spread at h; /-> h : 0 ≤ 3 * ∑ i ∈ range M, ∑ i_1 ∈ range M, ∑ i_2 ∈ range M, ∑ i_3 ∈ range M, LA k 1 (i2 1 i i_1) (i2 1 i_2 i_3) * dl i i_2 (γ i_1 i_3) - ∑ x ∈ range M, ∑ x_1 ∈ range M, ∑ x_2 ∈ range M, ∑ x_3 ∈ range M, LA k 1 (i2 1 x x_1) (i2 1 x_2 x_3) * Γ x_1 x_2 x x_3 - 2 * ∑ i ∈ range M, ∑ i_1 ∈ range M, ∑ i_2 ∈ range M, ∑ i_3 ∈ range M, LA k 1 (i2 1 i i_1) (i2 1 i_2 i_3) * Γ i_1 i_2 i_3 i -/ linarith [r1 1, r2 1]
theorem condQ : 0 ≤ 4 * (Σₘ x y, LA k 2 (i2 2 x y) (i2 2 x y)) - 2 * (Σₘ x y, LA k 2 (i2 2 x y) (i2 2 y x)) - 2 * (Σₘ a b x, LA k 2 (i2 2 a x) (i2 2 b x) * γ a b)
    - 2 * (Σₘ a b x, LA k 2 (i2 2 x a) (i2 2 x b) * γ a b) + (Σₘ a b x, LA k 2 (i2 2 a x) (i2 2 x b) * γ a b) + (Σₘ a b x, LA k 2 (i2 2 x a) (i2 2 b x) * γ a b)
    + Σₘ a b c d, LA k 2 (i2 2 a b) (i2 2 c d) * Γ a b c d := by
  let E (i j) (a : ℕ × ℕ) := K.c 6 a.1 i (K.c 5 a.2 j Ψ)
  have h : 0 ≤ Σₘ q r t u, LA k 2 (i2 2 q r) (i2 2 t u) * (4 * dl t q (dl u r 1) - 2 * dl t r (dl u q 1) - 2 * dl u r (γ q t) - 2 * dl t q (γ r u) + dl t r (γ q u) + dl u q (γ r t) + Γ q r t u) := by
    have t (i) := (K.gram 7 (E i true)).add (K.gram 7 (E i false))
    --> t : ∀ (i : Bool), IsGram fun a b => ((K.B 7) (E i true a)) (E i true b) + ((K.B 7) (E i false a)) (E i false b)
    refine ((t true).add (t false) _ _ (LA_psd H hk 2 (by omega) PM fun a => i2 2 a.1 a.2)).trans_eq ?_
    --> ⊢ ∑ a ∈ PM, ∑ b ∈ PM, LA k 2 (i2 2 a.1 a.2) (i2 2 b.1 b.2) * (fun a b => ((K.B 7) (E true true a)) (E true true b) + ((K.B 7) (E true false a)) (E true false b) + (((K.B 7) (E false true a)) (E false true b) + ((K.B 7) (E false false a)) (E false false b))) a b = …
    simp only [sum_PM]; refine sr fun q hq => sr fun r hr => sr fun t ht => sr fun u hu => congrArg _ ?_
    --> q : ℕ;  hq : q < M;  r : ℕ;  hr : r < M;  t : ℕ;  ht : t < M;  u : ℕ;  hu : u < M
    --> ⊢ ((K.B 7) (E true true (q, r))) (E true true (t, u)) + ((K.B 7) (E true false (q, r))) (E true false (t, u)) + (((K.B 7) (E false true (q, r))) (E false true (t, u)) + ((K.B 7) (E false false (q, r))) (E false false (t, u))) = … + Γ q r t u
    have := K.c4 (by omega) S S hq hr ht hu
    simp only [Nat.reduceAdd] at this; simp only [E, this, hγ, hΓ, n1]; spin
  spread at h; refine h.trans_eq ?_
  refine congrArg₂ _ (congrArg₂ _ (congrArg₂ _ (congrArg₂ _ (congrArg₂ _ ?_ (congrArg _ ?_)) (congrArg _ ?_)) ?_) ?_) rfl <;> undelta
  --> ⊢ ∑ x ∈ range M, ∑ x_1 ∈ range M, ∑ x_2 ∈ range M, LA k 2 (i2 2 x x_1) (i2 2 x_2 x_1) * γ x x_2 = …
  · reorder (q, r, t) (q, t, r)
  --> ⊢ ∑ x ∈ range M, ∑ x_1 ∈ range M, ∑ x_2 ∈ range M, LA k 2 (i2 2 x x_1) (i2 2 x x_2) * γ x_1 x_2 = …
  · reorder (q, r, u) (r, u, q)
  --> ⊢ ∑ x ∈ range M, ∑ x_1 ∈ range M, ∑ x_2 ∈ range M, LA k 2 (i2 2 x x_1) (i2 2 x_1 x_2) * γ x x_2 = …
  · reorder (q, r, u) (q, u, r)
  --> ⊢ ∑ x ∈ range M, ∑ x_1 ∈ range M, ∑ x_2 ∈ range M, LA k 2 (i2 2 x x_1) (i2 2 x_2 x) * γ x_1 x_2 = …
  · reorder (q, r, t) (r, t, q)
theorem condT : 0 ≤ (Σₘ a b c d x, LA k 3 (it x a b) (it x c d) * Γ a b c d) - (Σₘ a b c d x, LA k 3 (it c x b) (it a x d) * Γ a b c d)
    + 2 * (Σₘ a b c d x, LA k 3 (it d b x) (it a c x) * Γ a b c d) - (Σₘ a b c d x, LA k 3 (it d b x) (it a x c) * Γ a b c d) - (Σₘ a b c d x, LA k 3 (it d x b) (it a c x) * Γ a b c d)
    + 2 * (Σₘ a b x y, LA k 3 (it a x y) (it b x y) * γ a b) - (Σₘ a b x y, LA k 3 (it a x y) (it b y x) * γ a b)
    + ((Σₘ a b, LA k 3 (i1 a) (i1 b) * γ a b) - 2 * Σₘ a b c d, LA k 3 (i1 a) (it b d c) * Γ a b c d) := by
  let C (j) (a : ℕ × ℕ × ℕ) := ∑ i, K.c 3 a.1 i (K.a 3 a.2.2 j (K.a 4 a.2.1 i Ψ))
  let D (j) (a : ℕ × ℕ × ℕ) := ∑ i, K.c 5 a.2.1 i (K.c 4 a.2.2 j (K.a 4 a.1 i Ψ))
  have A (p q i j) : K.a 3 p i (K.a 4 q j Ψ) = -K.a 3 q j (K.a 4 p i Ψ) := K.aa S ..
  have A' (p q i j r l) : K.a 2 p i (K.a 3 q j (K.a 4 r l Ψ)) = -K.a 2 q j (K.a 3 p i (K.a 4 r l Ψ)) := K.aa (K.Sa S _ _) ..
  have g {p q r s t u} (hp : p ∈ range M) (hq : q ∈ range M) (hr : r ∈ range M) (hs : s ∈ range M) (ht : t ∈ range M) (hu : u ∈ range M) :
      K.B 4 (C true (p, q, r)) (C true (s, t, u)) + K.B 6 (D true (p, q, r)) (D true (s, t, u)) + (K.B 4 (C false (p, q, r)) (C false (s, t, u)) + K.B 6 (D false (p, q, r)) (D false (s, t, u))) =
      dl p s (Γ q r t u) - dl t q (Γ s r p u) + 2 * dl u r (Γ s q t p) - dl t r (Γ s q u p) - dl u q (Γ s r t p) + 2 * dl t q (dl u r (γ p s)) - dl t r (dl u q (γ p s)) := by
    rw [mem_range] at *
    --> hp : p < M;  hq : q < M;  hr : r < M;  hs : s < M;  ht : t < M;  hu : u < M
    have a (i j) := K.c4 (n := 2) (by omega) (K.Sa S p i) (K.Sa S s j) hq hr ht hu
    have b (i j i' j') := K.c2 (n := 2) (by omega) (K.Sa (K.Sa S q i) r j) (K.Sa (K.Sa S t i') u j') hp hs
    --> b : ∀ (i j i' j' s_1 t_1 : Bool), ((K.B (2 + 2)) (K.c (2 + 1) p s_1 ((K.a 3 r j) ((K.a 4 q i) Ψ)))) (K.c (2 + 1) s t_1 ((K.a 3 u j') ((K.a 4 t i') Ψ))) = CAR.de p s_1 s t_1 * ((K.B (2 + 1)) ((K.a 3 r j) ((K.a 4 q i) Ψ))) ((K.a 3 u j') ((K.a 4 t i') Ψ)) - ((K.B 2) ((K.a 2 s t_1) ((K.a 3 r j) ((K.a 4 q i) Ψ)))) ((K.a 2 p s_1) ((K.a 3 u j') ((K.a 4 t i') Ψ)))
    simp only [Nat.reduceAdd] at a b
    --> b : ∀ (i j i' j' s_1 t_1 : Bool), ((K.B 4) (K.c 3 p s_1 ((K.a 3 r j) ((K.a 4 q i) Ψ)))) (K.c 3 s t_1 ((K.a 3 u j') ((K.a 4 t i') Ψ))) = CAR.de p s_1 s t_1 * ((K.B 3) ((K.a 3 r j) ((K.a 4 q i) Ψ))) ((K.a 3 u j') ((K.a 4 t i') Ψ)) - …
    simp only [C, D, map_sum, LinearMap.sum_apply, a, b, hγ, hΓ, A' s r, A' p u, A s q, A p t, A p u, map_neg, LinearMap.neg_apply, K.comm 4 (K.a 4 s _ Ψ) (K.a 4 p _ Ψ)]; spin
  have g' (x s t u) : K.B 4 (K.a 4 x true Ψ) (C true (s, t, u)) + K.B 4 (K.a 4 x false Ψ) (C false (s, t, u)) = -Γ x s u t := by
    have this (i j l) := K.adj' (n := 3) (by omega) (K.Sa (K.Sa S t i) u j) (K.Sa S x l)
    --> this : ∀ (i j l : Bool) (p : ℕ) (s : Bool), ((K.B (3 + 1)) ((K.a 4 x l) Ψ)) (K.c 3 p s ((K.a 3 u j) ((K.a 4 t i) Ψ))) = ((K.B 3) ((K.a 3 p s) ((K.a 4 x l) Ψ))) ((K.a 3 u j) ((K.a 4 t i) Ψ))
    simp only [Nat.reduceAdd] at this
    --> this : ∀ (i j l : Bool) (p : ℕ) (s : Bool), ((K.B 4) ((K.a 4 x l) Ψ)) … = …
    simp only [C, map_sum, this]; simp only [hΓ, A u t, map_neg]; /-> ⊢ ∑ x_1, -((K.B 3) ((K.a 3 s x_1) ((K.a 4 x true) Ψ))) ((K.a 3 t x_1) ((K.a 4 u true) Ψ)) + ∑ x_1, -((K.B 3) ((K.a 3 s x_1) ((K.a 4 x false) Ψ))) ((K.a 3 t x_1) ((K.a 4 u false) Ψ)) = -∑ i, ∑ j, ((K.B 3) ((K.a 3 s j) ((K.a 4 x i) Ψ))) ((K.a 3 t j) ((K.a 4 u i) Ψ)) -/ spin
  have t (j) := (K.gram 4 (Sum.elim (C j) fun x => K.a 4 x j Ψ)).add (K.gram 6 (Sum.elim (D j) fun _ => 0))
  --> t : ∀ (j : Bool), IsGram fun a b => ((K.B 4) (Sum.elim (C j) (fun x => (K.a 4 x j) Ψ) a)) (Sum.elim (C j) (fun x => (K.a 4 x j) Ψ) b) + ((K.B 6) (Sum.elim (D j) (fun x => 0) a)) (Sum.elim (D j) (fun x => 0) b)
  have h := (t true).add (t false) _ _ (LA_psd H hk 3 (by omega) ((range M ×ˢ PM).disjSum (range M)) (Sum.elim (fun a => it a.1 a.2.1 a.2.2) i1))
  simp +contextual only [sum_disjSum, Sum.elim_inl, Sum.elim_inr, sum_product (range M), sum_PM, g, K.comm 4 (C _ _) (K.a _ _ _ _), map_zero, LinearMap.zero_apply, add_zero, g',
    LA_comm k 3 (it _ _ _) (i1 _), fun p q => ((hγ p q).trans (Fintype.sum_bool _)).symm] at h
  spread at h; refine h.trans_eq ?_; rw [add_assoc]
  have r1 : (Σₘ s t u x, LA k 3 (i1 x) (it s t u) * Γ x s u t) = Σₘ a b c d, LA k 3 (i1 a) (it b d c) * Γ a b c d := by reorder (s, t, u, x) (x, s, u, t)
  have r2 : (Σₘ x s t u, LA k 3 (i1 x) (it s t u) * Γ x s u t) = Σₘ a b c d, LA k 3 (i1 a) (it b d c) * Γ a b c d := by reorder (x, s, t, u) (x, s, u, t)
  refine congrArg₂ _ (congrArg₂ _ (congrArg₂ _ (congrArg₂ _ (congrArg₂ _ (congrArg₂ _ (congrArg₂ _ ?_ ?_) (congrArg _ ?_)) ?_) ?_) (congrArg _ ?_)) ?_) (by rw [r1, r2]; ring) <;> undelta
  --> ⊢ ∑ x ∈ range M, ∑ x_1 ∈ range M, ∑ x_2 ∈ range M, ∑ x_3 ∈ range M, ∑ x_4 ∈ range M, LA k 3 (it x x_1 x_2) (it x x_3 x_4) * Γ x_1 x_2 x_3 x_4 = …
  · reorder (p, q, r, t, u) (q, r, t, u, p)
  --> ⊢ ∑ x ∈ range M, ∑ x_1 ∈ range M, ∑ x_2 ∈ range M, ∑ x_3 ∈ range M, ∑ x_4 ∈ range M, LA k 3 (it x x_1 x_2) (it x_3 x_1 x_4) * Γ x_3 x_2 x x_4 = …
  · reorder (p, q, r, s, u) (s, r, p, u, q)
  --> ⊢ ∑ x ∈ range M, ∑ x_1 ∈ range M, ∑ x_2 ∈ range M, ∑ x_3 ∈ range M, ∑ x_4 ∈ range M, LA k 3 (it x x_1 x_2) (it x_3 x_4 x_2) * Γ x_3 x_1 x_4 x = …
  · reorder (p, q, r, s, t) (s, q, t, p, r)
  --> ⊢ ∑ x ∈ range M, ∑ x_1 ∈ range M, ∑ x_2 ∈ range M, ∑ x_3 ∈ range M, ∑ x_4 ∈ range M, LA k 3 (it x x_1 x_2) (it x_3 x_2 x_4) * Γ x_3 x_1 x_4 x = …
  · reorder (p, q, r, s, u) (s, q, u, p, r)
  --> ⊢ ∑ x ∈ range M, ∑ x_1 ∈ range M, ∑ x_2 ∈ range M, ∑ x_3 ∈ range M, ∑ x_4 ∈ range M, LA k 3 (it x x_1 x_2) (it x_3 x_4 x_1) * Γ x_3 x_2 x_4 x = …
  · reorder (p, q, r, s, t) (s, r, t, p, q)
  --> ⊢ ∑ x ∈ range M, ∑ x_1 ∈ range M, ∑ x_2 ∈ range M, ∑ x_3 ∈ range M, LA k 3 (it x x_1 x_2) (it x_3 x_1 x_2) * γ x x_3 = …
  · reorder (p, q, r, s) (p, s, q, r)
  --> ⊢ ∑ x ∈ range M, ∑ x_1 ∈ range M, ∑ x_2 ∈ range M, ∑ x_3 ∈ range M, LA k 3 (it x x_1 x_2) (it x_3 x_2 x_1) * γ x x_3 = …
  · reorder (p, q, r, s) (p, s, q, r)
theorem condS : (0 ≤ 2 * (Σₘ x, LS k 0 x x) - Σₘ a b, LS k 0 a b * γ a b) ∧
    (0 ≤ 10 * (Σₘ x, LS k 1 x x) - 2 * ((Σₘ x, LS k 1 x x) * Σₘ x, γ x x) - 4 * (Σₘ a b, LS k 1 a b * γ a b) + Σₘ a x b, LS k 1 a b * Γ a x b x) ∧
    0 ≤ 4 * (Σₘ a b, ZE k a b * γ a b) - Σₘ a x b, ZE k a b * Γ a x b x := by
  have e {p q} (hp : p < M) (hq : q < M) (s) : K.B 6 (K.c 5 p s Ψ) (K.c 5 q s Ψ) = CAR.de p s q s - K.B 4 (K.a 4 p s Ψ) (K.a 4 q s Ψ) := by
    rw [K.c2 (by omega) S S hp hq, n1, K.comm, mul_one]
  have r (A : ℕ → ℕ → ℝ) : (Σₘ a b, A a b * Σₘ x, Γ a x b x) = Σₘ a x b, A a b * Γ a x b x := by simp only [mul_sum]; /-> ⊢ ∑ x ∈ range M, ∑ x_1 ∈ range M, ∑ i ∈ range M, A x x_1 * Γ x i x_1 i = … -/ exact sr fun _ _ => sum_comm
  have G (n) (hn : n < 7) (v : ℕ → V) : IsGram fun a b => K.Qf n (v a) (v b) := fun _ _ h => h.gram _ (K.Qf_comm n) (K.Qf_nn n hn) v
  refine ⟨?_, ?_, ?_⟩
  --> ⊢ 0 ≤ 2 * ∑ x ∈ range M, LS k 0 x x - ∑ a ∈ range M, ∑ b ∈ range M, LS k 0 a b * γ a b
  · have h : 0 ≤ Σₘ a b, LS k 0 a b * (2 * dl a b 1 - γ a b) :=
      ((K.gram 6 (K.c 5 · true Ψ)).add (K.gram 6 (K.c 5 · false Ψ)) _ _ (f_LS H k hk 0 (by omega)).1).trans_eq
        (sr fun p hp => sr fun q hq => by simp only [e hp hq, hγ]; /-> p : ℕ;  hp : p < M;  q : ℕ;  hq : q < M  ⊢ LS k 0 p q * (CAR.de p true q true - ((K.B 4) ((K.a 4 p true) Ψ)) ((K.a 4 q true) Ψ) + (CAR.de p false q false - ((K.B 4) ((K.a 4 p false) Ψ)) ((K.a 4 q false) Ψ))) = LS k 0 p q * (2 * dl p q 1 - ∑ s, ((K.B 4) ((K.a 4 p s) Ψ)) ((K.a 4 q s) Ψ)) -/ spin)
    spread at h; refine h.trans_eq ?_; /-> h : 0 ≤ 2 * ∑ i ∈ range M, ∑ i_1 ∈ range M, LS k 0 i i_1 * dl i i_1 1 - ∑ x ∈ range M, ∑ x_1 ∈ range M, LS k 0 x x_1 * γ x x_1  ⊢ 2 * ∑ i ∈ range M, ∑ i_1 ∈ range M, LS k 0 i i_1 * dl i i_1 1 - ∑ x ∈ range M, ∑ x_1 ∈ range M, LS k 0 x x_1 * γ x x_1 = … -/ undelta
  --> ⊢ 0 ≤ 10 * ∑ x ∈ range M, LS k 1 x x - 2 * ((∑ x ∈ range M, LS k 1 x x) * ∑ x ∈ range M, γ x x) - 4 * ∑ a ∈ range M, ∑ b ∈ range M, LS k 1 a b * γ a b + ∑ a ∈ range M, ∑ x ∈ range M, ∑ b ∈ range M, LS k 1 a b * Γ a x b x
  · have f {p q} (hp : p < M) (hq : q < M) : (Σₘ x, ∑ s, ∑ t, K.B 5 (K.a 5 x t (K.c 5 q s Ψ)) (K.a 5 x t (K.c 5 p s Ψ))) =
        Σₘ x, (dl x q (2 * dl p x 1 - γ p x) - dl p x (γ x q) + dl p q 2 * γ x x - Γ p x q x) := sr fun x hx => by
      --> p q : ℕ;  hp : p < M;  hq : q < M;  x : ℕ;  hx : x < M
      --> ⊢ ∑ s, ∑ t, ((K.B 5) ((K.a 5 x t) (K.c 5 q s Ψ))) ((K.a 5 x t) (K.c 5 p s Ψ)) = dl x q (2 * dl p x 1 - γ p x) - dl p x (γ x q) + dl p q 2 * γ x x - Γ p x q x
      have := K.c3 (by omega) S S hx hq hx hp
      have A (q i j) : K.a 3 x i (K.a 4 q j Ψ) = -K.a 3 q j (K.a 4 x i Ψ) := K.aa S ..
      simp only [Nat.reduceAdd] at this; simp only [this, hγ, hΓ, n1, A p, A q, map_neg, LinearMap.neg_apply]; /-> this : ∀ (i j k l : Bool), ((K.B 5) ((K.a 5 x k) (K.c 5 q j Ψ))) ((K.a 5 x i) (K.c 5 p l Ψ)) = CAR.de x k q j * CAR.de p l x i * ((K.B 5) Ψ) Ψ - CAR.de x k q j * ((K.B 4) ((K.a 4 p l) Ψ)) ((K.a 4 x i) Ψ) - CAR.de p l x i * ((K.B 4) ((K.a 4 x k) Ψ)) ((K.a 4 q j) Ψ) + CAR.de p l q j * ((K.B 4) ((K.a 4 x k) Ψ)) ((K.a 4 x i) Ψ) - ((K.B 3) ((K.a 3 p l) ((K.a 4 x k) Ψ))) ((K.a 3 q j) ((K.a 4 x i) Ψ))  ⊢ (long) -/ spin
    have h : 0 ≤ Σₘ a b, LS k 1 a b * (10 * dl a b 1 - 2 * dl a b (Σₘ x, γ x x) - 4 * γ a b + Σₘ x, Γ a x b x) :=
      ((G 5 (by omega) (K.c 5 · true Ψ)).add (G 5 (by omega) (K.c 5 · false Ψ)) _ _ (f_LS H k hk 1 (by omega)).1).trans_eq
        (sr fun p hp => sr fun q hq => congrArg _ (by
          --> p : ℕ;  hp : p < M;  q : ℕ;  hq : q < M
          --> ⊢ (fun a b => ((K.Qf 5) (K.c 5 a true Ψ)) (K.c 5 b true Ψ) + ((K.Qf 5) (K.c 5 a false Ψ)) (K.c 5 b false Ψ)) p q = 10 * dl p q 1 - 2 * dl p q (∑ x ∈ range M, γ x x) - 4 * γ p q + ∑ x ∈ range M, Γ p x q x
          have a := f hp hq
          --> a : ∑ x ∈ range M, ∑ s, ∑ t, ((K.B 5) ((K.a 5 x t) (K.c 5 q s Ψ))) ((K.a 5 x t) (K.c 5 p s Ψ)) = ∑ x ∈ range M, (dl x q (2 * dl p x 1 - γ p x) - dl p x (γ x q) + dl p q 2 * γ x x - Γ p x q x)
          have b := hγ p q
          --> b : γ p q = ∑ s, ((K.B 4) ((K.a 4 p s) Ψ)) ((K.a 4 q s) Ψ)
          simp [K.Qf_eq, e hp hq, K.comm 5 (K.a _ _ _ (K.c 5 p _ _)), dl, sum_add_distrib, hp, hq, CAR.de] at a b ⊢
          --> b : γ p q = ((K.B 4) ((K.a 4 p true) Ψ)) ((K.a 4 q true) Ψ) + ((K.B 4) ((K.a 4 p false) Ψ)) ((K.a 4 q false) Ψ)
          --> ⊢ (long)
          split_ifs at a ⊢ <;> (try simp only [← mul_sum] at a) <;> linarith))
    generalize (Σₘ x, γ x x) = w at *
    --> w : ℝ
    --> h : 0 ≤ ∑ a ∈ range M, ∑ b ∈ range M, LS k 1 a b * (10 * dl a b 1 - 2 * dl a b w - 4 * γ a b + ∑ x ∈ range M, Γ a x b x)
    --> ⊢ 0 ≤ 10 * ∑ x ∈ range M, LS k 1 x x - 2 * ((∑ x ∈ range M, LS k 1 x x) * w) - … + …
    spread at h; refine h.trans_eq ?_; rw [r]; undelta
  --> ⊢ 0 ≤ 4 * ∑ a ∈ range M, ∑ b ∈ range M, ZE k a b * γ a b - ∑ a ∈ range M, ∑ x ∈ range M, ∑ b ∈ range M, ZE k a b * Γ a x b x
  · have h : 0 ≤ Σₘ a b, ZE k a b * (4 * γ a b - Σₘ x, Γ a x b x) :=
      ((G 3 (by omega) (K.a 4 · true Ψ)).add (G 3 (by omega) (K.a 4 · false Ψ)) _ _ (f_ZE H k hk)).trans_eq
        (sr fun p hp => sr fun q hq => congrArg _ (by simp [K.Qf_eq, hγ, hΓ, sum_add_distrib]; /-> p : ℕ;  hp : p < M;  q : ℕ;  hq : q < M  ⊢ (long) -/ ring))
    spread at h; /-> h : 0 ≤ 4 * ∑ i ∈ range M, ∑ i_1 ∈ range M, ZE k i i_1 * γ i i_1 - ∑ x ∈ range M, ∑ x_1 ∈ range M, ZE k x x_1 * ∑ x_2 ∈ range M, Γ x x_2 x_1 x_2 -/ rwa [r] at h
theorem sos (nq : 0 ≤ 20 - 8 * (Σₘ x, γ x x) + Σₘ a b, Γ a b a b) :
    -Z0 k ≤ (Σₘ a b, XX k a b * γ a b) - 4 * (Σₘ a b, PN k a b * γ a b) + 1 / 2 * Σₘ a b c d, YF k a b c d * Γ a b c d := by
  obtain ⟨g0, g1⟩ := condG K S n1 hγ hΓ H hk
  --> g0 : 0 ≤ LA k 0 i0 i0 + 2 * ∑ a ∈ range M, ∑ b ∈ range M, LA k 0 i0 (i2 0 a b) * γ a b + ∑ a ∈ range M, ∑ b ∈ range M, ∑ x ∈ range M, LA k 0 (i2 0 x a) (i2 0 x b) * γ a b + ∑ a ∈ range M, ∑ b ∈ range M, ∑ c ∈ range M, ∑ d ∈ range M, LA k 0 (i2 0 c a) (i2 0 b d) * Γ a b c d
  --> g1 : 0 ≤ 3 * ∑ a ∈ range M, ∑ b ∈ range M, ∑ x ∈ range M, LA k 1 (i2 1 x a) (i2 1 x b) * γ a b - ∑ a ∈ range M, ∑ b ∈ range M, ∑ c ∈ range M, ∑ d ∈ range M, LA k 1 (i2 1 c a) (i2 1 b d) * Γ a b c d - 2 * ∑ a ∈ range M, ∑ b ∈ range M, ∑ c ∈ range M, ∑ d ∈ range M, LA k 1 (i2 1 d a) (i2 1 b c) * Γ a b c d
  obtain ⟨s0, s1, s2⟩ := condS K S n1 hγ hΓ H hk
  --> s0 : 0 ≤ 2 * ∑ x ∈ range M, LS k 0 x x - ∑ a ∈ range M, ∑ b ∈ range M, LS k 0 a b * γ a b
  --> s1 : 0 ≤ 10 * ∑ x ∈ range M, LS k 1 x x - 2 * ((∑ x ∈ range M, LS k 1 x x) * ∑ x ∈ range M, γ x x) - 4 * ∑ a ∈ range M, ∑ b ∈ range M, LS k 1 a b * γ a b + ∑ a ∈ range M, ∑ x ∈ range M, ∑ b ∈ range M, LS k 1 a b * Γ a x b x
  --> s2 : 0 ≤ 4 * ∑ a ∈ range M, ∑ b ∈ range M, ZE k a b * γ a b - ∑ a ∈ range M, ∑ x ∈ range M, ∑ b ∈ range M, ZE k a b * Γ a x b x
  have q := condQ K S n1 hγ hΓ H hk
  have t := condT K S n1 hγ hΓ H hk
  have n := mul_nonneg (f_LS H k hk 0 (by omega)).2 nq
  --> n : 0 ≤ par k 9 * (20 - 8 * ∑ x ∈ range M, γ x x + ∑ a ∈ range M, ∑ b ∈ range M, Γ a b a b)
  have d : 0 ≤ Σₘ a b c d, DR k a b c d * Γ a b c d := by
    have x (p q r s) : Γ p q r s = Γ r s p q := by simp only [hΓ, K.comm 3 (K.a 3 q _ _)]
    have y (p q r s) : Γ p q r s = Γ q p s r := by
      rw [hΓ, hΓ, sum_comm]; /-> ⊢ ∑ y, ∑ x, ((K.B 3) ((K.a 3 q y) ((K.a 4 p x) Ψ))) ((K.a 3 s y) ((K.a 4 r x) Ψ)) = ∑ i, ∑ j, ((K.B 3) ((K.a 3 p j) ((K.a 4 q i) Ψ))) ((K.a 3 r j) ((K.a 4 s i) Ψ)) -/ exact sum2_congr fun _ _ _ _ => by rw [K.aa S q, K.aa S s]; /-> x✝³ : Bool;  x✝² : x✝³ ∈ univ;  x✝¹ : Bool;  x✝ : x✝¹ ∈ univ  ⊢ ((K.B 3) (-(K.a 3 p x✝¹) ((K.a (3 + 1) q x✝³) Ψ))) (-(K.a 3 r x✝¹) ((K.a (3 + 1) s x✝³) Ψ)) = ((K.B 3) ((K.a 3 p x✝¹) ((K.a 4 q x✝³) Ψ))) ((K.a 3 r x✝¹) ((K.a 4 s x✝³) Ψ)) -/ simp
    let E (i j) (a : ℕ × ℕ) := K.a 3 a.2 j (K.a 4 a.1 i Ψ)
    have t (i) := (K.gram 3 (E i true)).add (K.gram 3 (E i false))
    --> t : ∀ (i : Bool), IsGram fun a b => ((K.B 3) (E i true a)) (E i true b) + ((K.B 3) (E i false a)) (E i false b)
    have h : 0 ≤ Σₘ p q r s, (DR k p q r s * Γ p q r s + DR k q p s r * Γ q p s r + DR k r s p q * Γ r s p q + DR k s r q p * Γ s r q p) := by
      refine ((t true).add (t false) _ _ (DS_psd H hk)).trans_eq ?_
      --> ⊢ ∑ a ∈ PM, ∑ b ∈ PM, unc (DS k) a b * (fun a b => ((K.B 3) (E true true a)) (E true true b) + ((K.B 3) (E true false a)) (E true false b) + (((K.B 3) (E false true a)) (E false true b) + ((K.B 3) (E false false a)) (E false false b))) a b = …
      simp only [sum_PM]; refine sr fun p hp => sr fun q hq => sr fun r hr => sr fun s hs => ?_
      --> p : ℕ;  hp : p < M;  q : ℕ;  hq : q < M;  r : ℕ;  hr : r < M;  s : ℕ;  hs : s < M
      --> ⊢ unc (DS k) (p, q) (r, s) * (((K.B 3) (E true true (p, q))) (E true true (r, s)) + ((K.B 3) (E true false (p, q))) (E true false (r, s)) + (((K.B 3) (E false true (p, q))) (E false true (r, s)) + ((K.B 3) (E false false (p, q))) (E false false (r, s)))) = … + DR k s r q p * Γ s r q p
      rw [y q, y s, x r, unc, DS, DU_eq H k hp hq, DU_eq H k hr hs, hΓ]; simp only [E, Fintype.sum_bool]; ring
    have r1 : (Σₘ p q r s, DR k q p s r * Γ q p s r) = Σₘ a b c d, DR k a b c d * Γ a b c d := by reorder (p, q, r, s) (q, p, s, r)
    have r2 : (Σₘ p q r s, DR k r s p q * Γ r s p q) = Σₘ a b c d, DR k a b c d * Γ a b c d := by reorder (p, q, r, s) (r, s, p, q)
    have r3 : (Σₘ p q r s, DR k s r q p * Γ s r q p) = Σₘ a b c d, DR k a b c d * Γ a b c d := by reorder (p, q, r, s) (s, r, q, p)
    simp only [sum_add_distrib] at h; linarith only [h, r1, r2, r3]
  have zt (a b c d) : ZT k a b c d = Σₘ x, (LA k 3 (it x a b) (it x c d) - LA k 3 (it c x b) (it a x d) + 2 * LA k 3 (it d b x) (it a c x) - LA k 3 (it d b x) (it a x c) - LA k 3 (it d x b) (it a c x)) := by
    refine ite_eq_left_iff.2 fun e => (sum_eq_zero fun x _ => ?_).symm
    --> e : ¬(b < nh ∧ (c < nh ∨ d < nh));  x : ℕ;  x✝ : x ∈ range M  ⊢ … - LA k 3 (it d x b) (it a c x) = 0
    obtain e | ⟨e, f⟩ := (not_and_or.1 e).imp_right not_or.1
    --> e : ¬b < nh
    · simp [LA, it, e]
    --> e : ¬c < nh;  f : ¬d < nh
    · simp [LA, it, e, f]
  have ze : 4 * (Σₘ a b, ZE k a b * γ a b) = (Σₘ a b, XX k a b * γ a b) - (Σₘ a b, Z1 k a b * γ a b) - 4 * (Σₘ a b, PN k a b * γ a b) := by
    simp only [mul_sum, ← sum_sub_distrib, ZE]; /-> ⊢ ∑ x ∈ range M, ∑ i ∈ range M, 4 * (((XX k x i - Z1 k x i) / 4 - PN k x i) * γ x i) = ∑ x ∈ range M, ∑ x_1 ∈ range M, (XX k x x_1 * γ x x_1 - Z1 k x x_1 * γ x x_1 - 4 * (PN k x x_1 * γ x x_1)) -/ exact sum2_congr fun _ _ _ _ => by ring
  unfold Z0; simp only [Z1, DR, Z2, zt, sum_add_distrib (f := fun x => 2 * LS k 0 x x), ← mul_sum _ _ (10:ℝ)] at ze d ⊢
  --> ⊢ -(LA k 0 i0 i0 + ∑ x ∈ range M, ∑ y ∈ range M, (4 * LA k 2 (i2 2 x y) (i2 2 x y) - 2 * LA k 2 (i2 2 x y) (i2 2 y x)) + (∑ x ∈ range M, 2 * LS k 0 x x + 10 * ∑ i ∈ range M, LS k 1 i i) + 20 * par k 9) ≤ …
  generalize (Σₘ x, LS k 1 x x) = w at *
  --> w : ℝ;  s1 : 0 ≤ 10 * w - 2 * (w * ∑ x ∈ range M, γ x x) - … + …
  --> ⊢ -(… + (∑ x ∈ range M, 2 * LS k 0 x x + 10 * w) + 20 * par k 9) ≤ …
  simp +contextual only [add_mul, sub_mul, sum_add_distrib, sum_sub_distrib, mul_assoc, sum_mul, ← mul_sum _ _ (2:ℝ), ← mul_sum _ _ (3:ℝ), ← mul_sum _ _ (4:ℝ), ← mul_sum _ _ (8:ℝ),
    ← mul_sum _ _ w, ← mul_sum _ _ (par k 9), dl, ite_mul, zero_mul, sum_ite_eq, if_true] at ze d ⊢
  --> ⊢ -(LA k 0 i0 i0 + (4 * ∑ i ∈ range M, ∑ i_1 ∈ range M, LA k 2 (i2 2 i i_1) (i2 2 i i_1) - 2 * ∑ i ∈ range M, ∑ i_1 ∈ range M, LA k 2 (i2 2 i i_1) (i2 2 i_1 i)) + (2 * ∑ i ∈ range M, LS k 0 i i + 10 * w) + 20 * par k 9) ≤ …
  linarith
end
end
section
/-! ## A reference probability measure, and two-electron integrals -/
def omZ : ℝ := ∫ x : Space, 1 / (1 + ‖x‖) ^ 4
theorem omZ_int : Integrable fun x : Space => 1 / (1 + ‖x‖) ^ 4 := by
  simpa [zpow_ofNat] using integrable_one_add_norm (E := Space) (μ := volume) (r := 4) (by simp; norm_num)
theorem omZ_pos : 0 < omZ := integral_pos_of_integrable_nonneg_nonzero (x := 0) (by fun_prop (disch := intros; positivity)) omZ_int (fun x => by positivity) (by simp)
def om (x : Space) : ℝ := 1 / (√omZ * (1 + ‖x‖) ^ 2)
theorem om_pos (x) : 0 < om x := by have := omZ_pos; unfold om; /-> this : 0 < omZ  ⊢ 0 < 1 / (√omZ * (1 + ‖x‖) ^ 2) -/ positivity
@[fun_prop] theorem om_cont : Continuous om := by have := omZ_pos; unfold om; /-> this : 0 < omZ  ⊢ Continuous fun x => 1 / (√omZ * (1 + ‖x‖) ^ 2) -/ fun_prop (disch := intros; /-> x✝ : Space  ⊢ √omZ * (1 + ‖x✝‖) ^ 2 ≠ 0 -/ positivity)
theorem om_hi : HI volume (fun x => om x ^ 2) 1 :=
  ((hi omZ_int).mul omZ⁻¹).cg (fun x => by rw [om, div_pow, mul_pow, sq_sqrt omZ_pos.le]; field_simp) (inv_mul_cancel₀ omZ_pos.ne')
def omB : Bc Space := .ofNormedAddCommGroup om om_cont (1 / (√omZ * 1 ^ 2)) fun x => by
  --> ⊢ ‖om x‖ ≤ 1 / (√omZ * 1 ^ 2)
  have := omZ_pos; rw [norm_of_nonneg (om_pos x).le, om]; gcongr; /-> this : 0 < omZ  ⊢ 1 ≤ 1 + ‖x‖ -/ simp
@[simp] theorem omB_apply (x) : omB x = om x := rfl
def μ0 : Measure Space := dens fun x => om x ^ 2
instance : IsProbabilityMeasure μ0 := dens_prob om_hi fun _ => sq_nonneg _
theorem mu0_hi {f a} : HI μ0 f a ↔ HI volume (fun x => om x ^ 2 * f x) a := dens_hi (by fun_prop) fun _ => sq_nonneg _
theorem mu2_hi {f a} : HI (μ0.prod μ0) f a ↔ HI (volume.prod volume) (fun p : Space × Space => om p.1 ^ 2 * om p.2 ^ 2 * f p) a := by
  rw [μ0, dens, prod_withDensity (by fun_prop) (by fun_prop)]; simp only [← ENNReal.ofReal_mul (sq_nonneg _)]
  --> ⊢ HI ((volume.prod volume).withDensity fun z => ENNReal.ofReal (om z.1 ^ 2 * om z.2 ^ 2)) f a ↔ …
  exact dens_hi (ρ := fun p : Space × Space => om p.1 ^ 2 * om p.2 ^ 2) (by fun_prop) fun _ => by positivity
def hat : Sw →ₗ[ℝ] Bc Space where
  toFun f := .ofNormedAddCommGroup (fun x => f x / om x) (f.continuous.div om_cont fun x => (om_pos x).ne') _ fun x =>
    le_of_eq_of_le (by rw [norm_div, norm_of_nonneg (om_pos x).le, om]; simp; /-> ⊢ |f x| / (((1 + ‖x‖) ^ 2)⁻¹ * (√omZ)⁻¹) = √omZ * ((1 + ‖x‖) ^ 2 * |f x|) -/ field_simp)
      (mul_le_mul_of_nonneg_left (one_add_le_sup_seminorm_apply (𝕜 := ℝ) (m := (2, 0)) le_rfl le_rfl f x) (sqrt_nonneg omZ))
  map_add' f g := by ext; /-> x✝ : Space  ⊢ (long) -/ simp [add_div]
  map_smul' c f := by ext; /-> x✝ : Space  ⊢ (BoundedContinuousFunction.ofNormedAddCommGroup (fun x => (c • f) x / om x) ⋯ (√omZ * (2 ^ (2, 0).1 * ((Iic (2, 0)).sup fun m => SchwartzMap.seminorm ℝ m.1 m.2) (c • f))) ⋯) x✝ = ((RingHom.id ℝ) c • BoundedContinuousFunction.ofNormedAddCommGroup (fun x => f x / om x) ⋯ (√omZ * (2 ^ (2, 0).1 * ((Iic (2, 0)).sup fun m => SchwartzMap.seminorm ℝ m.1 m.2) f)) ⋯) x✝ -/ simp [mul_div_assoc]
theorem hat_apply (f x) : hat f x = f x / om x := rfl
theorem om_ne (x) : om x ≠ 0 := (om_pos x).ne'
theorem J_hat (f g) : Ex μ0 (hat f * hat g) = ip f g :=
  (mu0_hi.1 (Ex_hi _ _)).eq (ip_hi f g) fun x => by simp [hat_apply]; /-> ⊢ om x ^ 2 * (f x / om x * (g x / om x)) = f x * g x -/ field_simp [om_ne]
abbrev B2 := Bc (Space × Space)
abbrev I2 : B2 →ₗ[ℝ] ℝ := Ex (μ0.prod μ0)
def ten : Bc Space →ₗ[ℝ] Bc Space →ₗ[ℝ] B2 := (LinearMap.mul ℝ B2).compl₁₂ (pl Prod.fst continuous_fst).toLinearMap (pl Prod.snd continuous_snd).toLinearMap
@[simp] theorem ten_apply (f g p) : ten f g p = f p.1 * g p.2 := rfl
theorem ten_mul (f g f' g') : ten f g * ten f' g' = ten (f * f') (g * g') := by ext; simp; /-> x✝ : Space × Space  ⊢ f x✝.1 * g x✝.2 * (f' x✝.1 * g' x✝.2) = f x✝.1 * f' x✝.1 * (g x✝.2 * g' x✝.2) -/ ring
theorem I2_ten (f g) : I2 (ten f g) = Ex μ0 f * Ex μ0 g := by simp only [← (Ex_hi _ _).2]; /-> ⊢ ∫ (x : Space × Space), ((ten f) g) x ∂μ0.prod μ0 = (∫ (x : Space), f x ∂μ0) * ∫ (x : Space), g x ∂μ0 -/ exact integral_prod_mul f g
def swp : B2 →ₐ[ℝ] B2 := pl Prod.swap continuous_swap
theorem swp_ten (f g) : swp (ten f g) = ten g f := by ext; /-> x✝ : Space × Space  ⊢ (swp ((ten f) g)) x✝ = ((ten g) f) x✝ -/ exact mul_comm _ _
theorem om4 : Integrable fun x => (om x ^ 2) ^ 2 := by simpa [sq] using bc_int om_hi.1 (omB * omB)
theorem coul0 (y : Space) : Integrable (fun x => 1 / ‖x - y‖) μ0 := (mu0_hi.2 ((hi (coul_int om_hi.1 om4 y)).cg (fun _ => mul_comm _ _) rfl)).1
theorem coul2 : Integrable (fun p : Space × Space => 1 / ‖p.1 - p.2‖) (μ0.prod μ0) := by
  have m : Measurable fun p : Space × Space => 1 / ‖p.1 - p.2‖ := by fun_prop
  refine (integrable_prod_iff' m.aestronglyMeasurable).2 ⟨.of_forall coul0, ?_⟩
  --> ⊢ Integrable (fun y => ∫ (x : Space), ‖1 / ‖(x, y).1 - (x, y).2‖‖ ∂μ0) μ0
  have Y := young (fun _ => sq_nonneg _) om_hi (hi om4) one_pos (sqrt_nonneg _) (sq_sqrt (by positivity)).ge
  --> Y : ∀ (y : Space), ∫ (x : Space), 1 / ‖x - y‖ * om x ^ 2 ≤ 1 * 1 + √(4 * π / (3 * 1) * ∫ (x : Space), (om x ^ 2) ^ 2)
  refine (integrable_const _).mono' m.norm.stronglyMeasurable.integral_prod_left'.aestronglyMeasurable (.of_forall fun y => le_of_eq_of_le ?_ (Y y))
  --> y : Space  ⊢ ‖∫ (x : Space), ‖1 / ‖(x, y).1 - (x, y).2‖‖ ∂μ0‖ = ∫ (x : Space), 1 / ‖x - y‖ * om x ^ 2
  rw [norm_of_nonneg (by positivity), μ0, dens_int (by fun_prop) fun _ => sq_nonneg _]; /-> ⊢ ∫ (x : Space), om x ^ 2 * ‖1 / ‖(x, y).1 - (x, y).2‖‖ = ∫ (x : Space), 1 / ‖x - y‖ * om x ^ 2 -/ simp [mul_comm]
def CI : B2 →ₗ[ℝ] ℝ := wI coul2
theorem CI_hi (F : B2) : HI (μ0.prod μ0) (fun p => 1 / ‖p.1 - p.2‖ * F p) (CI F) := wI_hi _ _
theorem CI_swp (F) : CI (swp F) = CI F := (CI_hi _).eq ((CI_hi F).comp Measure.measurePreserving_swap) fun p => by rw [norm_sub_rev]; /-> ⊢ 1 / ‖p.2 - p.1‖ * (swp F) p = 1 / ‖p.swap.1 - p.swap.2‖ * F p.swap -/ rfl
def gB (g : ℝ) (h : 0 ≤ g) : B2 := .ofNormedAddCommGroup (fun p => gf g p.2 p.1) (by unfold gf; fun_prop) 1 fun p => by
  --> ⊢ ‖gf g p.2 p.1‖ ≤ 1
  rw [norm_of_nonneg (gf_pos ..).le]; /-> ⊢ gf g p.2 p.1 ≤ 1 -/ exact gf_le h ..
def kerB (k : ℕ) : B2 := k0 k • 1 + ∑ j ∈ range (kn k), kb k j • gB _ (kg_nn k j)
theorem kerB_apply (k p) : kerB k p = ker k (‖p.1 - p.2‖ ^ 2) := by simp [kerB, ker, gB, gf]
def KI (k : ℕ) : B2 →ₗ[ℝ] ℝ := wI ((kerB k).integrable (μ0.prod μ0))
theorem KI_hi (k) (F : B2) : HI (μ0.prod μ0) (fun p => ker k (‖p.1 - p.2‖ ^ 2) * F p) (KI k F) := (wI_hi _ F).cg (fun _ => by rw [kerB_apply]) rfl
theorem KI_swp (k F) : KI k (swp F) = KI k F := (KI_hi _ _).eq ((KI_hi k F).comp Measure.measurePreserving_swap) fun p => by rw [norm_sub_rev]; /-> ⊢ ker k (‖p.2 - p.1‖ ^ 2) * (swp F) p = ker k (‖p.swap.1 - p.swap.2‖ ^ 2) * F p.swap -/ rfl
def eri (k : ℕ) : BF (Bc Space) := if k = 4 then (LinearMap.mul ℝ _).compr₂ (wI ((omB * omB).integrable μ0)) else ten.compr₂ (KI k + if k = 3 then CI else 0)
theorem eri_eq {k} (h : k ≠ 4) (f g) : eri k f g = KI k (ten f g) + if k = 3 then CI (ten f g) else 0 := by rw [eri, if_neg h]; /-> ⊢ ((ten.compr₂ (KI k + if k = 3 then CI else 0)) f) g = (KI k) ((ten f) g) + if k = 3 then CI ((ten f) g) else 0 -/ split_ifs <;> rfl
theorem eri4 (a b c d : Sw) : HI volume (fun x => a x * b x * (c x * d x)) (eri 4 (hat a * hat b) (hat c * hat d)) :=
  (mu0_hi.1 (wI_hi ((omB * omB).integrable μ0) (hat a * hat b * (hat c * hat d)))).cg (fun x => by simp [hat_apply]; field_simp [om_ne]) rfl
theorem eri_comm (k f g) : eri k f g = eri k g f := by
  by_cases h : k = 4
  --> h : k = 4
  · simp [eri, h, mul_comm f]
  --> h : ¬k = 4
  · rw [eri_eq h, eri_eq h, ← swp_ten g f, KI_swp, CI_swp]
def gh (i : ℕ) := hat (GG i)
def oB (p : ℕ) := hat (orb p)
theorem oB_eq (p) : oB p = ∑ a ∈ range M, CO p a • gh a := by simp [oB, orb, gh]
theorem eri_gg (k a b c d) : eri k (gh a * gh b) (gh c * gh d) =
    gg a b 4 * gg c d 4 * kv k (gg a b 3 + gg c d 3) (sq3 (gg a b 0 - gg c d 0) (gg a b 1 - gg c d 1) (gg a b 2 - gg c d 2)) := by
  have s := gg_pos a b
  --> s : 0 < gg a b 3
  have t := gg_pos c d
  --> t : 0 < gg c d 3
  rw [← vsq, kv]; by_cases h : k = 4
  --> h : k = 4
  --> ⊢ … = gg a b 4 * gg c d 4 * if k = 4 then rexp (-(‖vec (gg a b) - vec (gg c d)‖ ^ 2 / (gg a b 3 + gg c d 3))) / gn (1 / (gg a b 3 + gg c d 3)) else k0 k + ∑ j ∈ range (kn k), kb k j * gk (kg k j) (gg a b 3 + gg c d 3) (‖vec (gg a b) - vec (gg c d)‖ ^ 2) + if k = 3 then cl (gg a b 3 + gg c d 3) (‖vec (gg a b) - vec (gg c d)‖ ^ 2) else 0
  · rw [if_pos h, h]; /-> ⊢ ((eri 4) (gh a * gh b)) (gh c * gh d) = gg a b 4 * gg c d 4 * (… / gn (1 / (gg a b 3 + gg c d 3))) -/ exact (eri4 ..).eq ((ug_ug s t _ _).mul _) fun x => by simp only [GG_mul, cloud]; /-> x : Space  ⊢ gg a b 4 * ug (gg a b 3) (vec (gg a b)) x * (gg c d 4 * ug (gg c d 3) (vec (gg c d)) x) = gg a b 4 * gg c d 4 * (ug (gg a b 3) (vec (gg a b)) x * ug (gg c d 3) (vec (gg c d)) x) -/ ring
  --> h : ¬k = 4
  --> ⊢ … = gg a b 4 * gg c d 4 * if k = 4 then rexp (-(‖vec (gg a b) - vec (gg c d)‖ ^ 2 / (gg a b 3 + gg c d 3))) / gn (1 / (gg a b 3 + gg c d 3)) else k0 k + ∑ j ∈ range (kn k), kb k j * gk (kg k j) (gg a b 3 + gg c d 3) (‖vec (gg a b) - vec (gg c d)‖ ^ 2) + if k = 3 then cl (gg a b 3 + gg c d 3) (‖vec (gg a b) - vec (gg c d)‖ ^ 2) else 0
  have e (v : ℝ) (p : Space × Space) : om p.1 ^ 2 * om p.2 ^ 2 * (v * ten (gh a * gh b) (gh c * gh d) p) =
      gg a b 4 * gg c d 4 * (ug (gg a b 3) (vec (gg a b)) p.1 * ug (gg c d 3) (vec (gg c d)) p.2 * v) := by
    simp only [ten_apply, gh, BoundedContinuousFunction.mul_apply, hat_apply, div_mul_div_comm, GG_mul, cloud]; /-> ⊢ om p.1 ^ 2 * om p.2 ^ 2 * (v * (gg a b 4 * ug (gg a b 3) (vec (gg a b)) p.1 * (gg c d 4 * ug (gg c d 3) (vec (gg c d)) p.2) / (om p.1 * om p.1 * (om p.2 * om p.2)))) = … -/ field_simp [om_ne]
  rw [if_neg h, eri_eq h, mul_add]; congr 1
  --> ⊢ (KI k) ((ten (gh a * gh b)) (gh c * gh d)) = gg a b 4 * gg c d 4 * (k0 k + …)
  · have z := (ug2_gf s t le_rfl (vec (gg a b)) (vec (gg c d))).mul (k0 k)
    --> z : HI (volume.prod volume) (fun x => k0 k * (ug (gg a b 3) (vec (gg a b)) x.1 * ug (gg c d 3) (vec (gg c d)) x.2 * rexp (-(0 * ‖x.1 - x.2‖ ^ 2)))) (k0 k * gk 0 (gg a b 3 + gg c d 3) (‖vec (gg a b) - vec (gg c d)‖ ^ 2))
    simp only [gk, zero_mul, add_zero, zero_div, neg_zero, exp_zero, sqrt_one, mul_one, div_one] at z
    --> z : HI (volume.prod volume) (fun x => k0 k * (ug (gg a b 3) (vec (gg a b)) x.1 * ug (gg c d 3) (vec (gg c d)) x.2)) (k0 k)
    exact (mu2_hi.1 (KI_hi _ _)).eq ((z.add (HI.sum _ fun j _ => (ug2_gf s t (kg_nn k j) _ _).mul _)).mul _) fun p => by
      --> p : Space × Space
      --> ⊢ om p.1 ^ 2 * om p.2 ^ 2 * (ker k (‖p.1 - p.2‖ ^ 2) * ((ten (gh a * gh b)) (gh c * gh d)) p) = gg a b 4 * gg c d 4 * (k0 k * (ug (gg a b 3) (vec (gg a b)) p.1 * ug (gg c d 3) (vec (gg c d)) p.2) + ∑ i ∈ range (kn k), kb k i * (ug (gg a b 3) (vec (gg a b)) p.1 * ug (gg c d 3) (vec (gg c d)) p.2 * rexp (-(kg k i * ‖p.1 - p.2‖ ^ 2))))
      rw [e, ker, mul_add, mul_sum, mul_comm (k0 k)]; /-> ⊢ gg a b 4 * gg c d 4 * (… * k0 k + ∑ i ∈ range (kn k), ug (gg a b 3) (vec (gg a b)) p.1 * ug (gg c d 3) (vec (gg c d)) p.2 * (kb k i * rexp (-(kg k i * ‖p.1 - p.2‖ ^ 2)))) = gg a b 4 * gg c d 4 * (ug (gg a b 3) (vec (gg a b)) p.1 * ug (gg c d 3) (vec (gg c d)) p.2 * k0 k + ∑ i ∈ range (kn k), kb k i * (ug (gg a b 3) (vec (gg a b)) p.1 * ug (gg c d 3) (vec (gg c d)) p.2 * rexp (-(kg k i * ‖p.1 - p.2‖ ^ 2)))) -/ simp only [mul_left_comm (kb _ _)]
  --> ⊢ (if k = 3 then CI ((ten (gh a * gh b)) (gh c * gh d)) else 0) = gg a b 4 * gg c d 4 * …
  · split_ifs
    --> h✝ : k = 3  ⊢ … = gg a b 4 * gg c d 4 * …
    · exact (mu2_hi.1 (CI_hi _)).eq ((ug2_coul s t _ _).mul _) fun p => by rw [e, mul_one_div]
    --> h✝ : ¬k = 3  ⊢ 0 = gg a b 4 * gg c d 4 * 0
    · simp
theorem tri_mul (H : Facts) (f : ℕ → Bc Space) {p q} (hp : p < M) (hq : q < M) : f (pa (tri p q)) * f (pb (tri p q)) = f p * f q := by
  have := (f_tri H p hp q hq).2
  --> this : if q ≤ p then pa (tri p q) = p ∧ pb (tri p q) = q else pa (tri p q) = q ∧ pb (tri p q) = p
  split_ifs at this <;> rw [this.1, this.2]; /-> h✝ : ¬q ≤ p;  this : pa (tri p q) = q ∧ pb (tri p q) = p  ⊢ f q * f p = f p * f q -/ exact mul_comm _ _
theorem AO_eq (k) (h : k < 5) (x y) : AO k x y = eri k (gh (pa y) * gh (pb y)) (gh (pa x) * gh (pb x)) := by
  have a (x y) : ao k x y = eri k (gh (pa x) * gh (pb x)) (gh (pa y) * gh (pb y)) := (eri_gg ..).symm
  have : AO k x y = ao k (max x y) (min x y) := by
    unfold AO AT; /-> ⊢ (if k < 3 then if min x y ≤ max x y then ao k (max x y) (min x y) else if k = 2 then 0 else ao (k + 3) (min x y - 1) (max x y) else if max x y + 1 ≤ min x y then ao (k - 3) (min x y) (max x y + 1) else if k - 3 = 2 then 0 else ao (k - 3 + 3) (max x y + 1 - 1) (min x y)) = ao k (max x y) (min x y) -/ split_ifs <;> first | omega | rfl | (congr 1; omega)
  rw [this, a]; obtain e | e := le_total x y <;> simp [e]; /-> e : y ≤ x  ⊢ ((eri k) (gh (pa x) * gh (pb x))) (gh (pa y) * gh (pb y)) = … -/ exact eri_comm ..
theorem half_tr (L : Bc Space →ₗ[ℝ] ℝ) (F : ℕ → ℕ → ℝ) (h : ∀ a < M, ∀ b < M, F a b = L (gh a * gh b)) (p r) :
    ∑ b ∈ range M, CO r b * ∑ a ∈ range M, CO p a * F a b = L (oB p * oB r) := by
  rw [oB_eq r, mul_sum _ _ (oB p)]; simp only [mul_smul_comm, lcr, oB_eq, sum_mul, smul_mul_assoc]
  --> ⊢ … = ∑ x ∈ range M, CO r x * ∑ a ∈ range M, CO p a * L (gh a * gh x)
  exact sr fun b hb => congrArg _ (sr fun a ha => by rw [h a ha b hb])
theorem UU_eq (H : Facts) {p q r s} (hp : p < M) (hq : q < M) (hr : r < M) (hs : s < M) : UU p q r s = eri 0 (oB p * oB r) (oB q * oB s) := by
  have a (x y) : U2 x y = eri 0 (gh (pa x) * gh (pb x)) (oB (pa y) * oB (pb y)) :=
    half_tr _ (fun a b => AO 0 (tri a b) x) (fun a ha b hb => by rw [AO_eq 0 (by omega), tri_mul H _ ha hb]) _ _
  have b (x y) (h : pa x ≤ pa y) : U4 y x = eri 0 (oB (pa y) * oB (pb y)) (oB (pa x) * oB (pb x)) := by
    simp only [U4, U3, if_pos h]; /-> ⊢ ∑ x_1 ∈ range M, CO (pb x) x_1 * ∑ a ∈ range M, CO (pa x) a * U2 (tri a x_1) y = … -/ exact half_tr _ _ (fun _ ha b hb => by rw [a, tri_mul H _ ha hb, eri_comm]) _ _
  rw [UU]; split_ifs <;> rw [b _ _ (by omega), tri_mul H _ hp hr, tri_mul H _ hq hs]; /-> h✝ : ¬pa (tri q s) ≤ pa (tri p r)  ⊢ ((eri 0) (oB q * oB s)) (oB p * oB r) = ((eri 0) (oB p * oB r)) (oB q * oB s) -/ exact eri_comm ..
theorem L4_eq (H : Facts) {k p q r s} (hk : k < 4) (h : k < 3 ∨ r < m) (hq : q < M) (hs : s < M) : L4 k p r (tri q s) = eri (k + 1) (oB p * oB r) (oB q * oB s) := by
  have a (x) : L2 k x p r = eri (k + 1) (gh (pa x) * gh (pb x)) (oB p * oB r) :=
    (if_pos h).trans (half_tr _ _ (fun a ha b hb => by rw [AO_eq _ (by omega), tri_mul H _ ha hb]) _ _)
  simp only [L4, L3, if_pos h]; rw [← tri_mul H _ hq hs]; /-> ⊢ ∑ x ∈ range M, CO (pb (tri q s)) x * ∑ a ∈ range M, CO (pa (tri q s)) a * L2 k (tri a x) p r = ((eri (k + 1)) (oB p * oB r)) (oB (pa (tri q s)) * oB (pb (tri q s))) -/ exact half_tr _ _ (fun _ ha b hb => by rw [a, tri_mul H _ ha hb, eri_comm]) _ _
def pr : (ℕ × ℕ → ℝ) →ₗ[ℝ] B2 := ∑ a ∈ PM, (LinearMap.proj a).smulRight (ten (oB a.1) (oB a.2))
theorem pr_eq (x) : pr x = ∑ a ∈ PM, x a • ten (oB a.1) (oB a.2) := by simp [pr]
theorem pr_one (L : B2 →ₗ[ℝ] ℝ) (x F) : L (pr x * F) = ∑ a ∈ PM, x a * L (ten (oB a.1) (oB a.2) * F) := by simp only [pr_eq, sum_mul, smul_mul_assoc, lcr]
theorem pr_two (L : B2 →ₗ[ℝ] ℝ) (x y) : L (pr x * pr y) = bf PM (fun a b => L (ten (oB a.1 * oB b.1) (oB a.2 * oB b.2))) x y := by
  simp only [pr_eq, ← ten_mul]; /-> ⊢ L ((∑ a ∈ PM, x a • (ten (oB a.1)) (oB a.2)) * ∑ a ∈ PM, y a • (ten (oB a.1)) (oB a.2)) = bf PM (fun a b => L ((ten (oB a.1)) (oB a.2) * (ten (oB b.1)) (oB b.2))) x y -/ exact lc2 ((LinearMap.mul ℝ B2).compr₂ L) ..
theorem UU_PM (H : Facts) (a) (ha : a ∈ PM) (b) (hb : b ∈ PM) : unc UU a b = KI 0 (ten (oB a.1 * oB b.1) (oB a.2 * oB b.2)) := by
  rw [mem_PM] at *; rw [unc, UU_eq H ha.1 ha.2 hb.1 hb.2, eri_eq (by omega)]; /-> ha : a.1 < M ∧ a.2 < M;  hb : b.1 < M ∧ b.2 < M  ⊢ (… + if 0 = 3 then CI ((ten (oB a.1 * oB b.1)) (oB a.2 * oB b.2)) else 0) = (KI 0) ((ten (oB a.1 * oB b.1)) (oB a.2 * oB b.2)) -/ simp
theorem UU_form (H : Facts) (x y) : bf PM (unc UU) x y = KI 0 (pr x * pr y) := by rw [pr_two]; /-> ⊢ bf PM (unc UU) x y = bf PM (fun a b => (KI 0) ((ten (oB a.1 * oB b.1)) (oB a.2 * oB b.2))) x y -/ exact bf_congr (UU_PM H) _ _
theorem LL_form (H : Facts) (k) (hk : k < 3) (x y : ℕ × ℕ → ℝ) (h : ∀ a, ¬a.1 < m → ¬a.2 < m → x a = 0) :
    bf PM (unc (LL k)) x y = KI (k + 1) (pr x * pr y) + if k = 2 then CI (pr x * pr y) else 0 := by
  trans bf PM (fun a b => eri (k + 1) (oB a.1 * oB b.1) (oB a.2 * oB b.2)) x y
  --> ⊢ bf PM (unc (LL k)) x y = bf PM (fun a b => ((eri (k + 1)) (oB a.1 * oB b.1)) (oB a.2 * oB b.2)) x y
  · refine sum2_congr fun a ha b hb => ?_
    --> a : ℕ × ℕ;  ha : a ∈ PM;  b : ℕ × ℕ;  hb : b ∈ PM
    --> ⊢ x a * unc (LL k) a b * y b = x a * (fun a b => ((eri (k + 1)) (oB a.1 * oB b.1)) (oB a.2 * oB b.2)) a b * y b
    rw [mem_PM] at ha hb; rw [unc, LL]; split_ifs with e f
    --> ha : a.1 < M ∧ a.2 < M;  hb : b.1 < M ∧ b.2 < M;  e : a.1 < m
    --> ⊢ x a * L4 k a.1 b.1 (tri a.2 b.2) * y b = …
    · rw [L4_eq H (by omega) (.inl hk) ha.2 hb.2]
    --> ha : a.1 < M ∧ a.2 < M;  hb : b.1 < M ∧ b.2 < M;  e : ¬a.1 < m;  f : a.2 < m
    --> ⊢ x a * L4 k a.2 b.2 (tri a.1 b.1) * y b = …
    · rw [L4_eq H (by omega) (.inl hk) ha.1 hb.1, eri_comm]
    --> ha : a.1 < M ∧ a.2 < M;  hb : b.1 < M ∧ b.2 < M;  e : ¬a.1 < m;  f : ¬a.2 < m
    --> ⊢ x a * 0 * y b = x a * (fun a b => ((eri (k + 1)) (oB a.1 * oB b.1)) (oB a.2 * oB b.2)) a b * y b
    · simp [h a e f]
  --> ⊢ bf PM (fun a b => ((eri (k + 1)) (oB a.1 * oB b.1)) (oB a.2 * oB b.2)) x y = …
  · simp only [eri_eq (show k + 1 ≠ 4 by omega), pr_two, bf_add]; /-> ⊢ bf PM (fun a b => (KI (k + 1)) ((ten (oB a.1 * oB b.1)) (oB a.2 * oB b.2))) x y + bf PM (fun a b => if k + 1 = 3 then CI ((ten (oB a.1 * oB b.1)) (oB a.2 * oB b.2)) else 0) x y = bf PM (fun a b => (KI (k + 1)) ((ten (oB a.1 * oB b.1)) (oB a.2 * oB b.2))) x y + if k = 2 then bf PM (fun a b => CI ((ten (oB a.1 * oB b.1)) (oB a.2 * oB b.2))) x y else 0 -/ by_cases e : k = 2 <;> simp [e, bf]
theorem oB_on (H : Facts) {p q} (hp : p < M) (hq : q < M) : Ex μ0 (oB p * oB q) = dl p q 1 := (J_hat _ _).trans (orb_on H hp hq)
theorem pr_coef (H : Facts) (x) (a) (h : a ∈ PM) : I2 (ten (oB a.1) (oB a.2) * pr x) = x a := by
  rw [mul_comm, pr_one, sum_congr rfl (g := fun b => if b = a then x b else 0)]
  --> ⊢ (∑ b ∈ PM, if b = a then x b else 0) = x a
  · simp [h]
  --> ⊢ ∀ x_1 ∈ PM, x x_1 * I2 ((ten (oB x_1.1)) (oB x_1.2) * (ten (oB a.1)) (oB a.2)) = if x_1 = a then x x_1 else 0
  intro b k; rw [mem_PM] at h k; rw [ten_mul, I2_ten, oB_on H k.1 h.1, oB_on H k.2 h.2]; simp only [dl, Prod.ext_iff]; /-> h : a.1 < M ∧ a.2 < M;  b : ℕ × ℕ;  k : b.1 < M ∧ b.2 < M  ⊢ x b * ((if b.1 = a.1 then 1 else 0) * if b.2 = a.2 then 1 else 0) = if b.1 = a.1 ∧ b.2 = a.2 then x b else 0 -/ grind
theorem pr_dot (H : Facts) (x y) : I2 (pr x * pr y) = ∑ a ∈ PM, x a * y a := by rw [pr_one]; /-> ⊢ ∑ a ∈ PM, x a * I2 ((ten (oB a.1)) (oB a.2) * pr y) = ∑ a ∈ PM, x a * y a -/ exact sum_congr rfl fun a h => by rw [pr_coef H y a h]

def chB (k a : ℕ) := hat (chi k a)
theorem chB_eq (k a) : chB k a = ∑ p ∈ range m, OM k p a • oB p := by simp [chB, chi, oB]
theorem chB_ip (H : Facts) (k a b) : Ex μ0 (chB k a * chB k b) = ∑ p ∈ range m, OM k p a * OM k p b := by
  have := (f_size H).1
  --> this : m ≤ M
  rw [chB, chB, J_hat, chi, chi, lc2]; refine sr fun p hp => ?_
  --> p : ℕ;  hp : p < m
  --> ⊢ ∑ b_1 ∈ range m, OM k p a * (ip (orb p)) (orb b_1) * OM k b_1 b = OM k p a * OM k p b
  rw [sr fun q hq => by rw [orb_on H (by omega) (by omega)]]; /-> ⊢ ∑ a_1 ∈ range m, OM k p a * dl p a_1 1 * OM k a_1 b = OM k p a * OM k p b -/ simp [dl, hp]
theorem chi_coul (H : Facts) {k} (hk : k < 2) (z : ℕ → ℝ) (y : Space) : ∫ x, 1 / ‖x - y‖ * (∑ a ∈ range m, z a * chB k a x) ^ 2 ∂μ0 ≤
    ∑ a ∈ range m, ∑ b ∈ range m, (par k 7 * Ex μ0 (chB k a * chB k b) + dl a b (LJ k a)) * (z a * z b) := by
  set f := ∑ a ∈ range m, z a • chi k a with hf
  have E (s : Finset ℕ) (x y z w : ℕ → ℝ) (v : ℕ → Bc Space) : eri 4 ((∑ a ∈ s, x a • v a) * ∑ a ∈ s, y a • v a) ((∑ a ∈ s, z a • v a) * ∑ a ∈ s, w a • v a) =
      ∑ a ∈ s, ∑ b ∈ s, ∑ c ∈ s, ∑ d ∈ s, x a * (y b * (z c * (w d * eri 4 (v a * v b) (v c * v d)))) := by
    generalize eri 4 = B
    --> B : BF (Bc Space)
    --> ⊢ (B …) … = ∑ a ∈ s, ∑ b ∈ s, ∑ c ∈ s, ∑ d ∈ s, x a * (y b * (z c * (w d * (B (v a * v b)) (v c * v d))))
    simp only [sum_mul_sum, map_sum B, LinearMap.sum_apply]; simp only [map_sum, smul_mul_smul_comm, map_smul, LinearMap.smul_apply, smul_eq_mul]
    --> ⊢ ∑ x_1 ∈ s, ∑ x_2 ∈ s, ∑ x_3 ∈ s, ∑ x_4 ∈ s, z x_3 * w x_4 * (x x_1 * y x_2 * (B (v x_1 * v x_2)) (v x_3 * v x_4)) = …
    exact sum2_congr fun _ _ _ _ => sum2_congr fun _ _ _ _ => by ring
  have R (n) (g : ℕ → ℕ → ℝ) : ∑ i ∈ range (n * m), g (i / m) (i % m) = ∑ a ∈ range n, ∑ b ∈ range m, g a b := by
    induction n with
    --> ⊢ ∑ i ∈ range (0 * m), g (i / m) (i % m) = ∑ a ∈ range 0, ∑ b ∈ range m, g a b
    | zero => simp
    --> ih : ∑ i ∈ range (n * m), g (i / m) (i % m) = ∑ a ∈ range n, ∑ b ∈ range m, g a b
    --> ⊢ ∑ i ∈ range ((n + 1) * m), g (i / m) (i % m) = ∑ a ∈ range (n + 1), ∑ b ∈ range m, g a b
    | succ n ih => rw [Nat.succ_mul, sum_range_add, ih, sum_range_succ]; exact congrArg _ (sr fun b h => by
        --> b : ℕ;  h : b < m  ⊢ g ((n * m + b) / m) ((n * m + b) % m) = g n b
        rw [mul_comm, Nat.mul_add_div (by omega), Nat.mul_add_mod, Nat.div_eq_of_lt h, Nat.mod_eq_of_lt h]; /-> ⊢ g (n + 0) b = g n b -/ rfl)
  have P := f_JD H k hk fun i => z (i / m) * z (i % m)
  --> P : 0 ≤ ∑ i ∈ range (m * m), ∑ j ∈ range (m * m), z (i / m) * z (i % m) * (fun i j => JD k (i / m) (i % m) (j / m) (j % m)) i j * (z (j / m) * z (j % m))
  rw [R m fun a b => ∑ j ∈ range (m * m), z a * z b * JD k a b (j / m) (j % m) * (z (j / m) * z (j % m)),
    sum2_congr fun a _ b _ => R m fun c d => z a * z b * JD k a b c d * (z c * z d)] at P
  --> P : 0 ≤ ∑ a ∈ range m, ∑ b ∈ range m, ∑ a_1 ∈ range m, ∑ b_1 ∈ range m, z a * z b * JD k a b a_1 b_1 * (z a_1 * z b_1)
  have L : ∑ a ∈ range m, ∑ b ∈ range m, dl a b (LJ k a) * (z a * z b) = ∑ a ∈ range m, LJ k a * (z a * z a) := by simp +contextual [dl]
  have Y := young (fun x => mul_self_nonneg (f x)) (ip_hi f f) ((eri4 f f f f).cg (fun _ => (sq _).symm) rfl) ((f_par H).1 k hk 4 (by omega))
    ((sum_nonneg fun a h => mul_nonneg ((f_par H).2 k hk a (mem_range.1 h)) (mul_self_nonneg (z a))).trans_eq L.symm) (by
      --> ⊢ 4 * π / (3 * par k (3 + 4)) * ((eri 4) (hat f * hat f)) (hat f * hat f) ≤ (∑ a ∈ range m, ∑ b ∈ range m, dl a b (LJ k a) * (z a * z b)) ^ 2
      rw [← sub_nonneg]; refine P.trans_eq ?_
      --> ⊢ ∑ a ∈ range m, ∑ b ∈ range m, ∑ a_1 ∈ range m, ∑ b_1 ∈ range m, z a * z b * JD k a b a_1 b_1 * (z a_1 * z b_1) = … - 4 * π / (3 * par k (3 + 4)) * ((eri 4) (hat f * hat f)) (hat f * hat f)
      have T (g : ℕ → ℕ → ℝ) : (∑ a ∈ range m, ∑ b ∈ range m, g a b) ^ 2 = par k 8 * (∑ a ∈ range m, ∑ b ∈ range m, ∑ c ∈ range m, ∑ d ∈ range m, g a b * g c d) +
          (1 - par k 8) * ∑ a ∈ range m, ∑ b ∈ range m, ∑ c ∈ range m, ∑ d ∈ range m, g a c * g b d := by simp only [← mul_sum, ← sum_mul]; /-> ⊢ … = par k 8 * ((∑ i ∈ range m, ∑ i_1 ∈ range m, g i i_1) * ∑ i ∈ range m, ∑ i_1 ∈ range m, g i i_1) + (1 - par k 8) * ((∑ i ∈ range m, ∑ i_1 ∈ range m, g i i_1) * ∑ i ∈ range m, ∑ i_1 ∈ range m, g i i_1) -/ ring
      rw [T, show hat f = ∑ a ∈ range m, z a • chB k a by simp [hf, chB], E]
      simp only [mul_sum, ← sum_add_distrib, ← sum_sub_distrib]
      --> ⊢ … = ∑ x ∈ range m, ∑ x_1 ∈ range m, ∑ x_2 ∈ range m, ∑ x_3 ∈ range m, (par k 8 * (dl x x_1 (LJ k x) * (z x * z x_1) * (dl x_2 x_3 (LJ k x_2) * (z x_2 * z x_3))) + (1 - par k 8) * (dl x x_2 (LJ k x) * (z x * z x_2) * (dl x_1 x_3 (LJ k x_1) * (z x_1 * z x_3))) - 4 * π / (3 * par k (3 + 4)) * (z x * (z x_1 * (z x_2 * (z x_3 * ((eri 4) (chB k x * chB k x_1)) (chB k x_2 * chB k x_3))))))
      refine sum2_congr fun a _ b _ => sum2_congr fun c _ d _ => ?_
      --> a : ℕ;  x✝³ : a ∈ range m;  b : ℕ;  x✝² : b ∈ range m;  c : ℕ;  x✝¹ : c ∈ range m;  d : ℕ
      --> x✝ : d ∈ range m
      --> ⊢ z a * z b * JD k a b c d * (z c * z d) = par k 8 * (dl a b (LJ k a) * (z a * z b) * (dl c d (LJ k c) * (z c * z d))) + (1 - par k 8) * (dl a c (LJ k a) * (z a * z c) * (dl b d (LJ k b) * (z b * z d))) - 4 * π / (3 * par k (3 + 4)) * (z a * (z b * (z c * (z d * ((eri 4) (chB k a * chB k b)) (chB k c * chB k d)))))
      have := (f_size H).1
      --> this : m ≤ M
      rw [JD, show I4 k a b c d = eri 4 (chB k a * chB k b) (chB k c * chB k d) by
        simp only [chB_eq, E]; /-> ⊢ I4 k a b c d = ∑ a_1 ∈ range m, ∑ b_1 ∈ range m, ∑ c_1 ∈ range m, ∑ d_1 ∈ range m, OM k a_1 a * (OM k b_1 b * (OM k c_1 c * (OM k d_1 d * ((eri 4) (oB a_1 * oB b_1)) (oB c_1 * oB d_1)))) -/ exact sr fun _ _ => sr fun r hr => sr fun _ _ => sr fun _ _ => by rw [L4_eq H (by omega) (.inr hr) (by omega) (by omega)]]
      simp only [PI, Nat.reduceAdd]; ring) y
  --> Y : ∫ (x : Space), 1 / ‖x - y‖ * (f x * f x) ≤ par k (3 + 4) * (ip f) f + ∑ a ∈ range m, ∑ b ∈ range m, dl a b (LJ k a) * (z a * z b)
  unfold μ0; rw [dens_int (by fun_prop) fun _ => sq_nonneg _]
  --> ⊢ ∫ (x : Space), om x ^ 2 * (1 / ‖x - y‖ * …) ≤ ∑ a ∈ range m, ∑ b ∈ range m, (par k 7 * (Ex (dens fun x => om x ^ 2)) (chB k a * chB k b) + dl a b (LJ k a)) * (z a * z b)
  refine le_of_eq_of_le (congrArg _ (funext fun x => ?_)) (Y.trans_eq ?_)
  --> x : Space
  --> ⊢ om x ^ 2 * (1 / ‖x - y‖ * (∑ a ∈ range m, z a * (chB k a) x) ^ 2) = 1 / ‖x - y‖ * (f x * f x)
  · rw [show ∑ a ∈ range m, z a * chB k a x = hat f x by simp [hf, chB], hat_apply]; /-> ⊢ om x ^ 2 * (1 / ‖x - y‖ * (f x / om x) ^ 2) = 1 / ‖x - y‖ * (f x * f x) -/ field_simp [om_ne]
  --> ⊢ par k (3 + 4) * (ip f) f + ∑ a ∈ range m, ∑ b ∈ range m, dl a b (LJ k a) * (z a * z b) = …
  · simp only [hf, lc2, mul_sum, ← sum_add_distrib]; /-> ⊢ ∑ x ∈ range m, ∑ x_1 ∈ range m, (par k (3 + 4) * (z x * (ip (chi k x)) (chi k x_1) * z x_1) + dl x x_1 (LJ k x) * (z x * z x_1)) = ∑ x ∈ range m, ∑ x_1 ∈ range m, (par k 7 * (Ex (dens fun x => om x ^ 2)) (chB k x * chB k x_1) + dl x x_1 (LJ k x)) * (z x * z x_1) -/ exact sum2_congr fun a _ b _ => by rw [← J_hat]; unfold chB μ0; /-> a : ℕ;  x✝¹ : a ∈ range m;  b : ℕ;  x✝ : b ∈ range m  ⊢ par k (3 + 4) * (z a * (Ex (dens fun x => om x ^ 2)) (hat (chi k a) * hat (chi k b)) * z b) + dl a b (LJ k a) * (z a * z b) = (par k 7 * (Ex (dens fun x => om x ^ 2)) (hat (chi k a) * hat (chi k b)) + dl a b (LJ k a)) * (z a * z b) -/ ring
theorem beta_coul (H : Facts) {k} (hk : k < 2) (ζ : ℕ → Bc Space) :
    CI ((∑ a ∈ range m, ten (ζ a) (chB k a)) * ∑ a ∈ range m, ten (ζ a) (chB k a)) ≤
    ∑ a ∈ range m, ∑ b ∈ range m, (par k 7 * Ex μ0 (chB k a * chB k b) + dl a b (LJ k a)) * Ex μ0 (ζ a * ζ b) :=
  (CI_hi _).left.le (HI.sum _ fun a _ => HI.sum _ fun b _ => (Ex_hi _ _).mul _) fun y =>
    le_of_eq_of_le (by simp [sq, norm_sub_rev y]) (chi_coul H hk (fun a => ζ a y) y)
end
section
/-! ## The inequality for one pair of electrons -/
def opp (k : ℕ) (x : ℕ × ℕ → ℝ) (a : ℕ × ℕ) : ℝ :=
  (if a.1 < m then ∑ b ∈ range m, OM k a.1 b * x (b, a.2) else 0) + if a.2 < m then ∑ b ∈ range m, OM k a.2 b * x (a.1, b) else 0
theorem opp_sum (H : Facts) {V : Type} [AddCommGroup V] [Module ℝ V] (k x) (v : ℕ × ℕ → V) :
    ∑ a ∈ PM, opp k x a • v a = ∑ p ∈ range m, ∑ b ∈ range m, OM k p b • ∑ q ∈ range M, (x (b, q) • v (p, q) + x (q, b) • v (q, p)) := by
  simp only [sum_PM, opp, add_smul, sum_add_distrib, ite_smul, zero_smul, sum_ite_irrel, sum_const_zero, sum_lt (f_size H).1, sum_smul, mul_smul, smul_add, smul_sum,
    sum_comm (s := range M) (t := range m)]
theorem opp_adj (H : Facts) (k) (x y : ℕ × ℕ → ℝ) : ∑ a ∈ PM, opp k x a * y a = -∑ a ∈ PM, opp k y a * x a := by
  refine (opp_sum H k x y).trans (Eq.trans ?_ (congrArg _ (opp_sum H k y x).symm))
  --> ⊢ ∑ p ∈ range m, ∑ b ∈ range m, OM k p b • ∑ q ∈ range M, (x (b, q) • y (p, q) + x (q, b) • y (q, p)) = -∑ p ∈ range m, ∑ b ∈ range m, OM k p b • ∑ q ∈ range M, (y (b, q) • x (p, q) + y (q, b) • x (q, p))
  rw [sum_comm]; simp only [← sum_neg_distrib]; /-> ⊢ ∑ y_1 ∈ range m, ∑ x_1 ∈ range m, OM k x_1 y_1 • ∑ q ∈ range M, (x (y_1, q) • y (x_1, q) + x (q, y_1) • y (q, x_1)) = ∑ x_1 ∈ range m, ∑ x_2 ∈ range m, -(OM k x_1 x_2 • ∑ q ∈ range M, (y (x_2, q) • x (x_1, q) + y (q, x_2) • x (q, x_1))) -/ exact sum2_congr fun p _ b _ => by rw [OM_anti]; /-> p : ℕ;  x✝¹ : p ∈ range m;  b : ℕ;  x✝ : b ∈ range m  ⊢ -OM k p b • ∑ q ∈ range M, (x (p, q) • y (b, q) + x (q, p) • y (q, b)) = -(OM k p b • ∑ q ∈ range M, (y (b, q) • x (p, q) + y (q, b) • x (q, p))) -/ simp only [neg_mul, smul_eq_mul, mul_comm (x _)]
theorem bf_opl (H : Facts) (k) (A : ℕ × ℕ → ℕ × ℕ → ℝ) (x y) : bf PM (fun a b => opp k (A · b) a) x y = -bf PM A (opp k x) y := by
  rw [bf, sum_comm, bf]; conv_rhs => rw [sum_comm, ← sum_neg_distrib]
  --> ⊢ ∑ y_1 ∈ PM, ∑ x_1 ∈ PM, x x_1 * opp k (fun x => A x y_1) x_1 * y y_1 = ∑ x_1 ∈ PM, -∑ x_2 ∈ PM, opp k x x_2 * A x_2 x_1 * y x_1
  exact sum_congr rfl fun b _ => by simp only [← sum_mul, mul_comm (x _)]; /-> b : ℕ × ℕ;  x✝ : b ∈ PM  ⊢ (∑ i ∈ PM, opp k (fun x => A x b) i * x i) * y b = -((∑ i ∈ PM, opp k x i * A i b) * y b) -/ rw [opp_adj H, neg_mul]
theorem bf_opr (H : Facts) (k) (A : ℕ × ℕ → ℕ × ℕ → ℝ) (x y) : bf PM (fun a b => opp k (A a) b) x y = -bf PM A x (opp k y) := by
  rw [← bf_flip, ← bf_flip _ A]; /-> ⊢ bf PM (fun a b => opp k (A b) a) y x = -bf PM (fun a b => A b a) (opp k y) x -/ exact bf_opl H k (fun a b => A b a) _ _
theorem bf_mul {ι : Type} (s : Finset ι) (A : ι → ι → ℝ) (c x y) : bf s (fun a b => c * A a b) x y = c * bf s A x y := by
  simp only [bf, mul_sum]; /-> ⊢ ∑ x_1 ∈ s, ∑ x_2 ∈ s, x x_1 * (c * A x_1 x_2) * y x_2 = ∑ x_1 ∈ s, ∑ i ∈ s, c * (x x_1 * A x_1 i * y i) -/ exact sum2_congr fun _ _ _ _ => by ring
theorem bf_div {ι : Type} (s : Finset ι) (A : ι → ι → ℝ) (c x y) : bf s (fun a b => A a b / c) x y = bf s A x y / c := by simp only [div_eq_inv_mul, bf_mul]
def dot2 (A : ℕ → ℕ → ℝ) (c : ℕ × ℕ → ℝ) := ∑ a ∈ PM, A a.1 a.2 * c a
def cin (c : ℕ × ℕ → ℝ) (a : ℕ × ℕ) := if a.1 < m ∨ a.2 < m then c a else 0
def cout (c : ℕ × ℕ → ℝ) (a : ℕ × ℕ) := if a.1 < m ∨ a.2 < m then 0 else c a
theorem PN_sum (H : Facts) (k) (G : ℕ → ℕ → ℝ) : ∑ a ∈ range M, ∑ b ∈ range M, PN k a b * G a b = ∑ a ∈ range m, ∑ b ∈ range m, PN k a b * G a b := by
  simp only [← sum_lt (f_size H).1]; refine sr fun a _ => ?_
  --> a : ℕ;  x✝ : a < M
  --> ⊢ ∑ b ∈ range M, PN k a b * G a b = if a < m then ∑ a_1 ∈ range M, if a_1 < m then PN k a a_1 * G a a_1 else 0 else 0
  by_cases h : a < m <;> simp +contextual [PN, h]
theorem YF_form (H : Facts) (k c) : bf PM (unc (YF k)) c c = bf PM (unc YY) (c + opp k c) (c + opp k c) + par k 3 * bf PM (unc YY) (opp k c) (opp k c)
    + 2 * bf PM (unc (LL 0)) (opp k c) c - (1 + par k 3) * (bf PM (unc (LL 2)) (opp k c) (opp k c) - bf PM (unc (LL 0)) (opp k c) (opp k c))
    - bf PM (unc (LL 1)) (opp k c) (opp k c) / par k 4 - (bf PM (unc (LL 1)) (cin c) (c + cout c) + cp * cp * ∑ a ∈ PM, cout c a * cout c a) / par k 5
    + kq k * ∑ a ∈ PM, c a * c a + ∑ a ∈ range M, ∑ b ∈ range M, PN k a b * ∑ q ∈ range M, c (a, q) * c (b, q)
    + ∑ a ∈ range M, ∑ b ∈ range M, PN k a b * ∑ q ∈ range M, c (q, a) * c (q, b) + dot2 (ta k 0) c * dot2 (XV k 0) c + dot2 (ta k 1) c * dot2 (XV k 1) c := by
  have a1 : unc (A1 k) = fun a b => (1 + par k 3) * (unc YY a b - unc (LL 2) a b + unc (LL 0) a b) - unc (LL 1) a b / par k 4 := rfl
  have a2 : unc (A2 k) = fun a b => 2 * (unc YY a b + unc (LL 0) a b) - opp k (unc (A1 k) a) b := rfl
  have a3 : unc (YF k) = fun a b => unc YY a b - opp k (unc (A2 k) · b) a - (if a.1 < m ∨ a.2 < m then unc (LL 1) a b * (if b.1 < m ∨ b.2 < m then 1 else 2) / par k 5 else 0)
      + (if a = b then kq k - (if a.1 < m ∨ a.2 < m then 0 else cp * cp / par k 5) else 0) + dl a.2 b.2 (PN k a.1 b.1) + dl a.1 b.1 (PN k a.2 b.2)
      + ta k 0 a.1 a.2 * XV k 0 b.1 b.2 + ta k 1 a.1 a.2 * XV k 1 b.1 b.2 := by simp only [Prod.ext_iff]; /-> ⊢ unc (YF k) = fun a b => (… + if a.1 = b.1 ∧ a.2 = b.2 then … else 0) + dl a.2 b.2 (PN k a.1 b.1) + dl a.1 b.1 (PN k a.2 b.2) + ta k 0 a.1 a.2 * XV k 0 b.1 b.2 + ta k 1 a.1 a.2 * XV k 1 b.1 b.2 -/ rfl
  have b1 (e) : bf PM (fun a b => ta k e a.1 a.2 * XV k e b.1 b.2) c c = dot2 (ta k e) c * dot2 (XV k e) c := by
    rw [dot2, dot2, sum_mul_sum]; /-> ⊢ … = ∑ i ∈ PM, ∑ j ∈ PM, ta k e i.1 i.2 * c i * (XV k e j.1 j.2 * c j) -/ exact sum2_congr fun _ _ _ _ => by ring
  have b2 : bf PM (fun a b => dl a.2 b.2 (PN k a.1 b.1)) c c = ∑ a ∈ range M, ∑ b ∈ range M, PN k a b * ∑ q ∈ range M, c (a, q) * c (b, q) := by
    simp +contextual [bf, sum_PM, dl, mul_sum, -mem_range]; /-> ⊢ ∑ x ∈ range M, ∑ x_1 ∈ range M, ∑ x_2 ∈ range M, c (x, x_1) * PN k x x_2 * c (x_2, x_1) = ∑ x ∈ range M, ∑ x_1 ∈ range M, ∑ i ∈ range M, PN k x x_1 * (c (x, i) * c (x_1, i)) -/ exact sr fun _ _ => sum_comm.trans (sum2_congr fun _ _ _ _ => by ring)
  have b3 : bf PM (fun a b => dl a.1 b.1 (PN k a.2 b.2)) c c = ∑ a ∈ range M, ∑ b ∈ range M, PN k a b * ∑ q ∈ range M, c (q, a) * c (q, b) := by
    simp +contextual [bf, sum_PM, dl, mul_sum, -mem_range]; /-> ⊢ ∑ x ∈ range M, ∑ x_1 ∈ range M, ∑ x_2 ∈ range M, c (x, x_1) * PN k x_1 x_2 * c (x, x_2) = ∑ x ∈ range M, ∑ x_1 ∈ range M, ∑ i ∈ range M, PN k x x_1 * (c (i, x) * c (i, x_1)) -/ exact sum_comm.trans (sr fun _ _ => sum_comm.trans (sum2_congr fun _ _ _ _ => by ring))
  have b4 : bf PM (fun a b => if a.1 < m ∨ a.2 < m then unc (LL 1) a b * (if b.1 < m ∨ b.2 < m then 1 else 2) / par k 5 else 0) c c = bf PM (unc (LL 1)) (cin c) (c + cout c) / par k 5 := by
    rw [← bf_div]; /-> ⊢ … = bf PM (fun a b => unc (LL 1) a b / par k 5) (cin c) (c + cout c) -/ exact sum2_congr fun _ _ _ _ => by simp only [cin, cout, Pi.add_apply]; /-> x✝³ : ℕ × ℕ;  x✝² : x✝³ ∈ PM;  x✝¹ : ℕ × ℕ;  x✝ : x✝¹ ∈ PM  ⊢ (c x✝³ * if x✝³.1 < m ∨ x✝³.2 < m then (unc (LL 1) x✝³ x✝¹ * if x✝¹.1 < m ∨ x✝¹.2 < m then 1 else 2) / par k 5 else 0) * c x✝¹ = (if x✝³.1 < m ∨ x✝³.2 < m then c x✝³ else 0) * (unc (LL 1) x✝³ x✝¹ / par k 5) * (c x✝¹ + if x✝¹.1 < m ∨ x✝¹.2 < m then 0 else c x✝¹) -/ split_ifs <;> ring
  have b5 : bf PM (fun a b => if a = b then kq k - (if a.1 < m ∨ a.2 < m then 0 else cp * cp / par k 5) else 0) c c = kq k * ∑ a ∈ PM, c a * c a - cp * cp / par k 5 * ∑ a ∈ PM, cout c a * cout c a := by
    rw [bf_id, mul_sum, mul_sum, ← sum_sub_distrib]; /-> ⊢ ∑ a ∈ PM, (kq k - …) * (c a * c a) = ∑ x ∈ PM, (kq k * (c x * c x) - cp * cp / par k 5 * (cout c x * cout c x)) -/ exact sum_congr rfl fun _ _ => by unfold cout; /-> x✝¹ : ℕ × ℕ;  x✝ : x✝¹ ∈ PM  ⊢ (kq k - if x✝¹.1 < m ∨ x✝¹.2 < m then 0 else cp * cp / par k 5) * (c x✝¹ * c x✝¹) = kq k * (c x✝¹ * c x✝¹) - cp * cp / par k 5 * ((if x✝¹.1 < m ∨ x✝¹.2 < m then 0 else c x✝¹) * if x✝¹.1 < m ∨ x✝¹.2 < m then 0 else c x✝¹) -/ split_ifs <;> ring
  have b6 (x) : bf PM (unc YY) (c + x) (c + x) = bf PM (unc YY) c c + 2 * bf PM (unc YY) x c + bf PM (unc YY) x x := by
    have := bf_comm (s := PM) (fun a _ b _ => YY_comm a b) c x
    --> this : bf PM (unc YY) c x = bf PM (unc YY) x c
    simp only [bf, Pi.add_apply, add_mul, mul_add, sum_add_distrib] at this ⊢; linarith
  rw [a3, bf_add, bf_add, bf_add, bf_add, bf_add, bf_sub, bf_sub, b1, b1, b2, b3, b4, b5, b6, bf_opl H, a2, bf_sub, bf_opr H, a1, bf_mul, bf_add, bf_sub, bf_mul, bf_div, bf_add, bf_sub]; ring

def zeta (z : Bc Space) := z - ∑ q ∈ range M, Ex μ0 (oB q * z) • oB q
theorem zeta_ip (f z) : Ex μ0 (f * zeta z) = Ex μ0 (f * z) - ∑ q ∈ range M, Ex μ0 (oB q * f) * Ex μ0 (oB q * z) := by
  simp only [zeta, mul_sub, map_sub, mul_sum, mul_smul_comm, lcr, mul_comm f (oB _), mul_comm (Ex μ0 (_ * z))]
theorem zeta_perp (H : Facts) {p} (h : p < M) (z) : Ex μ0 (oB p * zeta z) = 0 := by
  rw [zeta_ip, sr fun q hq => by rw [oB_on H hq h]]; /-> ⊢ (Ex μ0) (oB p * z) - ∑ a ∈ range M, dl a p 1 * (Ex μ0) (oB a * z) = 0 -/ simp [dl, h]
theorem zeta_chi (H : Facts) (k a z) : Ex μ0 (chB k a * zeta z) = 0 := by
  simp only [chB_eq, sum_mul, smul_mul_assoc, lcr]; /-> ⊢ ∑ a_1 ∈ range m, OM k a_1 a * (Ex μ0) (oB a_1 * zeta z) = 0 -/ exact sum_eq_zero fun p h => by rw [zeta_perp H ((mem_range.1 h).trans_le (f_size H).1), mul_zero]
theorem zeta_sq (H : Facts) (y z) : Ex μ0 (zeta y * zeta z) = Ex μ0 (y * z) - ∑ q ∈ range M, Ex μ0 (oB q * y) * Ex μ0 (oB q * z) := by
  rw [mul_comm, zeta_ip, sum_eq_zero fun q h => by rw [zeta_perp H (mem_range.1 h), zero_mul], mul_comm, zeta_ip, sub_zero]
def beta (k : ℕ) (z : ℕ → Bc Space) : B2 := ∑ a ∈ range m, ten (zeta (z a)) (chB k a)
theorem I2_swp (F) : I2 (swp F) = I2 F := (Ex_hi _ _).eq ((Ex_hi _ F).comp Measure.measurePreserving_swap) fun _ => rfl
theorem beta_le (H : Facts) {k} (hk : k < 2) (z : ℕ → Bc Space) :
    2 * (1 + 1 / par k 3) * CI (beta k z * beta k z) + (2 * (1 + 1 / par k 3) * e0 + par k 5 + c2 * par k 6) * I2 (beta k z * beta k z) ≤
    ∑ a ∈ range M, ∑ b ∈ range M, PN k a b * Ex μ0 (z a * z b) - ∑ a ∈ range M, ∑ b ∈ range M, PN k a b * ∑ q ∈ range M, Ex μ0 (oB q * z a) * Ex μ0 (oB q * z b) := by
  have : 0 < par k 3 := (f_par H).1 k hk 0 (by omega)
  refine (add_le_add (mul_le_mul_of_nonneg_left (beta_coul H hk _) (by positivity)) le_rfl).trans_eq ?_
  --> ⊢ 2 * (1 + 1 / par k 3) * ∑ a ∈ range m, ∑ b ∈ range m, (par k 7 * (Ex μ0) (chB k a * chB k b) + dl a b (LJ k a)) * (Ex μ0) (zeta (z a) * zeta (z b)) + … = …
  simp only [← sum_sub_distrib, ← mul_sub, ← zeta_sq H, PN_sum H]
  --> ⊢ 2 * (1 + 1 / par k 3) * ∑ x ∈ range m, ∑ x_1 ∈ range m, (par k 7 * (Ex μ0) (chB k x * chB k x_1) + dl x x_1 (LJ k x)) * (Ex μ0) (zeta (z x) * zeta (z x_1)) + … = ∑ x ∈ range m, ∑ x_1 ∈ range m, PN k x x_1 * (Ex μ0) (zeta (z x) * zeta (z x_1))
  rw [beta, sum_mul_sum]; simp only [map_sum, ten_mul, I2_ten, mul_sum, ← sum_add_distrib]
  --> ⊢ ∑ x ∈ range m, ∑ x_1 ∈ range m, (2 * (1 + 1 / par k 3) * (… * (Ex μ0) (zeta (z x) * zeta (z x_1))) + … * ((Ex μ0) (zeta (z x) * zeta (z x_1)) * (Ex μ0) (chB k x * chB k x_1))) = …
  exact sr fun a ha => sr fun b hb => by rw [PN, if_pos ⟨ha, hb⟩, chB_ip H]; ring

def fx0 (e : ℕ) : B2 := ∑ n ∈ range NC, cc e n • ten (gh (NX + n)) (gh (NX + n))
def fx (e : ℕ) : B2 := fx0 e - pr fun a => rho e a.1 a.2
theorem fx0_one (L : B2 →ₗ[ℝ] ℝ) (e F) : L (fx0 e * F) = ∑ n ∈ range NC, cc e n * L (ten (gh (NX + n)) (gh (NX + n)) * F) := by
  simp only [fx0, sum_mul, smul_mul_assoc, lcr]
theorem fx0_gg (e a b) : KI 0 (fx0 e * ten (gh a) (gh b)) = ∑ n ∈ range NC, if lab n = e then cx n * eri 0 (gh (NX + n) * gh a) (gh (NX + n) * gh b) else 0 := by
  simp [fx0_one, ten_mul, eri_eq, cc]
theorem XU_eq (H : Facts) (e p q) : XU e p q = KI 0 (ten (oB p) (oB q) * fx0 e) := by
  rw [mul_comm, oB_eq, oB_eq]; refine Eq.trans (sr fun a ha => sr fun b hb => ?_) (lc2 (ten.compr₂ (KI 0 ∘ₗ LinearMap.mulLeft ℝ (fx0 e))) ..).symm
  --> a : ℕ;  ha : a < M;  b : ℕ;  hb : b < M
  --> ⊢ CO p a * XA e (tri a b) * CO q b = CO p a * ((ten.compr₂ (KI 0 ∘ₗ LinearMap.mulLeft ℝ (fx0 e))) (gh a)) (gh b) * CO q b
  have x (x) : XA e x = KI 0 (fx0 e * ten (gh (pa x)) (gh (pb x))) := by simp only [fx0_gg, eri_gg]; /-> ⊢ XA e x = ∑ x_1 ∈ range NC, if lab x_1 = e then cx x_1 * (gg (NX + x_1) (pa x) 4 * gg (NX + x_1) (pb x) 4 * kv 0 (gg (NX + x_1) (pa x) 3 + gg (NX + x_1) (pb x) 3) (sq3 (gg (NX + x_1) (pa x) 0 - gg (NX + x_1) (pb x) 0) (gg (NX + x_1) (pa x) 1 - gg (NX + x_1) (pb x) 1) (gg (NX + x_1) (pa x) 2 - gg (NX + x_1) (pb x) 2))) else 0 -/ rfl
  have := (f_tri H a ha b hb).2
  --> this : if b ≤ a then pa (tri a b) = a ∧ pb (tri a b) = b else pa (tri a b) = b ∧ pb (tri a b) = a
  rw [x]; congr 2; show _ = KI 0 (fx0 e * ten (gh a) (gh b))
  --> ⊢ (KI 0) (fx0 e * (ten (gh (pa (tri a b)))) (gh (pb (tri a b)))) = (KI 0) (fx0 e * (ten (gh a)) (gh b))
  split_ifs at this <;> rw [this.1, this.2]; /-> h✝ : ¬b ≤ a;  this : pa (tri a b) = b ∧ pb (tri a b) = a  ⊢ (KI 0) (fx0 e * (ten (gh b)) (gh a)) = (KI 0) (fx0 e * (ten (gh a)) (gh b)) -/ simp only [fx0_gg, eri_comm 0 (_ * gh a)]
theorem XR_eq (H : Facts) (e a) (h : a ∈ PM) : XR e a.1 a.2 = KI 0 (ten (oB a.1) (oB a.2) * fx e) := by
  rw [fx, mul_sub, map_sub, ← XU_eq H, mul_comm, pr_one, sum_congr rfl fun b k => by rw [ten_mul, ← UU_PM H b k a h], sum_PM]; /-> ⊢ XR e a.1 a.2 = XU e a.1 a.2 - ∑ p ∈ range M, ∑ q ∈ range M, rho e (p, q).1 (p, q).2 * unc UU (p, q) a -/ rfl
theorem XR_form (H : Facts) (e x) : KI 0 (pr x * fx e) = ∑ a ∈ PM, x a * XR e a.1 a.2 := by rw [pr_one]; /-> ⊢ ∑ a ∈ PM, x a * (KI 0) ((ten (oB a.1)) (oB a.2) * fx e) = ∑ a ∈ PM, x a * XR e a.1 a.2 -/ exact sum_congr rfl fun a h => by rw [XR_eq H e a h]
theorem XG_eq (H : Facts) (e f) : XG e f = KI 0 (fx e * fx f) + dl e f (2 / er * ∑ a ∈ PM, XR e a.1 a.2 * XR e a.1 a.2) := by
  rw [show fx e * fx f = fx0 e * fx0 f - (pr fun a => rho e a.1 a.2) * fx0 f - (pr fun a => rho f a.1 a.2) * fx e by unfold fx; ring, map_sub, map_sub, XR_form H, pr_one, fx0_one]
  --> ⊢ XG e f = ∑ n ∈ range NC, cc e n * (KI 0) ((ten (gh (NX + n))) (gh (NX + n)) * fx0 f) - ∑ a ∈ PM, rho e a.1 a.2 * (KI 0) ((ten (oB a.1)) (oB a.2) * fx0 f) - ∑ a ∈ PM, rho f a.1 a.2 * XR e a.1 a.2 + …
  have this (n) : KI 0 (ten (gh (NX + n)) (gh (NX + n)) * fx0 f) = XE n f := by
    rw [mul_comm, fx0_gg]; refine sr fun l _ => ?_
    --> l : ℕ;  x✝ : l < NC
    --> ⊢ (if lab l = f then cx l * ((eri 0) (gh (NX + l) * gh (NX + n))) (gh (NX + l) * gh (NX + n)) else 0) = if lab l = f then cx l * (gg (NX + n) (NX + l) 4 ^ 2 * kv 0 (2 * gg (NX + n) (NX + l) 3) 0) else 0
    rw [mul_comm (gh _), eri_gg]; /-> ⊢ (if lab l = f then cx l * (gg (NX + n) (NX + l) 4 * gg (NX + n) (NX + l) 4 * kv 0 (gg (NX + n) (NX + l) 3 + gg (NX + n) (NX + l) 3) (sq3 (gg (NX + n) (NX + l) 0 - gg (NX + n) (NX + l) 0) (gg (NX + n) (NX + l) 1 - gg (NX + n) (NX + l) 1) (gg (NX + n) (NX + l) 2 - gg (NX + n) (NX + l) 2))) else 0) = … -/ simp [sq3, sq, two_mul]
  simp only [this, ← XU_eq H, sum_PM]; /-> ⊢ XG e f = ∑ x ∈ range NC, cc e x * XE x f - ∑ x ∈ range M, ∑ x_1 ∈ range M, rho e x x_1 * XU f x x_1 - ∑ x ∈ range M, ∑ x_1 ∈ range M, rho f x x_1 * XR e x x_1 + dl e f (2 / er * ∑ x ∈ range M, ∑ x_1 ∈ range M, XR e x x_1 * XR e x x_1) -/ rfl
theorem trial (H : Facts) (c) (s t : ℝ) : ∃ f : B2, ∀ F, (∀ x, I2 (pr x * F) = ∑ a ∈ PM, x a * c a) →
    bf PM (unc YY) c c + s * (2 * I2 (fx 0 * F) - (XG 0 0 * s + XG 0 1 * t)) + t * (2 * I2 (fx 1 * F) - (XG 1 0 * s + XG 1 1 * t)) ≤ 2 * I2 (f * F) - KI 0 (f * f) := by
  obtain ⟨x, h⟩ := bazley H (fun a m b n => by rw [UU_PM H a m b n, UU_PM H b n a m, mul_comm (oB a.1), mul_comm (oB a.2)]) c
  --> x : ℕ × ℕ → ℝ
  --> h : bf PM (unc YY) c c ≤ 2 * ∑ a ∈ PM, x a * c a - bf PM (unc UU) x x - er * ∑ a ∈ PM, x a * x a
  refine ⟨pr x + s • fx 0 + t • fx 1, fun F hF => ?_⟩
  --> F : B2;  hF : ∀ (x : ℕ × ℕ → ℝ), I2 (pr x * F) = ∑ a ∈ PM, x a * c a
  --> ⊢ … ≤ 2 * I2 ((pr x + s • fx 0 + t • fx 1) * F) - (KI 0) ((pr x + s • fx 0 + t • fx 1) * (pr x + s • fx 0 + t • fx 1))
  have A (e) (s : ℝ) : 2 * s * KI 0 (pr x * fx e) ≤ er / 2 * ∑ a ∈ PM, x a * x a + s * s * (2 / er * ∑ a ∈ PM, XR e a.1 a.2 * XR e a.1 a.2) := by
    have := (f_UE H).1
    --> this : 0 < er
    simp only [XR_form H, mul_sum, ← sum_add_distrib]; /-> ⊢ ∑ i ∈ PM, 2 * s * (x i * XR e i.1 i.2) ≤ ∑ x_1 ∈ PM, (er / 2 * (x x_1 * x x_1) + s * s * (2 / er * (XR e x_1.1 x_1.2 * XR e x_1.1 x_1.2))) -/ exact sum_le_sum fun a _ => by field_simp; /-> a : ℕ × ℕ;  x✝ : a ∈ PM  ⊢ 2 ^ 2 * s * x a * XR e a.1 a.2 * er ≤ x a ^ 2 * er ^ 2 + 2 ^ 2 * s ^ 2 * XR e a.1 a.2 ^ 2 -/ nlinarith [sq_nonneg (er * x a - 2 * s * XR e a.1 a.2)]
  simp only [XG_eq H, add_mul, mul_add, smul_mul_assoc, mul_smul_comm, map_add, map_smul, smul_eq_mul, mul_comm (fx _) (pr x), hF, dl, if_true, zero_ne_one, one_ne_zero, if_false]
  linarith [A 0 s, A 1 t, UU_form H x x]
def gtB (k n : ℕ) := gh (NX + n) - ∑ p ∈ range M, oo k n p • oB p
def sB (k n : ℕ) := (1 / 2 : ℝ) • gh (NX + n) + ∑ p ∈ range M, XS k n p • oB p
theorem pr_ten (x y : ℕ → ℝ) : (pr fun a => x a.1 * y a.2) = ten (∑ p ∈ range M, x p • oB p) (∑ p ∈ range M, y p • oB p) := by
  rw [pr_eq, sum_PM, map_sum ten, LinearMap.sum_apply]; simp only [map_smul ten, LinearMap.smul_apply]; /-> ⊢ ∑ x_1 ∈ range M, ∑ x_2 ∈ range M, (x x_1 * y x_2) • (ten (oB x_1)) (oB x_2) = ∑ x_1 ∈ range M, x x_1 • (ten (oB x_1)) (∑ p ∈ range M, y p • oB p) -/ simp only [map_sum, map_smul, smul_sum, mul_smul]

theorem pair_pt {v w u e cp c2 η k1 k2 k3 : ℝ} (hu : 0 < u) (h : 1 ≤ u * (v + e - w)) (w0 : 0 ≤ w) (w1 : w ≤ 2 * c2) (w2 : w ≤ 2 * cp)
    (hη : 0 < η) (h1 : 0 < k1) (h2 : 0 < k2) (h3 : 0 < k3) (ψ c o a b d f g : ℝ) :
    2 * (f * (ψ + (a + (b + d)))) - u * (f * f) + η * (2 * (g * (a - η⁻¹ * (b + d))) - u * (g * g)) + 2 * ((w - cp) * (a * c))
      + (w - cp) * (ψ * ψ) + (cp - e) * (ψ * ψ) + 2 * (cp - e) * ((a + (b + d)) * ψ) + 2 * (c2 - cp) * ((b + d) * (ψ - c)) ≤
    v * ((ψ + 2 * (a + (b + d))) * ψ) + (1 + η) * ((e - cp) * (a * a) + v * (a * a) - (w - cp) * (a * a)) + k1⁻¹ * ((w - cp) ^ 2 * (a * a))
      + k2⁻¹ * ((w - cp) ^ 2 * ((c - o) * (c + o)) + cp * cp * (o * o)) + (k1 + c2 / k3) * ((ψ - c) * (ψ - c))
      + 2 * (1 + 1 / η) * (v * (b * b) + v * (d * d)) + (2 * (1 + 1 / η) * e + k2 + c2 * k3) * (b * b + d * d) + 2 * (k2 + c2 * k3) * (b * d) := by
  have s : 0 ≤ v + e - w := by nlinarith
  rw [← sub_nonneg] at h w1 w2 ⊢
  --> h : 0 ≤ u * (v + e - w) - 1;  w1 : 0 ≤ 2 * c2 - w;  w2 : 0 ≤ 2 * cp - w
  --> ⊢ 0 ≤ … - (2 * (f * (ψ + (a + (b + d)))) - u * (f * f) + η * (2 * (g * (a - η⁻¹ * (b + d))) - u * (g * g)) + 2 * ((w - cp) * (a * c)) + (w - cp) * (ψ * ψ) + (cp - e) * (ψ * ψ) + 2 * (cp - e) * ((a + (b + d)) * ψ) + 2 * (c2 - cp) * ((b + d) * (ψ - c)))
  have : 0 ≤ ((ψ + a + b + d - u * f) ^ 2 + η * (a - η⁻¹ * (b + d) - u * g) ^ 2 + (u * (v + e - w) - 1) * ((ψ + a + b + d) ^ 2 + η * (a - η⁻¹ * (b + d)) ^ 2)) / u
      + (1 + 1 / η) * ((v + e - w) * (b - d) ^ 2 + 2 * w * (b ^ 2 + d ^ 2)) + ((w - cp) * a + k1 * (ψ - c)) ^ 2 / k1
      + (((w - cp) * c + k2 * (b + d)) ^ 2 + w * (2 * cp - w) * o ^ 2) / k2 + (w * (k3 * (b + d) + (ψ - c)) ^ 2 + (2 * c2 - w) * (k3 * (b + d) - (ψ - c)) ^ 2) / (2 * k3) := by positivity
  refine this.trans_eq ?_; field_simp; ring

theorem pair_ineq (H : Facts) {k} (hk : k < 2) (ψ : B2) (y z : ℕ → Bc Space) (hy : ∀ p g, I2 (ten (oB p) g * ψ) = Ex μ0 (g * y p))
    (hz : ∀ p g, I2 (ten g (oB p) * ψ) = Ex μ0 (g * z p)) (c : ℕ × ℕ → ℝ) (hc : ∀ p q, I2 (ten (oB p) (oB q) * ψ) = c (p, q)) :
    bf PM (unc (YF k)) c c + ∑ e ∈ range 2, 2 * (dot2 (ta k e) c * (∑ n ∈ range NC, cc e n * (I2 (ten (gtB k n) (sB k n) * ψ) + I2 (ten (sB k n) (gtB k n) * ψ)) + cost k e * dot2 (ta k e) c))
      - ∑ a ∈ range M, ∑ b ∈ range M, PN k a b * Ex μ0 (y a * y b) - ∑ a ∈ range M, ∑ b ∈ range M, PN k a b * Ex μ0 (z a * z b)
      + (cp - e0 - kq k) * I2 (ψ * ψ) + KI 1 (ψ * ψ) ≤ CI ((ψ + (2:ℝ) • ∑ a ∈ range m, (ten (chB k a) (y a) + ten (z a) (chB k a))) * ψ) := by
  set ξ := ∑ a ∈ range m, (ten (chB k a) (y a) + ten (z a) (chB k a)) with hξ
  --> ⊢ … ≤ CI ((ψ + 2 • ξ) * ψ)
  have cy (p q) : Ex μ0 (oB q * y p) = c (p, q) := by rw [← hy, hc]
  have cz (p q) : Ex μ0 (oB q * z p) = c (q, p) := by rw [← hz, hc]
  have B1 := beta_le H hk y
  --> B1 : 2 * (1 + 1 / par k 3) * CI (beta k y * beta k y) + (2 * (1 + 1 / par k 3) * e0 + par k 5 + c2 * par k 6) * I2 (beta k y * beta k y) ≤ ∑ a ∈ range M, ∑ b ∈ range M, PN k a b * (Ex μ0) (y a * y b) - ∑ a ∈ range M, ∑ b ∈ range M, PN k a b * ∑ q ∈ range M, (Ex μ0) (oB q * y a) * (Ex μ0) (oB q * y b)
  have B2 := beta_le H hk z
  --> B2 : 2 * (1 + 1 / par k 3) * CI (beta k z * beta k z) + (2 * (1 + 1 / par k 3) * e0 + par k 5 + c2 * par k 6) * I2 (beta k z * beta k z) ≤ ∑ a ∈ range M, ∑ b ∈ range M, PN k a b * (Ex μ0) (z a * z b) - ∑ a ∈ range M, ∑ b ∈ range M, PN k a b * ∑ q ∈ range M, (Ex μ0) (oB q * z a) * (Ex μ0) (oB q * z b)
  rw [← CI_swp, ← I2_swp, map_mul swp] at B1; simp only [cy, cz] at B1 B2
  --> B1 : 2 * (1 + 1 / par k 3) * CI (swp (beta k y) * swp (beta k y)) + … * I2 (swp (beta k y) * swp (beta k y)) ≤ ∑ x ∈ range M, ∑ x_1 ∈ range M, PN k x x_1 * (Ex μ0) (y x * y x_1) - ∑ x ∈ range M, ∑ x_1 ∈ range M, PN k x x_1 * ∑ x_2 ∈ range M, c (x, x_2) * c (x_1, x_2)
  --> B2 : … ≤ ∑ x ∈ range M, ∑ x_1 ∈ range M, PN k x x_1 * (Ex μ0) (z x * z x_1) - ∑ x ∈ range M, ∑ x_1 ∈ range M, PN k x x_1 * ∑ x_2 ∈ range M, c (x_2, x) * c (x_2, x_1)
  have X : ξ = pr (opp k c) + (swp (beta k y) + beta k z) := by
    rw [show pr (opp k c) = ∑ p ∈ range m, ∑ b ∈ range m, OM k p b • ∑ q ∈ range M, (c (b, q) • ten (oB p) (oB q) + c (q, b) • ten (oB q) (oB p)) from
      (pr_eq _).trans (opp_sum H k c fun a => ten (oB a.1) (oB a.2)), sum_comm, beta, beta, map_sum, ← sum_add_distrib, ← sum_add_distrib]; refine sr fun a _ => ?_
    --> a : ℕ;  x✝ : a < m
    --> ⊢ (ten (chB k a)) (y a) + (ten (z a)) (chB k a) = ∑ x ∈ range m, OM k x a • ∑ q ∈ range M, (c (a, q) • (ten (oB x)) (oB q) + c (q, a) • (ten (oB q)) (oB x)) + (swp ((ten (zeta (y a))) (chB k a)) + (ten (zeta (z a))) (chB k a))
    rw [show ∑ p ∈ range m, OM k p a • ∑ q ∈ range M, (c (a, q) • ten (oB p) (oB q) + c (q, a) • ten (oB q) (oB p)) =
      ten (chB k a) (∑ q ∈ range M, c (a, q) • oB q) + ten (∑ q ∈ range M, c (q, a) • oB q) (chB k a) by
        rw [chB_eq, map_sum ten, LinearMap.sum_apply, map_sum (ten _) _ (range m), ← sum_add_distrib]
        --> ⊢ … = ∑ x ∈ range m, ((ten (OM k x a • oB x)) (∑ q ∈ range M, c (a, q) • oB q) + … (OM k x a • oB x))
        exact sr fun p _ => by rw [map_smul, map_smul, LinearMap.smul_apply, ← smul_add, sum_add_distrib]; /-> p : ℕ;  x✝ : p < m  ⊢ OM k p a • (∑ x ∈ range M, c (a, x) • (ten (oB p)) (oB x) + ∑ x ∈ range M, c (x, a) • (ten (oB x)) (oB p)) = OM k p a • ((ten (oB p)) (∑ q ∈ range M, c (a, q) • oB q) + … (oB p)) -/ simp only [map_sum, map_smul, LinearMap.sum_apply, LinearMap.smul_apply]]
    --> ⊢ … = (ten (chB k a)) (∑ q ∈ range M, c (a, q) • oB q) + (ten (∑ q ∈ range M, c (q, a) • oB q)) (chB k a) + …
    rw [swp_ten]; simp only [zeta, cy, cz, map_sub, LinearMap.sub_apply]; /-> ⊢ … = … + ((ten (chB k a)) (y a) - (ten (chB k a)) (∑ q ∈ range M, c (a, q) • oB q) + ((ten (z a)) (chB k a) - (ten (∑ q ∈ range M, c (q, a) • oB q)) (chB k a))) -/ abel
  have P0 (x) : I2 (pr x * ψ) = ∑ a ∈ PM, x a * c a := by simp only [pr_one, hc]
  have P1 (x) : I2 (pr x * (swp (beta k y) + beta k z)) = 0 := by
    rw [pr_one]; refine sum_eq_zero fun a h => ?_
    --> a : ℕ × ℕ;  h : a ∈ PM  ⊢ x a * I2 ((ten (oB a.1)) (oB a.2) * (swp (beta k y) + beta k z)) = 0
    simp [beta, swp_ten, mul_add, mul_sum, ten_mul, I2_ten, zeta_perp H (mem_PM.1 h).1, zeta_perp H (mem_PM.1 h).2]
  have P2 : I2 (swp (beta k y) * beta k z) = 0 := by simp [beta, swp_ten, mul_sum, sum_mul, ten_mul, I2_ten, zeta_chi H]
  have P3 : I2 (ξ * ψ) = 0 := by
    have : I2 (ξ * ψ) = ∑ a ∈ range m, ∑ p ∈ range m, OM k p a * (Ex μ0 (y a * y p) + Ex μ0 (z a * z p)) := by
      simp [hξ, chB_eq, sum_mul, add_mul, hy, hz, mul_add, sum_add_distrib, smul_mul_assoc]
    rw [← CharZero.eq_neg_self_iff, this]; conv_rhs => rw [sum_comm]
    --> ⊢ ∑ a ∈ range m, ∑ p ∈ range m, OM k p a * ((Ex μ0) (y a * y p) + (Ex μ0) (z a * z p)) = -∑ y_1 ∈ range m, ∑ x ∈ range m, OM k y_1 x * ((Ex μ0) (y x * y y_1) + (Ex μ0) (z x * z y_1))
    simp only [← sum_neg_distrib]; /-> ⊢ ∑ x ∈ range m, ∑ x_1 ∈ range m, OM k x_1 x * ((Ex μ0) (y x * y x_1) + (Ex μ0) (z x * z x_1)) = ∑ x ∈ range m, ∑ x_1 ∈ range m, -(OM k x x_1 * ((Ex μ0) (y x_1 * y x) + (Ex μ0) (z x_1 * z x))) -/ exact sum2_congr fun a _ p _ => by rw [OM_anti, mul_comm (y a), mul_comm (z a), neg_mul]
  have P4 (x) : I2 (pr x * (ψ + ξ)) = ∑ a ∈ PM, x a * (c + opp k c) a := by
    rw [X, mul_add, mul_add, map_add, map_add, P0, P1, pr_dot H]; /-> ⊢ ∑ a ∈ PM, x a * c a + (∑ a ∈ PM, x a * opp k c a + 0) = ∑ a ∈ PM, x a * (c + opp k c) a -/ simp [mul_add, sum_add_distrib]
  have P5 (e) : I2 (fx e * (ψ + ξ)) = ∑ n ∈ range NC, cc e n * (I2 (ten (gtB k n) (sB k n) * ψ) + I2 (ten (sB k n) (gtB k n) * ψ)) + dot2 (XI k e) c := by
    have a : (fun a : ℕ × ℕ => XI k e a.1 a.2) = ∑ n ∈ range NC, cc e n • ((fun a : ℕ × ℕ => oo k n a.1 * oo k n a.2) + (fun a => XD k n a.1 * oo k n a.2) + fun a => oo k n a.1 * XD k n a.2)
        - (fun a => rho e a.1 a.2) + opp k fun a => rho e a.1 a.2 := by ext a; simp only [Pi.add_apply, Pi.sub_apply, Finset.sum_apply]; /-> a : ℕ × ℕ  ⊢ XI k e a.1 a.2 = ∑ c ∈ range NC, (cc e c • (((fun a => oo k c a.1 * oo k c a.2) + fun a => XD k c a.1 * oo k c a.2) + fun a => oo k c a.1 * XD k c a.2)) a - rho e a.1 a.2 + opp k (fun a => rho e a.1 a.2) a -/ rfl
    have b (n) : I2 (ten (gh (NX + n)) (gh (NX + n)) * (ψ + ξ)) = I2 (ten (gtB k n) (sB k n) * ψ) + I2 (ten (sB k n) (gtB k n) * ψ) +
        I2 (pr ((fun a : ℕ × ℕ => oo k n a.1 * oo k n a.2) + (fun a => XD k n a.1 * oo k n a.2) + fun a => oo k n a.1 * XD k n a.2) * ψ) := by
      have d : ∑ p ∈ range M, XD k n p • oB p = ∑ a ∈ range m, Ex μ0 (gh (NX + n) * chB k a) • oB a := by
        simp only [XD, ite_smul, zero_smul, sum_lt (f_size H).1, gh, chB, J_hat, chi, orb, lcr, ip_GG]; /-> ⊢ ∑ a ∈ range m, (∑ p ∈ range m, OM k p a * XO n p) • oB a = ∑ x ∈ range m, (∑ x_1 ∈ range m, OM k x_1 x * ∑ x ∈ range M, CO x_1 x * gg (NX + n) x 4) • oB x -/ rfl
      have : I2 (ten (gh (NX + n)) (gh (NX + n)) * ξ) = I2 (ten (∑ p ∈ range M, XD k n p • oB p) (gh (NX + n)) * ψ) + I2 (ten (gh (NX + n)) (∑ p ∈ range M, XD k n p • oB p) * ψ) := by
        simp [d, hξ, mul_sum, sum_mul, mul_add, sum_add_distrib, ten_mul, I2_ten, hy, hz, smul_mul_assoc]; /-> ⊢ ∑ x ∈ range m, (Ex μ0) (gh (NX + n) * z x) * (Ex μ0) (gh (NX + n) * chB k x) = ∑ x ∈ range m, (Ex μ0) (gh (NX + n) * chB k x) * (Ex μ0) (gh (NX + n) * z x) -/ simp only [mul_comm]
      rw [mul_add, map_add, this, map_add pr, map_add pr, pr_ten, pr_ten, pr_ten]
      --> ⊢ I2 ((ten (gh (NX + n))) (gh (NX + n)) * ψ) + (I2 ((ten (∑ p ∈ range M, XD k n p • oB p)) (gh (NX + n)) * ψ) + I2 ((ten (gh (NX + n))) (∑ p ∈ range M, XD k n p • oB p) * ψ)) = … + I2 (((ten (∑ p ∈ range M, oo k n p • oB p)) (∑ p ∈ range M, oo k n p • oB p) + (ten (∑ p ∈ range M, XD k n p • oB p)) (∑ p ∈ range M, oo k n p • oB p) + (ten (∑ p ∈ range M, oo k n p • oB p)) (∑ p ∈ range M, XD k n p • oB p)) * ψ)
      simp only [gtB, sB, XS, add_smul, sum_add_distrib, div_eq_inv_mul (oo _ _ _), mul_smul, ← smul_sum]
      --> ⊢ … = I2 ((ten (gh (NX + n) - ∑ p ∈ range M, oo k n p • oB p)) ((1 / 2) • gh (NX + n) + (2⁻¹ • ∑ x ∈ range M, oo k n x • oB x + ∑ x ∈ range M, XD k n x • oB x)) * ψ) + I2 ((ten ((1 / 2) • gh (NX + n) + (2⁻¹ • ∑ x ∈ range M, oo k n x • oB x + ∑ x ∈ range M, XD k n x • oB x))) (gh (NX + n) - ∑ p ∈ range M, oo k n p • oB p) * ψ) + …
      simp only [map_add, map_sub, map_smul, LinearMap.add_apply, LinearMap.sub_apply, LinearMap.smul_apply, add_mul, sub_mul, smul_mul_assoc, smul_eq_mul]; ring
    rw [dot2, ← P0, a, fx, sub_mul, map_sub, P4, fx0_one, map_add pr, map_sub pr, add_mul, sub_mul, map_add I2, map_sub I2, P0 (opp _ _), opp_adj H, P0 fun a => rho e a.1 a.2]
    --> ⊢ ∑ n ∈ range NC, cc e n * I2 ((ten (gh (NX + n))) (gh (NX + n)) * (ψ + ξ)) - ∑ a ∈ PM, rho e a.1 a.2 * (c + opp k c) a = … + (I2 (pr (∑ n ∈ range NC, cc e n • (((fun a => oo k n a.1 * oo k n a.2) + fun a => XD k n a.1 * oo k n a.2) + fun a => oo k n a.1 * XD k n a.2)) * ψ) - ∑ a ∈ PM, rho e a.1 a.2 * c a + -∑ a ∈ PM, opp k c a * rho e a.1 a.2)
    simp only [b, map_sum pr, map_smul pr, sum_mul, smul_mul_assoc, lcr]; simp only [mul_add, sum_add_distrib, Pi.add_apply, mul_comm (opp _ _ _)]; ring
  have XVe (e) : dot2 (XV k e) c = 2 * dot2 (XI k e) c - (XG e 0 * dot2 (ta k 0) c + XG e 1 * dot2 (ta k 1) c) - 2 * cost k e * dot2 (ta k e) c := by
    simp only [dot2, XV, sum_range_succ, sum_range_zero, zero_add, mul_sum, sub_mul, add_mul, sum_sub_distrib, sum_add_distrib, mul_assoc]
  obtain ⟨f, hf⟩ := trial H (c + opp k c) (dot2 (ta k 0) c) (dot2 (ta k 1) c)
  --> f : B2
  --> hf : ∀ (F : Numerics.B2), (∀ (x : ℕ × ℕ → ℝ), I2 (pr x * F) = ∑ a ∈ PM, x a * (c + opp k c) a) → bf PM (unc YY) (c + opp k c) (c + opp k c) + dot2 (ta k 0) c * (2 * I2 (fx 0 * F) - (XG 0 0 * dot2 (ta k 0) c + XG 0 1 * dot2 (ta k 1) c)) + dot2 (ta k 1) c * (2 * I2 (fx 1 * F) - (XG 1 0 * dot2 (ta k 0) c + XG 1 1 * dot2 (ta k 1) c)) ≤ 2 * I2 (f * F) - (KI 0) (f * f)
  obtain ⟨g, hg⟩ := trial H (opp k c) 0 0
  --> g : B2
  --> hg : ∀ (F : Numerics.B2), (∀ (x : ℕ × ℕ → ℝ), I2 (pr x * F) = ∑ a ∈ PM, x a * opp k c a) → bf PM (unc YY) (opp k c) (opp k c) + 0 * (2 * I2 (fx 0 * F) - (XG 0 0 * 0 + XG 0 1 * 0)) + 0 * (2 * I2 (fx 1 * F) - (XG 1 0 * 0 + XG 1 1 * 0)) ≤ 2 * I2 (g * F) - (KI 0) (g * g)
  specialize hf _ P4
  --> hf : … + dot2 (ta k 0) c * (2 * I2 (fx 0 * (ψ + ξ)) - …) + dot2 (ta k 1) c * (2 * I2 (fx 1 * (ψ + ξ)) - …) ≤ 2 * I2 (f * (ψ + ξ)) - (KI 0) (f * f)
  rw [P5, P5] at hf
  --> hf : … + dot2 (ta k 0) c * (2 * (∑ n ∈ range NC, cc 0 n * (I2 ((ten (gtB k n)) (sB k n) * ψ) + I2 ((ten (sB k n)) (gtB k n) * ψ)) + dot2 (XI k 0) c) - …) + dot2 (ta k 1) c * (2 * (∑ n ∈ range NC, cc 1 n * (I2 ((ten (gtB k n)) (sB k n) * ψ) + I2 ((ten (sB k n)) (gtB k n) * ψ)) + dot2 (XI k 1) c) - …) ≤ …
  clear_value ξ; subst X
  --> hξ : pr (opp k c) + (swp (beta k y) + beta k z) = ∑ a ∈ range m, ((ten (chB k a)) (y a) + (ten (z a)) (chB k a))
  --> P3 : I2 ((pr (opp k c) + (swp (beta k y) + beta k z)) * ψ) = 0
  --> P4 : ∀ (x : ℕ × ℕ → ℝ), I2 (pr x * (ψ + (pr (opp k c) + (swp (beta k y) + beta k z)))) = ∑ a ∈ PM, x a * (c + opp k c) a
  --> P5 : ∀ (e : ℕ), I2 (fx e * (ψ + (pr (opp k c) + (swp (beta k y) + beta k z)))) = …
  --> hf : … ≤ 2 * I2 (f * (ψ + (pr (opp k c) + (swp (beta k y) + beta k z)))) - (KI 0) (f * f)
  --> ⊢ … ≤ CI ((ψ + 2 • (pr (opp k c) + (swp (beta k y) + beta k z))) * ψ)
  generalize swp (beta k y) = b at *; generalize beta k z = d at *
  --> b : B2;  B1 : 2 * (1 + 1 / par k 3) * CI (b * b) + … * I2 (b * b) ≤ …;  d : B2
  --> B2 : 2 * (1 + 1 / par k 3) * CI (d * d) + … * I2 (d * d) ≤ …
  --> P1 : ∀ (x : ℕ × ℕ → ℝ), I2 (pr x * (b + d)) = 0;  P2 : I2 (b * d) = 0
  --> hξ : pr (opp k c) + (b + d) = ∑ a ∈ range m, ((ten (chB k a)) (y a) + (ten (z a)) (chB k a))
  --> P3 : I2 ((pr (opp k c) + (b + d)) * ψ) = 0
  --> P4 : ∀ (x : ℕ × ℕ → ℝ), I2 (pr x * (ψ + (pr (opp k c) + (b + d)))) = ∑ a ∈ PM, x a * (c + opp k c) a
  --> P5 : ∀ (e : ℕ), I2 (fx e * (ψ + (pr (opp k c) + (b + d)))) = …
  --> hf : … ≤ 2 * I2 (f * (ψ + (pr (opp k c) + (b + d)))) - (KI 0) (f * f)
  --> ⊢ … ≤ CI ((ψ + 2 • (pr (opp k c) + (b + d))) * ψ)
  specialize hg (pr (opp k c) - (par k 3)⁻¹ • (b + d)) fun x => by rw [mul_sub, map_sub, mul_smul_comm, map_smul, P1, pr_dot H]; /-> x : ℕ × ℕ → ℝ  ⊢ ∑ a ∈ PM, x a * opp k c a - (par k 3)⁻¹ • 0 = ∑ a ∈ PM, x a * opp k c a -/ simp
  --> hg : bf PM (unc YY) (opp k c) (opp k c) + 0 * (2 * I2 (fx 0 * (pr (opp k c) - (par k 3)⁻¹ • (b + d))) - (XG 0 0 * 0 + XG 0 1 * 0)) + 0 * (2 * I2 (fx 1 * (pr (opp k c) - (par k 3)⁻¹ • (b + d))) - (XG 1 0 * 0 + XG 1 1 * 0)) ≤ 2 * I2 (g * (pr (opp k c) - (par k 3)⁻¹ • (b + d))) - (KI 0) (g * g)
  have p (i) (h : i < 5) := (f_par H).1 k hk i h
  --> p : ∀ i < 5, 0 < par k (3 + i)
  replace hg := mul_le_mul_of_nonneg_left hg (p 0 (by omega)).le
  --> hg : par k (3 + 0) * (… + …) ≤ par k (3 + 0) * (… - (KI 0) (g * g))
  have L (j) (h : j < 3) (x) := LL_form H j h (opp k c) x fun a h k => by simp [opp, h, k]
  --> L : ∀ j < 3, ∀ (x : ℕ × ℕ → ℝ), bf PM (unc (LL j)) (opp k c) x = (KI (j + 1)) (pr (opp k c) * pr x) + if j = 2 then CI (pr (opp k c) * pr x) else 0
  have Q1 : I2 ((ψ - pr c) * (ψ - pr c)) = I2 (ψ * ψ) - ∑ a ∈ PM, c a * c a := by simp only [sub_mul, mul_sub, map_sub, mul_comm ψ (pr c), P0, pr_dot H]; /-> ⊢ I2 (ψ * ψ) - ∑ a ∈ PM, c a * c a - (∑ a ∈ PM, c a * c a - ∑ a ∈ PM, c a * c a) = I2 (ψ * ψ) - ∑ a ∈ PM, c a * c a -/ ring
  have Q2 : I2 ((b + d) * (ψ - pr c)) = 0 := by
    rw [add_mul, map_add, P0] at P3; rw [mul_sub, map_sub, mul_comm _ (pr c), P1]; /-> P3 : ∑ a ∈ PM, opp k c a * c a + I2 ((b + d) * ψ) = 0  ⊢ I2 ((b + d) * ψ) - 0 = 0 -/ linarith only [P3, opp_adj H k c c]
  rw [YF_form H, L 0 (by omega), L 0 (by omega), L 1 (by omega), L 2 (by omega), LL_form H 1 (by omega) (cin c) _ fun a h k => by simp [cin, h, k], ← pr_dot H (cout c),
    show cin c = c - cout c by ext a; simp only [cin, cout, Pi.sub_apply]; split_ifs <;> ring, map_sub pr, map_add pr]
  generalize pr (opp k c) = a at *; generalize pr (cout c) = o; generalize pr c = C at Q1 Q2 ⊢
  --> a : B2;  hξ : a + (b + d) = ∑ a ∈ range m, ((ten (chB k a)) (y a) + (ten (z a)) (chB k a))
  --> P3 : I2 ((a + (b + d)) * ψ) = 0
  --> P4 : ∀ (x : ℕ × ℕ → ℝ), I2 (pr x * (ψ + (a + (b + d)))) = ∑ a ∈ PM, x a * (c + opp k c) a
  --> P5 : ∀ (e : ℕ), I2 (fx e * (ψ + (a + (b + d)))) = …
  --> hf : … ≤ 2 * I2 (f * (ψ + (a + (b + d)))) - (KI 0) (f * f)
  --> hg : par k (3 + 0) * (bf PM (unc YY) (opp k c) (opp k c) + 0 * (2 * I2 (fx 0 * (a - (par k 3)⁻¹ • (b + d))) - (XG 0 0 * 0 + XG 0 1 * 0)) + 0 * (2 * I2 (fx 1 * (a - (par k 3)⁻¹ • (b + d))) - (XG 1 0 * 0 + XG 1 1 * 0))) ≤ par k (3 + 0) * (2 * I2 (g * (a - (par k 3)⁻¹ • (b + d))) - (KI 0) (g * g))
  --> L : ∀ j < 3, ∀ (x : ℕ × ℕ → ℝ), bf PM (unc (LL j)) (opp k c) x = (KI (j + 1)) (a * pr x) + if j = 2 then CI (a * pr x) else 0
  --> o C : B2;  Q1 : I2 ((ψ - C) * (ψ - C)) = I2 (ψ * ψ) - ∑ a ∈ PM, c a * c a
  --> Q2 : I2 ((b + d) * (ψ - C)) = 0  ⊢ (long)
  have I := Ex_hi (μ0.prod μ0)
  --> I : ∀ (F : Bc (Space × Space)), HI (μ0.prod μ0) (⇑F) ((Ex (μ0.prod μ0)) F)  ⊢ (long)
  have key := ((((((((I (f * (ψ + (a + (b + d))))).mul 2).sub (KI_hi 0 (f * f))).add ((((I (g * (a - (par k 3)⁻¹ • (b + d)))).mul 2).sub (KI_hi 0 (g * g))).mul (par k 3))).add
    ((KI_hi 1 (a * C)).mul 2)).add (KI_hi 1 (ψ * ψ))).add ((I (ψ * ψ)).mul (cp - e0))).add ((I ((a + (b + d)) * ψ)).mul (2 * (cp - e0)))).add ((I ((b + d) * (ψ - C))).mul (2 * (c2 - cp)))
    |>.le_ae ((((((((CI_hi ((ψ + (2:ℝ) • (a + (b + d))) * ψ)).add ((((KI_hi 3 (a * a)).add (CI_hi (a * a))).sub (KI_hi 1 (a * a))).mul (1 + par k 3))).add ((KI_hi 2 (a * a)).mul (par k 4)⁻¹)).add
    (((KI_hi 2 ((C - o) * (C + o))).add ((I (o * o)).mul (cp * cp))).mul (par k 5)⁻¹)).add ((I ((ψ - C) * (ψ - C))).mul (kq k))).add (((CI_hi (b * b)).add (CI_hi (d * d))).mul (2 * (1 + 1 / par k 3)))).add
    (((I (b * b)).add (I (d * d))).mul (2 * (1 + 1 / par k 3) * e0 + par k 5 + c2 * par k 6))).add ((I (b * d)).mul (2 * (par k 5 + c2 * par k 6)))) (by
      have ae : ∀ᵐ p : Space × Space ∂μ0.prod μ0, p.1 ≠ p.2 := (Measure.ae_prod_iff_ae_ae (measurableSet_eq_fun measurable_fst measurable_snd).compl).2
        (.of_forall fun x => (withDensity_absolutelyContinuous _ _).ae_le ((Measure.ae_ne _ x).mono fun _ h => h.symm))
      refine ae.mono fun x h => ?_
      --> x : Space × Space;  h : x.1 ≠ x.2  ⊢ (long)
      obtain ⟨u1, u2⟩ := ker_u H (norm_sub_pos_iff.2 h)
      --> u1 : 0 < ker 0 (‖x.1 - x.2‖ ^ 2)
      --> u2 : 1 ≤ ker 0 (‖x.1 - x.2‖ ^ 2) * (1 / ‖x.1 - x.2‖ + e0 - wf (‖x.1 - x.2‖ ^ 2))  ⊢ (long)
      have w : wf (‖x.1 - x.2‖ ^ 2) ≤ wb 0 + wb 1 := (wf_anti H (sq_nonneg _)).trans_eq (by simp [wf])
      simp only [ker1, ker2, ker3]
      exact pair_pt (c2 := c2) u1 u2 (wf_nn H _) (by unfold c2; linarith only [w]) (w.trans (f_w H).2.2.2) (p 0 (by omega)) (p 1 (by omega)) (p 2 (by omega)) (p 3 (by omega)) (ψ x) (C x) (o x) (a x) (b x) (d x) (f x) (g x))
  rw [Q1, Q2, P2, P3] at key
  simp only [XVe, sum_range_succ _ 1, sum_range_one, Nat.reduceAdd, Nat.reduceEqDiff, if_true, if_false, div_eq_mul_inv, I2] at key hg hf B1 B2 ⊢
  --> hg : par k 3 * (bf PM (unc YY) (opp k c) (opp k c) + 0 * (2 * (Ex (μ0.prod μ0)) … - (XG 0 0 * 0 + XG 0 1 * 0)) + 0 * (2 * (Ex (μ0.prod μ0)) … - (XG 1 0 * 0 + XG 1 1 * 0))) ≤ par k 3 * (2 * (Ex (μ0.prod μ0)) (g * (a - (par k 3)⁻¹ • (b + d))) - (KI 0) (g * g))
  --> B1 : 2 * (1 + 1 * (par k 3)⁻¹) * CI (b * b) + (2 * (1 + 1 * (par k 3)⁻¹) * e0 + par k 5 + c2 * par k 6) * (Ex (μ0.prod μ0)) (b * b) ≤ …
  --> B2 : 2 * (1 + 1 * (par k 3)⁻¹) * CI (d * d) + (2 * (1 + 1 * (par k 3)⁻¹) * e0 + par k 5 + c2 * par k 6) * (Ex (μ0.prod μ0)) (d * d) ≤ …
  --> ⊢ (long)
  linarith only [key, hf, hg, B1, B2]
end
section
/-! ## Five electrons -/
section
open Function
abbrev μ5 : Measure Cf := pw μ0 (Fin 5)
abbrev E5 : Bc Cf →ₗ[ℝ] ℝ := Ex μ5
def Om (x : Cf) := ∏ i, om (x i)
def Om' (i : Fin 5) (x : Cf) := ∏ j ∈ univ.erase i, om (x j)
theorem Om_pos (x) : 0 < Om x := prod_pos fun _ _ => om_pos _
theorem Om'_ne (i x) : Om' i x ≠ 0 := (prod_pos fun _ _ => om_pos _).ne'
@[fun_prop] theorem Om_cont : Continuous Om := by unfold Om; /-> ⊢ Continuous fun x => ∏ i, om (x i) -/ fun_prop
theorem Om_upd (x i y) : Om (update x i y) = om y * Om' i x := by
  rw [Om, ← mul_prod_erase _ _ (mem_univ i), update_self]; /-> ⊢ om y * ∏ x_1 ∈ univ.erase i, om (update x i y x_1) = om y * Om' i x -/ exact congrArg _ (prod_congr rfl fun j h => by rw [update_of_ne (ne_of_mem_erase h)])
theorem mu5_hi {f a} : HI μ5 f a ↔ HI volume (fun x => Om x ^ 2 * f x) a := by
  rw [μ5, μ0, dens_pw om_hi fun _ => sq_nonneg _]; simp only [prod_pow]; /-> ⊢ HI (dens fun x => (∏ x_1, om (x x_1)) ^ 2) f a ↔ HI volume (fun x => Om x ^ 2 * f x) a -/ exact dens_hi (by fun_prop) fun _ => sq_nonneg _
def e5 (i : Fin 5) (d : Fin 3) : Cf := Pi.single i (ev3 d)
abbrev Dv := Fin 5 → Fin 3 → Bc Cf
/-- `F` is smooth, and `φ` and `D` are it and its derivatives, divided by the reference function. -/
structure Rp (F : Cf → ℝ) (φ : Bc Cf) (D : Dv) : Prop where
  sm : ContDiff ℝ ∞ F
  val : ∀ x, F x = φ x * Om x
  der : ∀ i d x, fderiv ℝ F x (e5 i d) = D i d x * Om x
def KE (D D' : Dv) := ∑ i, 1 / 2 * ∑ d, E5 (D i d * D' i d)
theorem KE_nn (D) : 0 ≤ KE D D := sum_nonneg fun _ _ => mul_nonneg (by norm_num) (sum_nonneg fun _ _ => Ex_sq _ _)
theorem cpt_bc {G : Cf → ℝ} (c : Continuous G) (h : HasCompactSupport G) : ∃ φ : Bc Cf, ∀ x, φ x = G x :=
  let ⟨_, k⟩ := c.bounded_above_of_compact_support h; ⟨.ofNormedAddCommGroup G c _ k, fun _ => rfl⟩
theorem cpt_lift {G : Cf → ℝ} (c : Continuous G) (h : HasCompactSupport G) : ∃ φ : Bc Cf, ∀ x, G x = φ x * Om x :=
  (cpt_bc (c.mul (Om_cont.inv₀ fun x => (Om_pos x).ne')) h.mul_right).imp fun _ k x => by simp [k, (Om_pos x).ne']
theorem cpt_rp {F : Cf → ℝ} (c : ContDiff ℝ ∞ F) (h : HasCompactSupport F) : ∃ φ D, Rp F φ D := by
  obtain ⟨φ, a⟩ := cpt_lift c.continuous h
  --> φ : Bc Cf;  a : ∀ (x : Cf), F x = φ x * Om x
  choose D b using fun i d => cpt_lift ((c.continuous_fderiv (by simp)).clm_apply continuous_const) (h.fderiv_apply ℝ (e5 i d))
  --> D : Fin 5 → Fin 3 → Bc Cf
  --> b : ∀ (i : Fin 5) (d : Fin 3) (x : Cf), (fderiv ℝ F x) (e5 i d) = (D i d) x * Om x
  exact ⟨φ, D, c, a, b⟩
theorem line_der {F : Cf → ℝ} (c : ContDiff ℝ ∞ F) (x v) (t : ℝ) : HasDerivAt (fun t : ℝ => F (x + t • v)) (fderiv ℝ F (x + t • v) v) t := by
  have := (c.differentiable (by simp) (x + t • v)).hasFDerivAt.comp_hasDerivAt t (((hasDerivAt_id' t).smul_const v).const_add x)
  --> this : HasDerivAt (F ∘ fun x_1 => x + x_1 • v) ((fderiv ℝ F (x + t • v)) (1 • v)) t
  rw [one_smul] at this; /-> this : HasDerivAt (F ∘ fun x_1 => x + x_1 • v) ((fderiv ℝ F (x + t • v)) v) t -/ exact this
theorem mp_two {i j : Fin 5} : MeasurePreserving (fun p : Cf × Space × Space => update (update p.1 j p.2.2) i p.2.1) (μ5.prod (μ0.prod μ0)) μ5 :=
  (mp_update μ0 i).comp (((mp_update μ0 j).prod (.id μ0)).comp (((measurePreserving_prodAssoc μ5 μ0 μ0).symm _).comp ((MeasurePreserving.id μ5).prod Measure.measurePreserving_swap)))
theorem vn_int (i : Fin 5) (z : Space) : Integrable (fun x : Cf => 1 / ‖x i - z‖) μ5 :=
  (measurePreserving_eval_infinitePi (fun _ => μ0) i).integrable_comp_of_integrable (coul0 z)
theorem ve_int (i j : Fin 5) : Integrable (fun x : Cf => 1 / ‖x i - x j‖) μ5 := by
  obtain rfl | n := eq_or_ne j i
  --> ⊢ Integrable (fun x => 1 / ‖x j - x j‖) μ5
  · simp
  --> n : j ≠ i
  rw [← (mp_two (i := i) (j := j)).integrable_comp (Measurable.aestronglyMeasurable (by fun_prop))]
  --> ⊢ Integrable ((fun x => 1 / ‖x i - x j‖) ∘ fun p => update (update p.1 j p.2.2) i p.2.1) (μ5.prod (μ0.prod μ0))
  simpa [comp_def, n] using coul2.comp_snd μ5
abbrev Mol := molecule 5 3 nuclei
theorem pot_eq' (x : Cf) : Mol.potential x = ∑ i, (∑ j, (if j < i then 1 / ‖x i - x j‖ else 0) - ∑ n ∈ range 3, ZN n * (1 / ‖x i - vec (RN n)‖)) + EN := by
  have n : nuclei = [(ZN 0, vec (RN 0)), (ZN 1, vec (RN 1)), (ZN 2, vec (RN 2))] := by simp [nuclei, ZN, vec, RN]
  simp only [molecule, n, coulomb, nuclearRepulsion, EN, rep, ← vsq, sqrt_sq (norm_nonneg _), ← sum_filter, filter_gt_eq_Iio]
  simp [sum_range_succ, div_eq_mul_inv, add_assoc]
theorem pot_eq (x : Cf) : Mol.potential x = ∑ i, (1 / 2 * ∑ j, 1 / ‖x i - x j‖ - ∑ n ∈ range 3, ZN n * (1 / ‖x i - vec (RN n)‖)) + EN := by
  rw [pot_eq', sum_sub_distrib, sum_sub_distrib]; congr 2; simp [Fin.sum_univ_five, norm_sub_rev]; ring
theorem pot_hi (G : Bc Cf) : HI μ5 (fun x => Mol.potential x * G x) (∑ i, (1 / 2 * ∑ j, wI (ve_int i j) G - ∑ n ∈ range 3, ZN n * wI (vn_int i (vec (RN n))) G) + EN * E5 G) :=
  ((HI.sum _ fun i _ => ((HI.sum _ fun j _ => wI_hi _ G).mul _).sub (HI.sum _ fun n _ => (wI_hi _ G).mul _)).add ((Ex_hi _ G).mul _) : HI μ5 _
    (∑ i, (1 / 2 * ∑ j, wI (ve_int i j) G - ∑ n ∈ range 3, ZN n * wI (vn_int i (vec (RN n))) G) + EN * E5 G)).cg
    (fun x => by simp only [pot_eq, add_mul, sum_mul, sub_mul, mul_assoc]) rfl
theorem pot_int : Integrable Mol.potential μ5 := by simpa using (pot_hi 1).1
def Vt := wI pot_int
theorem Vt_eq (G) : Vt G = ∑ i, (1 / 2 * ∑ j, wI (ve_int i j) G - ∑ n ∈ range 3, ZN n * wI (vn_int i (vec (RN n))) G) + EN * E5 G := (pot_hi G).2
theorem KE_hi (D D' : Dv) : HI μ5 (fun x => ∑ i, 1 / 2 * ∑ d, D i d x * D' i d x) (KE D D') := HI.sum _ fun i _ => (HI.sum _ fun d _ => Ex_hi _ (D i d * D' i d)).mul _
theorem Rp.energy {F φ D} (h : Rp F φ D) : Mol.energy F = KE D D + Vt (φ * φ) :=
  ((mu5_hi.1 ((KE_hi D D).add (wI_hi pot_int (φ * φ)))).cg (fun x => by
    --> ⊢ Om x ^ 2 * (∑ i, 1 / 2 * ∑ d, (D i d) x * (D i d) x + Mol.potential x * (φ * φ) x) = kinetic Mol.mass F x + Mol.potential x * F x ^ 2
    rw [mul_add]; congr 1
    --> ⊢ Om x ^ 2 * ∑ i, 1 / 2 * ∑ d, (D i d) x * (D i d) x = kinetic Mol.mass F x
    · simp only [mul_sum]; /-> ⊢ ∑ x_1, ∑ i, Om x ^ 2 * (1 / 2 * ((D x_1 i) x * (D x_1 i) x)) = kinetic Mol.mass F x -/ exact sum2_congr fun i _ d _ => by rw [show Mol.mass i = 1 from rfl, ← ev3, ← e5, h.der]; /-> i : Fin 5;  x✝¹ : i ∈ univ;  d : Fin 3;  x✝ : d ∈ univ  ⊢ Om x ^ 2 * (1 / 2 * ((D i d) x * (D i d) x)) = ((D i d) x * Om x) ^ 2 / (2 * 1) -/ ring
    --> ⊢ Om x ^ 2 * (Mol.potential x * (φ * φ) x) = Mol.potential x * F x ^ 2
    · simp [h.val]; ring) rfl).2
theorem E5_eq {F G : Cf → ℝ} {φ ψ : Bc Cf} (h : ∀ x, F x = φ x * Om x) (k : ∀ x, G x = ψ x * Om x) : ∫ x, F x * G x = E5 (φ * ψ) :=
  ((mu5_hi.1 (Ex_hi μ5 (φ * ψ))).cg (fun x => by simp [h, k]; ring) rfl).2
theorem Rp.norm {F φ D} (h : Rp F φ D) : ∫ x, F x ^ 2 = E5 (φ * φ) := by simp only [sq, E5_eq h.val h.val]
theorem Rp.pauli {F φ D} (h : Rp F φ D) : Pauli 3 F ↔ Pauli 3 φ := by
  have this (x : Cf) (e : Equiv.Perm (Fin 5)) : Om (x ∘ e) = Om x := Equiv.prod_comp e fun i => om (x i)
  simp only [Pauli, h.val, this, ← neg_mul, mul_left_inj' (Om_pos _).ne']

def Sl (i : Fin 5) (φ : Bc Cf) (S : Cf → Sw) := ∀ x, sl i x φ = hat (S x)
theorem Sl.val {i φ S} (h : Sl i φ S) (x y) : φ (update x i y) = S x y / om y := congrArg (· y) (h x)
theorem an_apply (i : Fin 5) (f φ x) : an μ0 i f φ x = Ex μ0 (f * sl i x φ) := by rw [an_eq, CE_apply]; congr 1; ext; /-> x✝ : Space  ⊢ ((sl i x) ((on1 i) f * φ)) x✝ = (f * (sl i x) φ) x✝ -/ simp
theorem Sl.an {i φ S} (h : Sl i φ S) (f x) : an μ0 i (hat f) φ x = ip f (S x) := by rw [an_apply, h, J_hat]
theorem Sl.hi {i φ ψ S T} (h : Sl i φ S) (k : Sl i ψ T) {V} (I : Integrable V μ5) {b : Cf → ℝ}
    (e : ∀ x, HI volume (fun y => V (update x i y) * (S x y * T x y)) (b x)) : HI μ5 b (wI I (φ * ψ)) :=
  ((wI_hi I _).upd μ0 i).cg (fun x => (mu0_hi.2 ((e x).cg (fun y => by simp [h.val, k.val]; field_simp [om_ne]) rfl)).2) rfl
theorem Sl.ip {i φ ψ S T} (h : Sl i φ S) (k : Sl i ψ T) : HI μ5 (fun x => ip (S x) (T x)) (E5 (φ * ψ)) := h.hi k _ fun x => by simpa using ip_hi _ _
theorem Sl.tk {i} {S T : Cf → Sw} {D D' : Fin 3 → Bc Cf} (h : ∀ d, Sl i (D d) fun x => dd d (S x)) (k : ∀ d, Sl i (D' d) fun x => dd d (T x)) :
    HI μ5 (fun x => tk (S x) (T x)) (1 / 2 * ∑ d, E5 (D d * D' d)) := ((HI.sum _ fun d _ => (h d).ip (k d)).mul _).cg (fun _ => (tk_eq ..).symm) rfl
theorem Rp.slice {F φ D} (h : Rp F φ D) (c : HasCompactSupport F) (i) : ∃ S, Sl i φ S ∧ (∀ d, Sl i (D i d) fun x => dd d (S x)) ∧
    HI μ5 (fun x => ip (shf (-1.5) (S x)) (S x)) (∫ x, F x * F (update x i (x i + !₂[0, 1.5, 0]))) := by
  obtain ⟨S, s⟩ : ∃ S : Cf → Sw, ∀ x y, S x y = (Om' i x)⁻¹ * F (update x i y) :=
    ⟨fun x => (Om' i x)⁻¹ • (c.comp_isClosedEmbedding (isClosedEmbedding_update x i)).toSchwartzMap (h.sm.comp (contDiff_update _ x i)), fun _ _ => rfl⟩
  have A {ψ : Bc Cf} {T : Cf → Sw} (k : ∀ x y, T x y = (Om' i x)⁻¹ * (ψ (update x i y) * Om (update x i y))) : Sl i ψ T := fun x => by
    --> ψ : Bc Cf;  T : Cf → Sw
    --> k : ∀ (x : Cf) (y : Space), (T x) y = (Om' i x)⁻¹ * (ψ (update x i y) * Om (update x i y))
    --> x : Fin 5 → Space  ⊢ (sl i x) ψ = hat (T x)
    ext y; rw [sl_apply, hat_apply, k, Om_upd]; /-> y : Space  ⊢ ψ (update x i y) = (Om' i x)⁻¹ * (ψ (update x i y) * (om y * Om' i x)) / om y -/ field_simp [om_ne, Om'_ne]
  have B : Sl i φ S := A fun x y => by rw [s, h.val]
  refine ⟨S, B, fun d => A fun x y => sw_deriv _ _ _ ?_, ?_⟩
  --> d : Fin 3;  x : Cf;  y : Space
  --> ⊢ HasDerivAt (fun t => (S x) (y + t • ev3 d)) ((Om' i x)⁻¹ * ((D i d) (update x i y) * Om (update x i y))) 0
  · have this (t : ℝ) : update x i (y + t • ev3 d) = update x i y + t • e5 i d := by funext j; /-> j : Fin 5  ⊢ update x i (y + t • ev3 d) j = (update x i y + t • e5 i d) j -/ by_cases e : j = i <;> simp [e5, e]
    simpa only [s, this, zero_smul, add_zero, h.der] using (line_der h.sm (update x i y) (e5 i d) 0).const_mul (Om' i x)⁻¹
  --> ⊢ HI μ5 (fun x => (ip ((shf (-1.5)) (S x))) (S x)) (∫ (x : Cf), F x * F (update x i (x i + !₂[0, 1.5, 0])))
  have e (x : Cf) (v) : update x i (x i + v) = x + Pi.single i v := by funext j; /-> j : Fin 5  ⊢ update x i (x i + v) j = (x + Pi.single i v) j -/ by_cases e : j = i <;> simp [e]
  obtain ⟨ψ, k⟩ : ∃ ψ : Bc Cf, ∀ x, F (update x i (x i + !₂[0, 1.5, 0])) = ψ x * Om x := by
    simp only [e]; /-> ⊢ ∃ ψ, ∀ (x : Fin 5 → Space), F (x + Pi.single i !₂[0, 1.5, 0]) = ψ x * Om x -/ exact cpt_lift (h.sm.continuous.comp (by fun_prop)) (c.comp_homeomorph (.addRight _))
  rw [E5_eq h.val k, mul_comm]; refine Sl.ip (A fun x y => ?_) B
  --> x : Cf;  y : Space  ⊢ ((shf (-1.5)) (S x)) y = (Om' i x)⁻¹ * (ψ (update x i y) * Om (update x i y))
  rw [← k, shf_apply, s, update_idem, update_self]; congr 3; ext d; /-> d : Fin 3  ⊢ (y - -1.5 • ev3 1).ofLp d = (y + !₂[0, 1.5, 0]).ofLp d -/ fin_cases d <;> simp [ev3]
theorem Rp.pot_le {F φ D} (h : Rp F φ D) (c : HasCompactSupport F) : |Vt (φ * φ) - EN * E5 (φ * φ)| ≤ KE D D / 2 + 9000 * E5 (φ * φ) := by
  have A (f : Sw) (y) : cform y f f ≤ 200 * ip f f + 1 / 100 * tk f f := by
    have := hardy_use f y (η := 1 / 800) (by norm_num) ((cform_hi y f f).sub ((ip_hi f f).mul 200)) fun x _ => by
      --> x : Space;  x✝ : x ≠ y
      --> ⊢ 1 / ‖x - y‖ * (f x * f x) - 200 * (f x * f x) ≤ 1 / 800 * (f x * f x / ‖x - y‖ ^ 2)
      simp only [div_eq_mul_inv, ← inv_pow]; /-> ⊢ 1 * ‖x - y‖⁻¹ * (f x * f x) - 200 * (f x * f x) ≤ 1 * 800⁻¹ * (f x * f x * ‖x - y‖⁻¹ ^ 2) -/ nlinarith [sq_nonneg (f x * (‖x - y‖⁻¹ - 400))]
    --> this : ((cform y) f) f - 200 * (ip f) f ≤ 1 / 800 * (8 * (tk f) f)
    linarith
  have B (i) (z : Cf → Space) (e : ∀ x y, z (update x i y) = z x) (I : Integrable (fun x => 1 / ‖x i - z x‖) μ5) : wI I (φ * φ) ≤ 200 * E5 (φ * φ) + 1 / 100 * KE D D := by
    obtain ⟨S, a, b, -⟩ := h.slice c i
    --> S : Cf → Sw;  a : Sl i φ S;  b : ∀ (d : Fin 3), Sl i (D i d) fun x => (dd d) (S x)
    refine ((a.hi a I (b := fun x => cform (z x) (S x) (S x)) fun x => by simpa only [e, update_self] using cform_hi _ _ _).le
      (((a.ip a).mul _).add ((Sl.tk b b).mul _)) fun x => A _ _).trans (add_le_add le_rfl (mul_le_mul_of_nonneg_left ?_ (by norm_num)))
    --> ⊢ 1 / 2 * ∑ d, E5 (D i d * D i d) ≤ KE D D
    exact single_le_sum (f := fun i => 1 / 2 * ∑ d, E5 (D i d * D i d)) (fun _ _ => mul_nonneg (by norm_num) (sum_nonneg fun _ _ => Ex_sq _ _)) (mem_univ i)
  have C (u : Cf → Space) (I : Integrable (fun x => 1 / ‖u x‖) μ5) : 0 ≤ wI I (φ * φ) := (wI_hi _ _).nn fun x => mul_nonneg (by positivity) (mul_self_nonneg (φ x))
  have n : 0 ≤ E5 (φ * φ) := Ex_sq _ _
  have k := KE_nn D
  --> k : 0 ≤ KE D D
  have a (i) : |1 / 2 * ∑ j, wI (ve_int i j) (φ * φ) - ∑ n ∈ range 3, ZN n * wI (vn_int i (vec (RN n))) (φ * φ)| ≤ 1200 * E5 (φ * φ) + 0.06 * KE D D := by
    have u (j) : wI (ve_int i j) (φ * φ) ≤ 200 * E5 (φ * φ) + 1 / 100 * KE D D := by
      obtain rfl | e := eq_or_ne j i
      · rw [← (wI_hi _ _).2]; simp; /-> ⊢ 0 ≤ 200 * E5 (φ * φ) + 100⁻¹ * KE D D -/ positivity
      --> e : j ≠ i
      · exact B i (· j) (by simp [e]) _
    have v (n) := B i (fun _ => vec (RN n)) (fun _ _ => rfl) (vn_int _ _)
    --> v : ∀ (n : ℕ), (wI ⋯) (φ * φ) ≤ 200 * E5 (φ * φ) + 1 / 100 * KE D D
    have u' (j) := C _ (ve_int i j)
    --> u' : ∀ (j : Fin 5), 0 ≤ (wI ⋯) (φ * φ)
    have v' (n) := C _ (vn_int i (vec (RN n)))
    --> v' : ∀ (n : ℕ), 0 ≤ (wI ⋯) (φ * φ)
    simp only [Fin.sum_univ_five, sum_range_succ, sum_range_zero, ZN, if_true, one_ne_zero, if_false, two_ne_zero]
    --> ⊢ |1 / 2 * ((wI ⋯) (φ * φ) + (wI ⋯) (φ * φ) + (wI ⋯) (φ * φ) + (wI ⋯) (φ * φ) + (wI ⋯) (φ * φ)) - (0 + 4 * (wI ⋯) (φ * φ) + 1 * (wI ⋯) (φ * φ) + 1 * (wI ⋯) (φ * φ))| ≤ 1200 * E5 (φ * φ) + 6e-2 * KE D D
    exact abs_le.2 ⟨by linarith [v 0, v 1, v 2, u' 0, u' 1, u' 2, u' 3, u' 4], by linarith [v' 0, v' 1, v' 2, u 0, u 1, u 2, u 3, u 4]⟩
  rw [Vt_eq, add_sub_cancel_right]; refine ((abs_sum_le_sum_abs _ _).trans (sum_le_sum fun i _ => a i)).trans ?_
  --> ⊢ ∑ i, (1200 * E5 (φ * φ) + 6e-2 * KE D D) ≤ KE D D / 2 + 9000 * E5 (φ * φ)
  rw [Fin.sum_univ_five]; /-> ⊢ 1200 * E5 (φ * φ) + 6e-2 * KE D D + (1200 * E5 (φ * φ) + 6e-2 * KE D D) + (1200 * E5 (φ * φ) + 6e-2 * KE D D) + (1200 * E5 (φ * φ) + 6e-2 * KE D D) + (1200 * E5 (φ * φ) + 6e-2 * KE D D) ≤ KE D D / 2 + 9000 * E5 (φ * φ) -/ linarith

def Og (g : ℕ → Sw) (i : Fin 5) (φ : Bc Cf) : Bc Cf := ∑ a ∈ range m, on1 i (hat (g a)) * an μ0 i (oB a) φ
theorem Sl.og {i φ ψ S T} (h : Sl i φ S) (k : Sl i ψ T) (g) :
    Sl i (ψ + (2:ℝ) • Og g i φ) fun x => T x + (2:ℝ) • ∑ a ∈ range m, Numerics.ip (orb a) (S x) • g a := fun x => by
  --> ⊢ (sl i x) (ψ + 2 • Og g i φ) = hat ((fun x => T x + 2 • ∑ a ∈ range m, (Numerics.ip (orb a)) (S x) • g a) x)
  ext y; simp [Og, ind_an μ0 i _ φ x y, oB, k.val, hat_apply]; /-> y : Space  ⊢ ∑ x_1 ∈ range m, (g x_1) y / om y * (((Numerics.an μ0 i) (hat (orb x_1))) φ) x = ∑ c ∈ range m, (Numerics.ip (orb c)) (S x) * ((g c) y / om y) -/ simp [h.an, mul_comm]
theorem Og_anti (k) {V} (I : Integrable V μ5) {i} (e : ∀ x y, V (update x i y) = V x) (φ) : wI I (Og (chi k) i φ * φ) = 0 := by
  have : wI I (Og (chi k) i φ * φ) = ∑ a ∈ range m, ∑ p ∈ range m, OM k p a * wI I (an μ0 i (oB a) φ * an μ0 i (oB p) φ) := by
    simp only [Og, sum_mul, map_sum, wI_adj μ0 I e (ind_an μ0 _ _ _)]; /-> ⊢ ∑ x ∈ range m, (wI I) (((an μ0 i) (oB x)) φ * ((an μ0 i) (hat (chi k x))) φ) = ∑ x ∈ range m, ∑ x_1 ∈ range m, OM k x_1 x * (wI I) (((an μ0 i) (oB x)) φ * ((an μ0 i) (oB x_1)) φ) -/ simp [chi, oB, mul_sum, mul_smul_comm]
  rw [← CharZero.eq_neg_self_iff, this]; conv_rhs => rw [sum_comm]
  --> ⊢ ∑ a ∈ range m, ∑ p ∈ range m, OM k p a * (wI I) (((an μ0 i) (oB a)) φ * ((an μ0 i) (oB p)) φ) = -∑ y ∈ range m, ∑ x ∈ range m, OM k y x * (wI I) (((an μ0 i) (oB x)) φ * ((an μ0 i) (oB y)) φ)
  simp only [← sum_neg_distrib]; /-> ⊢ ∑ x ∈ range m, ∑ x_1 ∈ range m, OM k x_1 x * (wI I) (((an μ0 i) (oB x)) φ * ((an μ0 i) (oB x_1)) φ) = ∑ x ∈ range m, ∑ x_1 ∈ range m, -(OM k x x_1 * (wI I) (((an μ0 i) (oB x_1)) φ * ((an μ0 i) (oB x)) φ)) -/ exact sum2_congr fun a _ p _ => by rw [OM_anti, mul_comm (an μ0 _ _ _), neg_mul]
def xi (k : ℕ) (φ : Bc Cf) := ∑ i, Og (chi k) i φ
def xiD (k : ℕ) (φ : Bc Cf) (D : Dv) : Dv := fun j d => ∑ i, if i = j then Og (fun a => dd d (chi k a)) i φ else Og (chi k) i (D j d)
def WB : Bc Space := ∑ n ∈ range 2, ∑ j ∈ range (nB n), (wb n * bq n j) • pl (fun x => (x, vec (bc n j))) (by fun_prop) (gB _ (abs_nonneg (wg n)))
theorem WB_apply (x) : WB x = ∑ n ∈ range 2, ∑ j ∈ range (nB n), wb n * bq n j * gf |wg n| (vec (bc n j)) x := by simp [WB, gB]
theorem onsager (H : Facts) (x : Cf) : ∑ i, WB (x i) - WC ≤ 1 / 2 * ∑ i, ∑ j ∈ univ.erase i, wf (‖x i - x j‖ ^ 2) := by
  have P {ι : Type} (s : Finset ι) (q : ι → ℝ) (z : ι → Space) {a} (h : 0 ≤ a) : 0 ≤ ∑ i ∈ s, ∑ j ∈ s, q i * q j * gf a (z j) (z i) := by
    obtain rfl | h := h.eq_or_lt
    --> h : 0 ≤ 0  ⊢ 0 ≤ ∑ i ∈ s, ∑ j ∈ s, q i * q j * gf 0 (z j) (z i)
    · simpa [← sum_mul_sum] using mul_self_nonneg _
    --> h : 0 < a
    have p : 0 < 2 * a := by positivity
    refine nonneg_of_mul_nonneg_right ((ip_nn (∑ i ∈ s, q i • gs (2 * a) (z i))).trans_eq ?_) (gn_pos (add_pos p p))
    --> ⊢ (ip (∑ i ∈ s, q i • gs (2 * a) (z i))) (∑ i ∈ s, q i • gs (2 * a) (z i)) = gn (2 * a + 2 * a) * …
    simp only [lc2, mul_sum]; refine sum2_congr fun i _ j _ => ?_
    --> i : ι;  x✝¹ : i ∈ s;  j : ι;  x✝ : j ∈ s
    --> ⊢ q i * (ip (gs (2 * a) (z i))) (gs (2 * a) (z j)) * q j = gn (2 * a + 2 * a) * (q i * q j * gf a (z j) (z i))
    rw [(ip_hi _ _).eq (gf_mul_int (add_pos p p) (z i) (z j)) fun _ => by simp only [gs_apply p], show 2 * a * (2 * a) / (2 * a + 2 * a) = a by field_simp; ring]; /-> ⊢ q i * (gn (2 * a + 2 * a) * gf a (z j) (z i)) * q j = gn (2 * a + 2 * a) * (q i * q j * gf a (z j) (z i)) -/ ring
  have A (n) : 0 ≤ ∑ i, ∑ j, gf |wg n| (x j) (x i) - 2 * ∑ i, ∑ j ∈ range (nB n), bq n j * gf |wg n| (vec (bc n j)) (x i) +
      ∑ i ∈ range (nB n), ∑ j ∈ range (nB n), bq n i * bq n j * gf |wg n| (vec (bc n j)) (vec (bc n i)) := by
    have := P (univ.disjSum (range (nB n))) (Sum.elim (fun _ => 1) fun j => -bq n j) (Sum.elim x fun j => vec (bc n j)) (abs_nonneg (wg n))
    --> this : 0 ≤ ∑ i ∈ univ.disjSum (range (nB n)), ∑ j ∈ univ.disjSum (range (nB n)), Sum.elim (fun x => 1) (fun j => -bq n j) i * Sum.elim (fun x => 1) (fun j => -bq n j) j * gf |wg n| (Sum.elim x (fun j => vec (bc n j)) j) (Sum.elim x (fun j => vec (bc n j)) i)
    simp [sum_add_distrib, gf_comm _ (x _) (vec _), sum_comm (s := range _) (t := univ)] at this; /-> this : 0 ≤ ∑ x_1, ∑ x_2, gf |wg n| (x x_2) (x x_1) + -∑ y, ∑ x_1 ∈ range (nB n), bq n x_1 * gf |wg n| (vec (bc n x_1)) (x y) + (∑ x ∈ range (nB n), ∑ x_1 ∈ range (nB n), bq n x * bq n x_1 * gf |wg n| (vec (bc n x_1)) (vec (bc n x)) + -∑ y, ∑ x_1 ∈ range (nB n), bq n x_1 * gf |wg n| (vec (bc n x_1)) (x y)) -/ linarith
  have a := mul_nonneg (f_w H).2.1 (A 0)
  --> a : 0 ≤ wb 0 * (∑ i, ∑ j, gf |wg 0| (x j) (x i) - 2 * ∑ i, ∑ j ∈ range (nB 0), bq 0 j * gf |wg 0| (vec (bc 0 j)) (x i) + ∑ i ∈ range (nB 0), ∑ j ∈ range (nB 0), bq 0 i * bq 0 j * gf |wg 0| (vec (bc 0 j)) (vec (bc 0 i)))
  have b := mul_nonneg (f_w H).2.2.1 (A 1)
  --> b : 0 ≤ wb 1 * (∑ i, ∑ j, gf |wg 1| (x j) (x i) - 2 * ∑ i, ∑ j ∈ range (nB 1), bq 1 j * gf |wg 1| (vec (bc 1 j)) (x i) + ∑ i ∈ range (nB 1), ∑ j ∈ range (nB 1), bq 1 i * bq 1 j * gf |wg 1| (vec (bc 1 j)) (vec (bc 1 i)))
  simp [WB_apply, WC, sum_range_succ, wf, ← vsq, gf, sum_add_distrib, mul_assoc (wb _), ← mul_sum _ _ (wb _)] at a b ⊢; linarith

theorem one_lift (H : Facts) {k} (hk : k < 2) {F φ D} (h : Rp F φ D) (c : HasCompactSupport F) (i) (t : ℕ → Bc Cf) :
    (Σₘ a b, XX k a b * E5 (an μ0 i (oB a) φ * an μ0 i (oB b) φ)) - 2 * ∑ n ∈ range NC, E5 (t n * an μ0 i (gtB k n) φ) - ∑ n ∈ range NC, ∑ l ∈ range NC, KK k n l * E5 (t n * t l) ≤
    1 / 2 * ∑ d, E5 ((D i d + (2:ℝ) • xiD k φ D i d) * D i d) - ∑ n ∈ range 3, ZN n * wI (vn_int i (vec (RN n))) ((φ + (2:ℝ) • xi k φ) * φ) + E5 (on1 i WB * (φ * φ))
      + lam k * (∫ x, F x * F (update x i (x i + !₂[0, 1.5, 0]))) - mu k * E5 (φ * φ) := by
  obtain ⟨S, a, b, s⟩ := h.slice c i
  --> S : Cf → Sw;  a : Sl i φ S;  b : ∀ (d : Fin 3), Sl i (D i d) fun x => (dd d) (S x)
  --> s : HI μ5 (fun x => (ip ((shf (-1.5)) (S x))) (S x)) (∫ (x : Cf), F x * F (update x i (x i + !₂[0, 1.5, 0])))
  have h1 : HI μ5 (fun x => tk (S x + (2:ℝ) • Oone k (S x)) (S x)) (1 / 2 * ∑ d, E5 ((D i d + (2:ℝ) • xiD k φ D i d) * D i d)) := by
    refine (Sl.tk (S := fun x => S x + (2:ℝ) • Oone k (S x)) (D := fun d => D i d + (2:ℝ) • Og (fun a => dd d (chi k a)) i φ) (fun d => ?_) b).cg (fun _ => rfl) (congrArg _ (sum_congr rfl fun d _ => ?_))
    --> d : Fin 3
    --> ⊢ Sl i (D i d + 2 • Og (fun a => (dd d) (chi k a)) i φ) fun x => (dd d) (S x + 2 • Oone k (S x))
    · simpa only [Oone, map_add, map_smul, map_sum] using a.og (b d) fun a => dd d (chi k a)
    --> d : Fin 3;  x✝ : d ∈ univ
    --> ⊢ E5 ((D i d + 2 • Og (fun a => (dd d) (chi k a)) i φ) * D i d) = E5 ((D i d + 2 • xiD k φ D i d) * D i d)
    simp only [xiD, add_mul, smul_mul_assoc, sum_mul, map_add, map_smul, map_sum]
    --> ⊢ E5 (D i d * D i d) + 2 • E5 (Og (fun a => (dd d) (chi k a)) i φ * D i d) = E5 (D i d * D i d) + 2 • ∑ x, E5 ((if x = i then Og (fun a => (dd d) (chi k a)) x φ else Og (chi k) x (D i d)) * D i d)
    rw [Fintype.sum_eq_single i fun j e => by rw [if_neg e]; exact Og_anti k _ (fun _ _ => rfl) _, if_pos rfl]
  have h2 (z) : HI μ5 (fun x => cform z (S x + (2:ℝ) • Oone k (S x)) (S x)) (wI (vn_int i z) ((φ + (2:ℝ) • xi k φ) * φ)) := by
    refine ((a.og a (chi k)).hi a (vn_int i z) fun x => ?_).cg (fun _ => rfl) ?_
    --> x : Fin 5 → Space
    --> ⊢ HI volume (fun y => 1 / ‖update x i y i - z‖ * ((S x + 2 • ∑ a ∈ range m, (ip (orb a)) (S x) • chi k a) y * (S x) y)) (… (S x))
    · simp only [update_self]; /-> ⊢ HI volume (fun y => 1 / ‖y - z‖ * …) … -/ exact cform_hi _ _ _
    --> ⊢ (wI ⋯) ((φ + 2 • Og (chi k) i φ) * φ) = (wI ⋯) ((φ + 2 • xi k φ) * φ)
    simp only [xi, add_mul, smul_mul_assoc, sum_mul, map_add, map_smul, map_sum]
    --> ⊢ (wI ⋯) (φ * φ) + 2 • (wI ⋯) (Og (chi k) i φ * φ) = (wI ⋯) (φ * φ) + 2 • ∑ x, (wI ⋯) (Og (chi k) x φ * φ)
    rw [Fintype.sum_eq_single i fun j e => Og_anti k _ (by simp [e.symm]) _]
  have h3 : HI μ5 (fun x => Pf 2 (S x) (S x)) (E5 (on1 i WB * (φ * φ))) := by
    refine (a.hi a ((on1 i WB).integrable μ5) fun x => ?_).cg (fun _ => rfl) ((wI_hi _ _).eq (Ex_hi _ _) fun _ => rfl)
    --> x : Fin 5 → Space
    --> ⊢ HI volume (fun y => ((on1 i) WB) (update x i y) * ((S x) y * (S x) y)) (((Pf 2) (S x)) (S x))
    simp only [on1_apply, update_self, WB_apply]; /-> ⊢ HI volume (fun y => (∑ n ∈ range 2, ∑ j ∈ range (nB n), wb n * bq n j * gf |wg n| (vec (bc n j)) y) * ((S x) y * (S x) y)) (((Pf 2) (S x)) (S x)) -/ exact Pf_hi' 2 (by omega) _ _
  refine (((HI.sum _ fun _ _ => HI.sum _ fun _ _ => (Ex_hi _ _).mul _).sub ((HI.sum _ fun _ _ => Ex_hi _ _).mul _)).sub (HI.sum _ fun _ _ => HI.sum _ fun _ _ => (Ex_hi _ _).mul _)).le
    ((((h1.sub (HI.sum _ fun _ _ => (h2 _).mul _)).add h3).add (s.mul _)).sub ((a.ip a).mul _)) fun x => ?_
  --> x : Cf  ⊢ (long)
  rw [← h0_eq]; refine le_of_eq_of_le ?_ (one_body H hk (S x) fun n => -t n x)
  have this (n) : gtB k n = hat (gtil k n) := by simp [gtB, gtil, gh, oB]
  simp only [this, oB, BoundedContinuousFunction.mul_apply, a.an, bf, neg_mul, mul_neg, neg_neg, sum_neg_distrib, ← sub_eq_add_neg]
  exact congrArg₂ _ (congrArg₂ _ (sum2_congr fun _ _ _ _ => by ring) rfl) (sum2_congr fun _ _ _ _ => by ring)

def tpair (k e : ℕ) (φ : Bc Cf) (i j : Fin 5) : Bc Cf := Σₘ p q, ta k e p q • an μ0 j (oB q) (an μ0 i (oB p) φ)
theorem tpair_comm (k e φ) {i j} (n : i ≠ j) : tpair k e φ i j = tpair k e φ j i := by
  rw [tpair, sum_comm]; /-> ⊢ ∑ y ∈ range M, ∑ x ∈ range M, ta k e x y • ((an μ0 j) (oB y)) (((an μ0 i) (oB x)) φ) = tpair k e φ j i -/ exact sum2_congr fun p _ q _ => by rw [an_comm μ0 n, ta, ta, max_comm, min_comm]
def bpair (k : ℕ) (φ : Bc Cf) (i j : Fin 5) := ∑ e ∈ range 2, ∑ n ∈ range NC, cc e n * E5 (tpair k e φ i j * an μ0 j (sB k n) (an μ0 i (gtB k n) φ))
def cpair (k : ℕ) (φ : Bc Cf) (i j : Fin 5) := ∑ e ∈ range 2, cost k e * E5 (tpair k e φ i j * tpair k e φ i j)
theorem pair_lift (H : Facts) {k} (hk : k < 2) (φ : Bc Cf) {i j} (n : i ≠ j) :
    (Σₘ a b c d, YF k a b c d * E5 (an μ0 j (oB b) (an μ0 i (oB a) φ) * an μ0 j (oB d) (an μ0 i (oB c) φ))) + 2 * (bpair k φ i j + bpair k φ j i + cpair k φ i j)
      - (Σₘ a b, PN k a b * E5 (an μ0 i (oB a) φ * an μ0 i (oB b) φ)) - (Σₘ a b, PN k a b * E5 (an μ0 j (oB a) φ * an μ0 j (oB b) φ))
      + (cp - e0 - kq k) * E5 (φ * φ) + E5 (pl (fun x : Cf => (x i, x j)) (by fun_prop) (kerB 1) * (φ * φ)) ≤ wI (ve_int i j) ((φ + (2:ℝ) • xi k φ) * φ) := by
  let s (x : Cf) : B2 := pl (fun p : Space × Space => update (update x j p.2) i p.1) (by fun_prop) φ
  have U {f a} (h : HI μ5 f a) {b : Cf → ℝ} {g : Cf → Space × Space → ℝ} (k : ∀ x, HI (μ0.prod μ0) (g x) (b x)) (e : ∀ x p, g x p = f (update (update x j p.2) i p.1)) : HI μ5 b a :=
    (h.comp mp_two).left.cg (fun x => ((k x).cg (e x) rfl).2) rfl
  have A (x f g) : I2 (ten f g * s x) = an μ0 j g (an μ0 i f φ) x := by
    rw [← (Ex_hi _ _).2, integral_prod_symm _ (Ex_hi _ _).1]
    --> ⊢ ∫ (y : Space), ∫ (x_1 : Space), ((ten f) g * s x) (x_1, y) ∂μ0 ∂μ0 = (((an μ0 j) g) (((an μ0 i) f) φ)) x
    simp [an_apply, ← (Ex_hi _ _).2, s, ← integral_const_mul, mul_assoc, mul_left_comm (f _)]
  have Z (i l : Fin 5) (a b) : HI μ5 (fun x => Ex μ0 (sl l x (an μ0 i (oB a) φ) * sl l x (an μ0 i (oB b) φ))) (E5 (an μ0 i (oB a) φ * an μ0 i (oB b) φ)) :=
    (Ex_hi μ5 (CE μ0 l (an μ0 i (oB a) φ * an μ0 i (oB b) φ))).cg (fun _ => rfl) (Ex_CE μ0 _ _)
  have X : wI (ve_int i j) ((φ + (2:ℝ) • xi k φ) * φ) = wI (ve_int i j) ((φ + (2:ℝ) • (Og (chi k) i φ + Og (chi k) j φ)) * φ) := by
    simp only [xi, add_mul, smul_mul_assoc, sum_mul, map_add, map_smul, map_sum]
    --> ⊢ (wI ⋯) (φ * φ) + 2 • ∑ x, (wI ⋯) (Og (chi k) x φ * φ) = (wI ⋯) (φ * φ) + 2 • ((wI ⋯) (Og (chi k) i φ * φ) + (wI ⋯) (Og (chi k) j φ * φ))
    rw [Fintype.sum_eq_add i j n fun l e => Og_anti k _ (by simp [e.1.symm, e.2.symm]) _]
  have B (i j) : HI μ5 _ (bpair k φ i j) := HI.sum _ fun _ _ => HI.sum _ fun _ _ => (Ex_hi _ _).mul _
  --> B : ∀ (i j : Fin 5), HI μ5 (fun x => ∑ i_1 ∈ range 2, ∑ i_2 ∈ range NC, cc i_1 i_2 * (tpair k i_1 φ i j * ((an μ0 j) (sB k i_2)) (((an μ0 i) (gtB k i_2)) φ)) x) (bpair k φ i j)
  have C : HI μ5 _ (cpair k φ i j) := HI.sum _ fun _ _ => (Ex_hi _ _).mul _
  --> C : HI μ5 (fun x => ∑ i_1 ∈ range 2, cost k i_1 * (tpair k i_1 φ i j * tpair k i_1 φ i j) x) (cpair k φ i j)
  rw [X]
  --> ⊢ … ≤ (wI ⋯) ((φ + 2 • (Og (chi k) i φ + Og (chi k) j φ)) * φ)
  refine ((((((HI.sum _ fun _ _ => HI.sum _ fun _ _ => HI.sum _ fun _ _ => HI.sum _ fun _ _ => (Ex_hi _ _).mul _).add ((((B i j).add (B j i)).add C).mul 2)).sub
    (HI.sum _ fun a _ => HI.sum _ fun b _ => (Z i j a b).mul _)).sub (HI.sum _ fun a _ => HI.sum _ fun b _ => (Z j i a b).mul _)).add
    ((U (Ex_hi μ5 (φ * φ)) (fun x => Ex_hi _ (s x * s x)) fun _ _ => rfl).mul _)).add (U (Ex_hi _ _) (fun x => KI_hi 1 (s x * s x)) fun x p => ?_)).le
    (U (wI_hi _ _) (fun x => CI_hi ((s x + (2:ℝ) • ∑ a ∈ range m, (ten (chB k a) (sl j x (an μ0 i (oB a) φ)) + ten (sl i x (an μ0 j (oB a) φ)) (chB k a))) * s x)) fun x p => ?_) fun x =>
    le_of_eq_of_le ?_ (pair_ineq H hk (s x) (fun a => sl j x (an μ0 i (oB a) φ)) (fun a => sl i x (an μ0 j (oB a) φ)) (fun _ _ => by rw [A, an_apply])
      (fun _ _ => by rw [A, ← an_comm μ0 n, an_apply]) (fun a => an μ0 j (oB a.2) (an μ0 i (oB a.1) φ) x) fun _ _ => A _ _ _)
  --> x : Cf;  p : Space × Space
  --> ⊢ ker 1 (‖p.1 - p.2‖ ^ 2) * (s x * s x) p = … (update (update x j p.2) i p.1)
  · simp [s, kerB_apply, n.symm]
  --> x : Cf;  p : Space × Space
  --> ⊢ 1 / ‖p.1 - p.2‖ * ((s x + 2 • ∑ a ∈ range m, ((ten (chB k a)) ((sl j x) (((an μ0 i) (oB a)) φ)) + (ten ((sl i x) (((an μ0 j) (oB a)) φ))) (chB k a))) * s x) p = 1 / ‖update (update x j p.2) i p.1 i - update (update x j p.2) i p.1 j‖ * … (update (update x j p.2) i p.1)
  · have this (f) : an μ0 j f φ (update (update x j p.2) i p.1) = an μ0 j f φ (update x i p.1) := by rw [update_comm n.symm, ind_an μ0]
    simp [s, Og, chB, n.symm, ind_an μ0 i _ φ _ p.1, this, sum_add_distrib, mul_comm (hat _ p.2)]
  --> x : Cf  ⊢ (long)
  refine congrArg₂ _ (congrArg₂ _ (congrArg₂ _ (congrArg₂ _ (congrArg₂ _ ?_ ?_) rfl) rfl) rfl) rfl
  --> ⊢ ∑ i_1 ∈ range M, ∑ i_2 ∈ range M, ∑ i_3 ∈ range M, ∑ i_4 ∈ range M, YF k i_1 i_2 i_3 i_4 * (((an μ0 j) (oB i_2)) (((an μ0 i) (oB i_1)) φ) * ((an μ0 j) (oB i_4)) (((an μ0 i) (oB i_3)) φ)) x = bf PM (unc (YF k)) (fun a => (((an μ0 j) (oB a.2)) (((an μ0 i) (oB a.1)) φ)) x) fun a => (((an μ0 j) (oB a.2)) (((an μ0 i) (oB a.1)) φ)) x
  · simp only [bf, sum_PM, unc]; /-> ⊢ ∑ x_1 ∈ range M, ∑ x_2 ∈ range M, ∑ x_3 ∈ range M, ∑ x_4 ∈ range M, YF k x_1 x_2 x_3 x_4 * (((an μ0 j) (oB x_2)) (((an μ0 i) (oB x_1)) φ) * ((an μ0 j) (oB x_4)) (((an μ0 i) (oB x_3)) φ)) x = ∑ x_1 ∈ range M, ∑ x_2 ∈ range M, ∑ x_3 ∈ range M, ∑ x_4 ∈ range M, (((an μ0 j) (oB x_2)) (((an μ0 i) (oB x_1)) φ)) x * YF k x_1 x_2 x_3 x_4 * (((an μ0 j) (oB x_4)) (((an μ0 i) (oB x_3)) φ)) x -/ exact sum2_congr fun _ _ _ _ => sum2_congr fun _ _ _ _ => by simp only [BoundedContinuousFunction.mul_apply]; /-> x✝⁶ : x✝⁷ ∈ range M;  x✝⁴ : x✝⁵ ∈ range M;  x✝² : x✝³ ∈ range M;  x✝ : x✝¹ ∈ range M  ⊢ YF k x✝⁷ x✝⁵ x✝³ x✝¹ * ((((an μ0 j) (oB x✝⁵)) (((an μ0 i) (oB x✝⁷)) φ)) x * (((an μ0 j) (oB x✝¹)) (((an μ0 i) (oB x✝³)) φ)) x) = (((an μ0 j) (oB x✝⁵)) (((an μ0 i) (oB x✝⁷)) φ)) x * YF k x✝⁷ x✝⁵ x✝³ x✝¹ * (((an μ0 j) (oB x✝¹)) (((an μ0 i) (oB x✝³)) φ)) x -/ ring
  · have this (e) : dot2 (ta k e) (fun a => an μ0 j (oB a.2) (an μ0 i (oB a.1) φ) x) = tpair k e φ i j x := by simp [dot2, sum_PM, tpair]
    simp only [this, A, an_comm μ0 n, ← tpair_comm k _ φ n, BoundedContinuousFunction.mul_apply, mul_left_comm (cc _ _), ← mul_sum, mul_add, sum_add_distrib, mul_left_comm (cost _ _)]

theorem KK_comm (k n l) : KK k n l = KK k l n := by simp only [KK, eq_comm (a := lab n), max_comm, min_comm]
theorem cost_eq (H : Facts) (k e f) : ∑ n ∈ range NC, ∑ l ∈ range NC, KK k n l * (cc e n * (cc f l * Ex μ0 (sB k n * sB k l))) = dl e f (cost k e) := by
  unfold dl; split_ifs with h
  swap; /-> h : ¬e = f  ⊢ ∑ n ∈ range NC, ∑ l ∈ range NC, KK k n l * (cc e n * (cc f l * (Ex μ0) (sB k n * sB k l))) = 0 -/ · exact sum_eq_zero fun n _ => sum_eq_zero fun l _ => by unfold KK cc; /-> n : ℕ;  x✝¹ : n ∈ range NC;  l : ℕ;  x✝ : l ∈ range NC  ⊢ (if lab n = lab l then KT k (max n l) (min n l) else 0) * ((if lab n = e then cx n else 0) * ((if lab l = f then cx l else 0) * (Ex μ0) (sB k n * sB k l))) = 0 -/ split_ifs <;> first | omega | simp
  --> h : e = f
  --> ⊢ ∑ n ∈ range NC, ∑ l ∈ range NC, KK k n l * (cc e n * (cc f l * (Ex μ0) (sB k n * sB k l))) = cost k e
  subst h
  --> ⊢ ∑ n ∈ range NC, ∑ l ∈ range NC, KK k n l * (cc e n * (cc e l * (Ex μ0) (sB k n * sB k l))) = cost k e
  let u (n l) := Σₘ p, XS k n p * XO l p
  have a (n l) : Ex μ0 (sB k n * sB k l) = gg (NX + n) (NX + l) 4 / 4 + (Σₘ p, XS k n p * XW k l p) + (u l n / 2 - u n l / 2) := by
    have s (n) : sB k n = hat ((1 / 2 : ℝ) • GG (NX + n) + Σₘ p, XS k n p • orb p) := by simp [sB, gh, oB]
    have o (n p) : ip (GG (NX + n)) (orb p) = XO n p := by simp only [orb, lcr, ip_GG]; /-> ⊢ ∑ x ∈ range M, CO p x * gg (NX + n) x 4 = XO n p -/ rfl
    have : ip (Σₘ p, XS k n p • orb p) (Σₘ p, XS k l p • orb p) = Σₘ p, XS k n p * XS k l p := by
      rw [lc2]; /-> ⊢ ∑ a ∈ range M, ∑ b ∈ range M, XS k n a * (ip (orb a)) (orb b) * XS k l b = ∑ p ∈ range M, XS k n p * XS k l p -/ exact sr fun p hp => by rw [sr fun q hq => by rw [orb_on H hp hq]]; /-> p : ℕ;  hp : p < M  ⊢ ∑ a ∈ range M, XS k n p * dl p a 1 * XS k l a = XS k n p * XS k l p -/ simp [dl, hp]
    rw [s, s, J_hat]; simp only [map_add, LinearMap.add_apply, this, map_smul, LinearMap.smul_apply, ip_comm (Finset.sum _ _) (GG _)]
    --> ⊢ (1 / 2) • ((1 / 2) • (ip (GG (NX + n))) (GG (NX + l)) + (ip (GG (NX + l))) (∑ p ∈ range M, XS k n p • orb p)) + ((1 / 2) • (ip (GG (NX + n))) (∑ p ∈ range M, XS k l p • orb p) + ∑ p ∈ range M, XS k n p * XS k l p) = …
    simp only [lcr, o, ip_GG, u, XW, mul_add, sum_add_distrib, smul_eq_mul]; /-> ⊢ 1 / 2 * (1 / 2 * gg (NX + n) (NX + l) 4) + 1 / 2 * ∑ x ∈ range M, XS k n x * XO l x + (1 / 2 * ∑ x ∈ range M, XS k l x * XO n x + ∑ p ∈ range M, XS k n p * XS k l p) = gg (NX + n) (NX + l) 4 / 4 + (∑ p ∈ range M, XS k n p * XS k l p + ∑ x ∈ range M, XS k n x * XO l x) + ((∑ p ∈ range M, XS k l p * XO n p) / 2 - (∑ p ∈ range M, XS k n p * XO l p) / 2) -/ ring
  have b : ∑ n ∈ range NC, ∑ l ∈ range NC, KK k n l * (cc e n * (cc e l * (u l n / 2 - u n l / 2))) = 0 := by
    simp only [mul_sub, sum_sub_distrib]; rw [sub_eq_zero, sum_comm]; /-> ⊢ ∑ y ∈ range NC, ∑ x ∈ range NC, KK k x y * (cc e x * (cc e y * (u y x / 2))) = ∑ x ∈ range NC, ∑ x_1 ∈ range NC, KK k x x_1 * (cc e x * (cc e x_1 * (u x x_1 / 2))) -/ exact sum2_congr fun _ _ _ _ => by rw [KK_comm]; /-> x✝² : x✝³ ∈ range NC;  x✝ : x✝¹ ∈ range NC  ⊢ KK k x✝³ x✝¹ * (cc e x✝¹ * (cc e x✝³ * (u x✝³ x✝¹ / 2))) = KK k x✝³ x✝¹ * (cc e x✝³ * (cc e x✝¹ * (u x✝³ x✝¹ / 2))) -/ ring
  rw [← sub_zero (Finset.sum _ _), ← b, ← sum_sub_distrib]; refine sr fun n _ => ?_
  --> n : ℕ;  x✝ : n < NC
  --> ⊢ … - ∑ l ∈ range NC, KK k n l * (cc e n * (cc e l * (u l n / 2 - u n l / 2))) = if lab n = e then XK k n else 0
  split_ifs with h
  --> h : lab n = e
  --> ⊢ ∑ l ∈ range NC, KK k n l * (cc e n * (cc e l * (Ex μ0) (sB k n * sB k l))) - ∑ l ∈ range NC, KK k n l * (cc e n * (cc e l * (u l n / 2 - u n l / 2))) = XK k n
  · rw [← sum_sub_distrib]; /-> ⊢ ∑ x ∈ range NC, (KK k n x * (cc e n * (cc e x * (Ex μ0) (sB k n * sB k x))) - KK k n x * (cc e n * (cc e x * (u x n / 2 - u n x / 2)))) = XK k n -/ exact sr fun l _ => by simp only [a, cc, h, if_true, eq_comm (a := e)]; /-> l : ℕ;  x✝ : l < NC  ⊢ KK k n l * (cx n * ((if lab l = e then cx l else 0) * (gg (NX + n) (NX + l) 4 / 4 + ∑ p ∈ range M, XS k n p * XW k l p + (u l n / 2 - u n l / 2)))) - KK k n l * (cx n * ((if lab l = e then cx l else 0) * (u l n / 2 - u n l / 2))) = if lab l = e then cx n * KK k n l * cx l * (gg (NX + n) (NX + l) 4 / 4 + ∑ p ∈ range M, XS k n p * XW k l p) else 0 -/ split_ifs <;> ring
  --> h : ¬lab n = e
  --> ⊢ ∑ l ∈ range NC, KK k n l * (cc e n * (cc e l * (Ex μ0) (sB k n * sB k l))) - ∑ l ∈ range NC, KK k n l * (cc e n * (cc e l * (u l n / 2 - u n l / 2))) = 0
  · simp [cc, h]
def tvec (k : ℕ) (φ : Bc Cf) (i j : Fin 5) (n : ℕ) : Bc Cf := ∑ e ∈ range 2, cc e n • (on1 j (sB k n) * tpair k e φ i j)
theorem tpair_ind (k e φ i j) : Ind j (tpair k e φ i j) := fun x y => by simp [tpair, ind_an μ0 j _ _ x y]
theorem tvec_le (H : Facts) {k} (hk : k < 2) {φ : Bc Cf} (P : Pauli 3 φ) (i) :
    ∑ n ∈ range NC, ∑ l ∈ range NC, KK k n l * E5 ((∑ j ∈ univ.erase i, tvec k φ i j n) * ∑ j ∈ univ.erase i, tvec k φ i j l) ≤ ∑ j ∈ univ.erase i, cpair k φ i j := by
  simp only [sum_mul_sum (univ.erase i), map_sum E5, mul_sum _ _ (KK _ _ _), sum_comm (s := range NC) (t := univ.erase i)]
  --> ⊢ ∑ x ∈ univ.erase i, ∑ y ∈ univ.erase i, ∑ x_1 ∈ range NC, ∑ x_2 ∈ range NC, KK k x_1 x_2 * E5 (tvec k φ i x x_1 * tvec k φ i y x_2) ≤ ∑ j ∈ univ.erase i, cpair k φ i j
  refine sum_le_sum fun j hj => (sum_le_sum (g := fun l => if j = l then cpair k φ i j else 0) fun l hl => ?_).trans_eq (by rw [sum_ite_eq, if_pos hj])
  --> j : Fin 5;  hj : j ∈ univ.erase i;  l : Fin 5;  hl : l ∈ univ.erase i
  --> ⊢ ∑ x ∈ range NC, ∑ x_1 ∈ range NC, KK k x x_1 * E5 (tvec k φ i j x * tvec k φ i l x_1) ≤ if j = l then cpair k φ i j else 0
  simp only [tvec, sum_mul_sum, smul_mul_smul_comm, map_sum E5, map_smul, smul_eq_mul, mul_sum _ _ (KK _ _ _), sum_comm (s := range NC) (t := range 2)]
  --> ⊢ ∑ x ∈ range 2, ∑ y ∈ range 2, ∑ x_1 ∈ range NC, ∑ x_2 ∈ range NC, KK k x_1 x_2 * (cc x x_1 * cc y x_2 * E5 ((on1 j) (sB k x_1) * tpair k x φ i j * ((on1 l) (sB k x_2) * tpair k y φ i l))) ≤ if j = l then cpair k φ i j else 0
  split_ifs with n
  --> n : j = l  ⊢ … ≤ cpair k φ i j
  · subst n; refine (sr fun e he => ?_).le
    --> hl : j ∈ univ.erase i;  e : ℕ;  he : e < 2
    --> ⊢ ∑ y ∈ range 2, ∑ x ∈ range NC, ∑ x_1 ∈ range NC, KK k x x_1 * (cc e x * cc y x_1 * E5 ((on1 j) (sB k x) * tpair k e φ i j * ((on1 j) (sB k x_1) * tpair k y φ i j))) = cost k e * E5 (tpair k e φ i j * tpair k e φ i j)
    have this (f a b) : E5 (on1 j a * tpair k e φ i j * (on1 j b * tpair k f φ i j)) = Ex μ0 (a * b) * E5 (tpair k e φ i j * tpair k f φ i j) := by
      rw [an_adj μ0 (tpair_ind _ _ _ _ _), an_on1 μ0 (tpair_ind _ _ _ _ _)]; /-> ⊢ (Ex (pw μ0 (Fin 5))) (tpair k e φ i j * (Ex μ0) (a * b) • tpair k f φ i j) = … -/ simp [mul_smul_comm]
    have c := cost_eq H k e
    --> c : ∀ (f : ℕ), ∑ n ∈ range NC, ∑ l ∈ range NC, KK k n l * (cc e n * (cc f l * (Ex μ0) (sB k n * sB k l))) = dl e f (cost k e)
    simp only [this]; simp only [← mul_assoc, ← sum_mul] at c ⊢; simp only [c]; /-> c : ∀ (f : ℕ), ∑ x ∈ range NC, ∑ x_1 ∈ range NC, KK k x x_1 * cc e x * cc f x_1 * (Ex μ0) (sB k x * sB k x_1) = dl e f (cost k e)  ⊢ ∑ x ∈ range 2, dl e x (cost k e) * E5 (tpair k e φ i j * tpair k x φ i j) = … -/ simp [dl, he]
  --> n : ¬j = l
  --> ⊢ ∑ x ∈ range 2, ∑ y ∈ range 2, ∑ x_1 ∈ range NC, ∑ x_2 ∈ range NC, KK k x_1 x_2 * (cc x x_1 * cc y x_2 * E5 ((on1 j) (sB k x_1) * tpair k x φ i j * ((on1 l) (sB k x_2) * tpair k y φ i l))) ≤ 0
  have sw (e a b) (h : a ≠ b) (s : a.1 < 3 ↔ b.1 < 3) (i j) : rl (Equiv.swap a b) (tpair k e φ i j) = -tpair k e φ (Equiv.swap a b i) (Equiv.swap a b j) := by
    have : rl (Equiv.swap a b) φ = -φ := by ext x; /-> x : Fin 5 → Space  ⊢ ((rl ⇑(Equiv.swap a b)) φ) x = (-φ) x -/ exact P a b h s x
    simp only [tpair, map_sum, map_smul, an_rl μ0 (Equiv.injective _), this, map_neg, smul_neg, sum_neg_distrib]
  have z (e j) (h : j ≠ i) (s : j.1 < 3 ↔ i.1 < 3) : tpair k e φ i j = 0 := by
    have a := tpair_ind k e φ j i
    --> a : Ind i (tpair k e φ j i)
    have b := sw e j i h s i j
    --> b : (rl ⇑(Equiv.swap j i)) (tpair k e φ i j) = -tpair k e φ ((Equiv.swap j i) i) ((Equiv.swap j i) j)
    rw [Equiv.swap_apply_left, Equiv.swap_apply_right] at b; rw [tpair_comm _ _ _ h] at a b
    --> a : Ind i (tpair k e φ i j);  b : (rl ⇑(Equiv.swap j i)) (tpair k e φ i j) = -tpair k e φ i j
    ext x; have c := congrArg (· x) b
    --> x : Cf;  c : ((rl ⇑(Equiv.swap j i)) (tpair k e φ i j)) x = (-tpair k e φ i j) x
    --> ⊢ (tpair k e φ i j) x = 0 x
    simpa [Equiv.comp_swap_eq_update, a _ _, tpair_ind k e φ i j _ _, CharZero.eq_neg_self_iff] using c
  have ji := ne_of_mem_erase hj
  --> ji : j ≠ i
  have li := ne_of_mem_erase hl
  --> li : l ≠ i
  by_cases s1 : j.1 < 3 ↔ i.1 < 3
  --> s1 : ↑j < 3 ↔ ↑i < 3
  · simp [z _ j ji s1]
  --> s1 : ¬(↑j < 3 ↔ ↑i < 3)
  by_cases s2 : l.1 < 3 ↔ i.1 < 3
  --> s2 : ↑l < 3 ↔ ↑i < 3
  · simp [z _ l li s2]
  --> s2 : ¬(↑l < 3 ↔ ↑i < 3)
  refine sum_nonpos fun e _ => sum_nonpos fun f _ => ?_
  --> e : ℕ;  x✝¹ : e ∈ range 2;  f : ℕ;  x✝ : f ∈ range 2
  --> ⊢ ∑ x ∈ range NC, ∑ x_1 ∈ range NC, KK k x x_1 * (cc e x * cc f x_1 * E5 ((on1 j) (sB k x) * tpair k e φ i j * ((on1 l) (sB k x_1) * tpair k f φ i l))) ≤ 0
  obtain h | rfl := ne_or_eq e f
  --> h : e ≠ f
  · exact sum_nonpos fun n _ => sum_nonpos fun l _ => by unfold KK cc; /-> hl : l✝ ∈ univ.erase i;  n✝ : ¬j = l✝;  li : l✝ ≠ i;  s2 : ¬(↑l✝ < 3 ↔ ↑i < 3);  n : ℕ;  x✝¹ : n ∈ range NC;  l : ℕ;  x✝ : l ∈ range NC  ⊢ (if lab n = lab l then KT k (max n l) (min n l) else 0) * (((if lab n = e then cx n else 0) * if lab l = f then cx l else 0) * E5 ((on1 j) (sB k n) * tpair k e φ i j * ((on1 l✝) (sB k l) * tpair k f φ i l✝))) ≤ 0 -/ split_ifs <;> first | omega | simp
  --> ⊢ ∑ x ∈ range NC, ∑ x_1 ∈ range NC, KK k x x_1 * (cc e x * cc e x_1 * E5 ((on1 j) (sB k x) * tpair k e φ i j * ((on1 l) (sB k x_1) * tpair k e φ i l))) ≤ 0
  have this (a b) : E5 (on1 j a * tpair k e φ i j * (on1 l b * tpair k e φ i l)) = -E5 (an μ0 l a (tpair k e φ i j) * an μ0 l b (tpair k e φ i j)) := by
    have c : rl (Equiv.swap j l) (an μ0 l a (tpair k e φ i j)) = an μ0 l a (tpair k e φ i j) := by
      ext x; /-> x : Fin 5 → Space  ⊢ ((rl ⇑(Equiv.swap j l)) (((an μ0 l) a) (tpair k e φ i j))) x = (((an μ0 l) a) (tpair k e φ i j)) x -/ simp only [rl_apply, Equiv.comp_swap_eq_update, ind_an μ0 l _ _ _ _, (tpair_ind k e φ i j).an μ0 l a _ _]
    rw [an_rl μ0 (Equiv.injective _), sw e j l n (by tauto), Equiv.swap_apply_left, Equiv.swap_apply_right, Equiv.swap_apply_of_ne_of_ne ji.symm li.symm, map_neg] at c
    --> c : -((an μ0 j) a) (tpair k e φ i l) = ((an μ0 l) a) (tpair k e φ i j)
    rw [an_adj μ0 (tpair_ind _ _ _ _ _), an_mul μ0 (ind_on1 (Ne.symm n) _), mul_comm, an_adj μ0 ((tpair_ind _ _ _ _ _).an μ0 _ _), ← c, ← map_neg]; congr 1; /-> ⊢ ((an μ0 j) a) (tpair k e φ i l) * ((an μ0 l) b) (tpair k e φ i j) = -(-((an μ0 j) a) (tpair k e φ i l) * ((an μ0 l) b) (tpair k e φ i j)) -/ ring
  have K : PSD (range NC) (KK k) := fun t => by simpa [bf] using one_body H hk 0 t
  have g := K.gram ((LinearMap.mul ℝ _).compr₂ E5) (fun a b => congrArg E5 (mul_comm a b)) (Ex_sq _) fun n => cc e n • an μ0 l (sB k n) (tpair k e φ i j)
  --> g : 0 ≤ ∑ a ∈ range NC, ∑ b ∈ range NC, KK k a b * (((LinearMap.mul ℝ (Bc Cf)).compr₂ E5) (cc e a • ((an μ0 l) (sB k a)) (tpair k e φ i j))) (cc e b • ((an μ0 l) (sB k b)) (tpair k e φ i j))
  simp only [this, mul_neg, sum_neg_distrib, neg_nonpos]; /-> ⊢ 0 ≤ ∑ x ∈ range NC, ∑ x_1 ∈ range NC, KK k x x_1 * (cc e x * cc e x_1 * E5 (((an μ0 l) (sB k x)) (tpair k e φ i j) * ((an μ0 l) (sB k x_1)) (tpair k e φ i j))) -/ exact g.trans_eq (sum2_congr fun _ _ _ _ => congrArg _ (by simp; /-> x✝² : x✝³ ∈ range NC;  x✝ : x✝¹ ∈ range NC  ⊢ cc e x✝¹ * (cc e x✝³ * E5 (((an μ0 l) (sB k x✝³)) (tpair k e φ i j) * ((an μ0 l) (sB k x✝¹)) (tpair k e φ i j))) = cc e x✝³ * cc e x✝¹ * E5 (((an μ0 l) (sB k x✝³)) (tpair k e φ i j) * ((an μ0 l) (sB k x✝¹)) (tpair k e φ i j)) -/ ring))

theorem nq_cond (H : Facts) (φ : Bc Cf) {i j} (n : i ≠ j) : (Σₘ a, E5 (an μ0 i (oB a) φ * an μ0 i (oB a) φ)) + (Σₘ a, E5 (an μ0 j (oB a) φ * an μ0 j (oB a) φ)) ≤
    E5 (φ * φ) + Σₘ a b, E5 (an μ0 j (oB b) (an μ0 i (oB a) φ) * an μ0 j (oB b) (an μ0 i (oB a) φ)) := by
  let Q (i) (φ : Bc Cf) := φ - Σₘ a, on1 i (oB a) * an μ0 i (oB a) φ
  have A (i φ ψ) : E5 (Q i φ * ψ) = E5 (φ * ψ) - Σₘ a, E5 (an μ0 i (oB a) φ * an μ0 i (oB a) ψ) := by
    simp only [Q, sub_mul, map_sub, sum_mul, map_sum, an_adj μ0 (ind_an μ0 _ _ _)]
  have B (i φ) : E5 (Q i φ * Q i φ) = E5 (φ * φ) - Σₘ a, E5 (an μ0 i (oB a) φ * an μ0 i (oB a) φ) := by
    rw [A, mul_comm, A, sub_eq_self]; refine sum_eq_zero fun a h => ?_
    --> a : ℕ;  h : a ∈ range M  ⊢ E5 (((an μ0 i) (oB a)) φ * ((an μ0 i) (oB a)) (Q i φ)) = 0
    simp only [Q, map_sub (an μ0 i _), map_sum, an_on1 μ0 (ind_an μ0 _ _ _)]
    --> ⊢ E5 (((an μ0 i) (oB a)) φ * (((an μ0 i) (oB a)) φ - ∑ x ∈ range M, (Ex μ0) (oB a * oB x) • ((an μ0 i) (oB x)) φ)) = 0
    rw [sr fun b k => by rw [oB_on H (mem_range.1 h) k]]; /-> ⊢ E5 (((an μ0 i) (oB a)) φ * (((an μ0 i) (oB a)) φ - ∑ a_1 ∈ range M, dl a a_1 1 • ((an μ0 i) (oB a_1)) φ)) = 0 -/ simp only [dl, ite_smul, zero_smul, one_smul, sum_ite_eq, if_pos h, sub_self, mul_zero, map_zero]
  have C (f) : an μ0 i f (Q j φ) = Q j (an μ0 i f φ) := by simp only [Q, map_sub, map_sum, an_mul μ0 (ind_on1 n.symm _), an_comm μ0 n]
  have := (Ex_sq μ5 _).trans_eq (B i (Q j φ))
  --> this : 0 ≤ E5 (Q j φ * Q j φ) - ∑ a ∈ range M, E5 (((an μ0 i) (oB a)) (Q j φ) * ((an μ0 i) (oB a)) (Q j φ))
  simp only [C, B, sum_sub_distrib] at this; /-> this : 0 ≤ E5 (φ * φ) - ∑ x ∈ range M, E5 (((an μ0 j) (oB x)) φ * ((an μ0 j) (oB x)) φ) - (∑ x ∈ range M, E5 (((an μ0 i) (oB x)) φ * ((an μ0 i) (oB x)) φ) - ∑ x ∈ range M, ∑ x_1 ∈ range M, E5 (((an μ0 j) (oB x_1)) (((an μ0 i) (oB x)) φ) * ((an μ0 j) (oB x_1)) (((an μ0 i) (oB x)) φ))) -/ linarith

end
end
section
theorem sum_er (u : Fin 5 → ℝ) (i) : ∑ j ∈ univ.erase i, u j = ∑ j, if i = j then 0 else u j := by rw [← filter_ne, sum_filter]; /-> ⊢ (∑ a, if i ≠ a then u a else 0) = ∑ j, if i = j then 0 else u j -/ simp
theorem sos5 (H : Facts) {k} (hk : k < 2) {φ : Bc Cf} (P : Pauli 3 φ) (n1 : E5 (φ * φ) = 1) :
    -Z0 k ≤ (∑ i, Σₘ a b, XX k a b * E5 (an μ0 i (oB a) φ * an μ0 i (oB b) φ)) - 4 * (∑ i, Σₘ a b, PN k a b * E5 (an μ0 i (oB a) φ * an μ0 i (oB b) φ)) +
      1 / 2 * ∑ i, ∑ j ∈ univ.erase i, Σₘ a b c d, YF k a b c d * E5 (an μ0 j (oB b) (an μ0 i (oB a) φ) * an μ0 j (oB d) (an μ0 i (oB c) φ)) := by
  obtain ⟨Ψ, S, w, w0, a0, a1, a2⟩ := exists_fock μ0 P
  --> Ψ : Fk;  S : Sec 5 Ψ;  w : ℝ;  w0 : w > 0
  --> a0 : ((fB μ0) Ψ) Ψ = w * (120 * (Ex (pw μ0 (Fin 5))) (φ * φ))
  --> a1 : ∀ (f g : Bc Space), ∑ s, ((fB μ0) ((fA μ0 4 f s) Ψ)) ((fA μ0 4 g s) Ψ) = 2 * (w * (24 * gam1 μ0 φ f g))
  --> a2 : ∀ (f g f' g' : Bc Space), ∑ s, ∑ t, ((fB μ0) ((fA μ0 3 g t) ((fA μ0 4 f s) Ψ))) ((fA μ0 3 g' t) ((fA μ0 4 f' s) Ψ)) = 4 * (w * (6 * gam2 μ0 φ f g f' g'))
  obtain ⟨K, k1, k2, k3⟩ : ∃ K : CAR Fk, K.S 5 Ψ ∧ (∀ n F G, K.B n F G = 1 / (32 * w) * 2 ^ n / n.factorial * fB μ0 F G) ∧ ∀ n p s F, K.a n p s F = fA μ0 n (oB p) s F :=
    ⟨fock μ0 oB (fun p hp q hq => oB_on H hp hq) (1 / (32 * w)) (by positivity), S, fun _ _ _ => rfl, fun _ _ _ _ => rfl⟩
  have g (f g f' g') : gam2 μ0 φ f g f' g' = ∑ i, ∑ j ∈ univ.erase i, E5 (an μ0 j g (an μ0 i f φ) * an μ0 j g' (an μ0 i f' φ)) := by simp only [gam2, sum_er]
  have s := sos K k1 (by rw [k2, a0, n1]; simp [Nat.factorial]; field_simp; /-> ⊢ 2 ^ 5 = 32 -/ norm_num)
    (γ := fun p q => gam1 μ0 φ (oB p) (oB q)) (Γ := fun p q r s => gam2 μ0 φ (oB p) (oB q) (oB r) (oB s))
    (fun p q => by simp only [k2, k3, ← mul_sum]; rw [a1]; simp [Nat.factorial]; field_simp; /-> p q : ℕ  ⊢ gam1 μ0 φ (oB p) (oB q) * 32 = gam1 μ0 φ (oB p) (oB q) * 2 ^ 5 -/ ring)
    (fun p q r s => by simp only [k2, k3, ← mul_sum]; rw [a2]; simp [Nat.factorial]; field_simp; ring) H hk (by
      --> ⊢ 0 ≤ 20 - 8 * ∑ x ∈ range M, gam1 μ0 φ (oB x) (oB x) + ∑ a ∈ range M, ∑ b ∈ range M, gam2 μ0 φ (oB a) (oB b) (oB a) (oB b)
      have A (u : Fin 5 → ℝ) (v : Fin 5 → Fin 5 → ℝ) (h : ∀ i j, i ≠ j → u i + u j ≤ 1 + v i j) : 0 ≤ 20 - 8 * ∑ i, u i + ∑ i, ∑ j ∈ univ.erase i, v i j := by
        have := sum_le_sum (s := univ) fun i _ => sum_le_sum (s := univ.erase i) fun j n => h i j (ne_of_mem_erase n).symm
        --> this : ∑ i, ∑ i_1 ∈ univ.erase i, (u i + u i_1) ≤ ∑ i, ∑ i_1 ∈ univ.erase i, (1 + v i i_1)
        simp only [sum_er, Fin.sum_univ_five, Fin.reduceEq, if_true, if_false] at this ⊢; /-> ⊢ 0 ≤ 20 - 8 * (u 0 + u 1 + u 2 + u 3 + u 4) + (0 + v 0 1 + v 0 2 + v 0 3 + v 0 4 + (v 1 0 + 0 + v 1 2 + v 1 3 + v 1 4) + (v 2 0 + v 2 1 + 0 + v 2 3 + v 2 4) + (v 3 0 + v 3 1 + v 3 2 + 0 + v 3 4) + (v 4 0 + v 4 1 + v 4 2 + v 4 3 + 0)) -/ linarith only [this]
      simp only [gam1, g, sum_comm (s := range M) (t := (univ : Finset (Fin 5))), fun i : Fin 5 => @sum_comm _ ℝ _ _ (range M) (univ.erase i)]
      --> ⊢ 0 ≤ 20 - 8 * ∑ y, ∑ x ∈ range M, (Ex (pw μ0 (Fin 5))) (((an μ0 y) (oB x)) φ * ((an μ0 y) (oB x)) φ) + ∑ x, ∑ y ∈ univ.erase x, ∑ x_1 ∈ range M, ∑ x_2 ∈ range M, E5 (((an μ0 y) (oB x_2)) (((an μ0 x) (oB x_1)) φ) * ((an μ0 y) (oB x_2)) (((an μ0 x) (oB x_1)) φ))
      exact A _ _ fun i j n => n1 ▸ nq_cond H φ n)
  --> s : -Z0 k ≤ ∑ a ∈ range M, ∑ b ∈ range M, XX k a b * gam1 μ0 φ (oB a) (oB b) - 4 * ∑ a ∈ range M, ∑ b ∈ range M, PN k a b * gam1 μ0 φ (oB a) (oB b) + 1 / 2 * ∑ a ∈ range M, ∑ b ∈ range M, ∑ c ∈ range M, ∑ d ∈ range M, YF k a b c d * gam2 μ0 φ (oB a) (oB b) (oB c) (oB d)
  simp only [gam1, g, mul_sum _ _ (XX _ _ _), mul_sum _ _ (PN _ _ _), mul_sum _ _ (YF _ _ _ _ _), sum_comm (s := range M) (t := (univ : Finset (Fin 5))),
    fun i : Fin 5 => @sum_comm _ ℝ _ _ (range M) (univ.erase i)] at s
  exact s
theorem assemble {X N B K T V W A : Fin 5 → ℝ} {Y b c w v : Fin 5 → Fin 5 → ℝ} {z u e l : ℝ}
    (s : z ≤ ∑ i, X i - 4 * ∑ i, N i + 1 / 2 * ∑ i, ∑ j ∈ univ.erase i, Y i j)
    (o : ∀ i, X i - 2 * B i - K i ≤ T i - V i + W i + l * A i - u * 1) (t : ∀ i, K i ≤ ∑ j ∈ univ.erase i, c i j) (hb : ∀ i, B i = ∑ j ∈ univ.erase i, b i j)
    (p : ∀ i j, i ≠ j → Y i j + 2 * (b i j + b j i + c i j) - N i - N j + (cp - e0 - e) * 1 + w i j ≤ v i j)
    (hw : ∑ i, W i - WC * 1 ≤ 1 / 2 * ∑ i, ∑ j ∈ univ.erase i, (w i j + cp * 1)) (d : ∀ i, v i i = 0) :
    5 * u + EN - WC - 10 * (e0 + e) + z ≤ ∑ i, T i + (∑ i, (1 / 2 * ∑ j, v i j - V i) + EN * 1) + l * ∑ i, A i := by
  have o := sum_le_sum (s := univ) fun i _ => (sub_le_sub_left (t i) _).trans (o i)
  --> o : ∑ i, (X i - 2 * B i - ∑ j ∈ univ.erase i, c i j) ≤ ∑ i, (T i - V i + W i + l * A i - u * 1)
  have p := sum_le_sum (s := univ) fun i _ => sum_le_sum (s := univ.erase i) fun j n => p i j (ne_of_mem_erase n).symm
  --> p : ∑ i, ∑ i_1 ∈ univ.erase i, (Y i i_1 + 2 * (b i i_1 + b i_1 i + c i i_1) - N i - N i_1 + (cp - e0 - e) * 1 + w i i_1) ≤ ∑ i, ∑ i_1 ∈ univ.erase i, v i i_1
  simp only [hb, sum_er, Fin.sum_univ_five, Fin.reduceEq, if_true, if_false, d] at s o p hw ⊢; linarith only [s, o, p, hw]
theorem many_body (H : Facts) {k} (hk : k < 2) {F φ D} (h : Rp F φ D) (c : HasCompactSupport F) (P : Pauli 3 φ) (n1 : E5 (φ * φ) = 1) :
    low k ≤ KE D D + Vt (φ * φ) + 2 * (KE (xiD k φ D) D + Vt (xi k φ * φ)) + lam k * autocorrelation !₂[0, 1.5, 0] F := by
  have o := fun i => one_lift H hk h c i fun n => ∑ j ∈ univ.erase i, tvec k φ i j n
  have t := fun i => tvec_le H hk P i
  --> t : ∀ (i : Fin 5), ∑ n ∈ range NC, ∑ l ∈ range NC, KK k n l * E5 ((∑ j ∈ univ.erase i, tvec k φ i j n) * ∑ j ∈ univ.erase i, tvec k φ i j l) ≤ ∑ j ∈ univ.erase i, cpair k φ i j
  have b (i) : ∑ n ∈ range NC, E5 ((∑ j ∈ univ.erase i, tvec k φ i j n) * an μ0 i (gtB k n) φ) = ∑ j ∈ univ.erase i, bpair k φ i j := by
    simp only [tvec, sum_mul, map_sum E5, smul_mul_assoc, map_smul, an_adj μ0 (tpair_ind _ _ _ _ _)]; rw [sum_comm]; /-> ⊢ ∑ y ∈ univ.erase i, ∑ x ∈ range NC, ∑ x_1 ∈ range 2, cc x_1 x • (Ex (pw μ0 (Fin 5))) (tpair k x_1 φ i y * ((an μ0 y) (sB k x)) (((an μ0 i) (gtB k x)) φ)) = ∑ j ∈ univ.erase i, bpair k φ i j -/ exact sum_congr rfl fun _ _ => sum_comm
  have p := fun i j (n : i ≠ j) => pair_lift H hk φ n
  have W := ((HI.sum univ fun i _ => Ex_hi μ5 (on1 i WB * (φ * φ))).sub ((Ex_hi μ5 (φ * φ)).mul WC)).le ((HI.sum univ fun i _ => HI.sum (univ.erase i) fun j _ =>
      (Ex_hi μ5 (pl (fun x : Cf => (x i, x j)) (by fun_prop) (kerB 1) * (φ * φ))).add ((Ex_hi μ5 (φ * φ)).mul cp)).mul (1 / 2)) fun x => by
    --> x : Cf
    --> ⊢ ∑ i, ((on1 i) WB * (φ * φ)) x - WC * (φ * φ) x ≤ 1 / 2 * ∑ i, ∑ i_1 ∈ univ.erase i, (((pl (fun x => (x i, x i_1)) ⋯) (kerB 1) * (φ * φ)) x + cp * (φ * φ) x)
    simp only [BoundedContinuousFunction.mul_apply, on1_apply, pl_apply, kerB_apply, ker1, ← add_mul, sub_add_cancel, ← sum_mul, ← sub_mul, ← mul_assoc (1 / 2 : ℝ)]
    --> ⊢ (∑ i, WB (x i) - WC) * (φ x * φ x) ≤ (1 / 2 * ∑ i, ∑ i_1 ∈ univ.erase i, wf (‖x i - x i_1‖ ^ 2)) * (φ x * φ x)
    exact mul_le_mul_of_nonneg_right (onsager H x) (mul_self_nonneg _)
  --> W : ∑ i, (Ex μ5) ((on1 i) WB * (φ * φ)) - WC * (Ex μ5) (φ * φ) ≤ 1 / 2 * ∑ i, ∑ i_1 ∈ univ.erase i, ((Ex μ5) ((pl (fun x => (x i, x i_1)) ⋯) (kerB 1) * (φ * φ)) + cp * (Ex μ5) (φ * φ))
  have z (i G) : wI (ve_int i i) G = 0 := by rw [← (wI_hi _ _).2]; /-> ⊢ ∫ (x : Cf), (fun x => 1 / ‖x i - x i‖ * G x) x ∂μ5 = 0 -/ simp
  have x : E5 ((φ + (2:ℝ) • xi k φ) * φ) = 1 := by
    have : E5 (xi k φ * φ) = 0 := by rw [xi, sum_mul, map_sum]; /-> ⊢ ∑ x, E5 (Og (chi k) x φ * φ) = 0 -/ exact sum_eq_zero fun i _ => Og_anti k _ (fun _ _ => rfl) _
    simp [add_mul, smul_mul_assoc, this, n1]
  rw [n1] at o p W
  --> W : ∑ i, (Ex μ5) ((on1 i) WB * (φ * φ)) - WC * 1 ≤ 1 / 2 * ∑ i, ∑ i_1 ∈ univ.erase i, (… + cp * 1)
  have v := Vt_eq ((φ + (2:ℝ) • xi k φ) * φ)
  --> v : Vt ((φ + 2 • xi k φ) * φ) = ∑ i, (1 / 2 * ∑ j, (wI ⋯) ((φ + 2 • xi k φ) * φ) - ∑ n ∈ range 3, ZN n * (wI ⋯) ((φ + 2 • xi k φ) * φ)) + EN * E5 ((φ + 2 • xi k φ) * φ)
  rw [x] at v
  --> v : Vt ((φ + 2 • xi k φ) * φ) = … + EN * 1
  refine (assemble (sos5 H hk P n1) o t b p W fun i => z i _).trans_eq (congrArg₂ _ ?_ rfl)
  --> ⊢ ∑ i, 1 / 2 * ∑ d, E5 ((D i d + 2 • xiD k φ D i d) * D i d) + (∑ i, (1 / 2 * ∑ j, (wI ⋯) ((φ + 2 • xi k φ) * φ) - ∑ n ∈ range 3, ZN n * (wI ⋯) ((φ + 2 • xi k φ) * φ)) + EN * 1) = …
  rw [← v]; simp only [KE, add_mul, smul_mul_assoc, map_add, map_smul, smul_eq_mul, sum_add_distrib, ← mul_sum]; /-> ⊢ 1 / 2 * (∑ x, ∑ x_1, E5 (D x x_1 * D x x_1) + 2 * ∑ i, ∑ i_1, E5 (xiD k φ D i i_1 * D i i_1)) + (Vt (φ * φ) + 2 * Vt (xi k φ * φ)) = 1 / 2 * ∑ i, ∑ d, E5 (D i d * D i d) + Vt (φ * φ) + 2 * (1 / 2 * ∑ i, ∑ d, E5 (xiD k φ D i d * D i d) + Vt (xi k φ * φ)) -/ ring
end
section
/-! ## Cutting off, and the hypervirial theorem -/
section
open Function
theorem Rp.cutoff {F φ D} (h : Rp F φ D) (P : Pauli 3 φ) (a b c : ℝ)
    (k : ∀ F φ D, Rp F φ D → HasCompactSupport F → Pauli 3 φ → 0 ≤ a * KE D D + b * Vt (φ * φ) + c * E5 (φ * φ)) : 0 ≤ a * KE D D + b * Vt (φ * φ) + c * E5 (φ * φ) := by
  let β : ContDiffBump (0 : Space) := ⟨1, 2, one_pos, one_lt_two⟩
  let χ (x : Cf) := ∏ i, β (x i)
  have sm : ContDiff ℝ ∞ χ := contDiff_prod fun i _ => β.contDiff.comp (contDiff_apply ℝ _ i)
  have cs : HasCompactSupport χ := .intro (isCompact_univ_pi fun _ => β.hasCompactSupport) fun x h => by
    --> x : Cf;  h : x ∉ Set.univ.pi fun x => tsupport ↑β  ⊢ χ x = 0
    obtain ⟨i, h⟩ := not_forall.1 (Set.mem_univ_pi.not.1 h)
    --> i : Fin 5;  h : x i ∉ tsupport ↑β
    exact prod_eq_zero (mem_univ i) (image_eq_zero_of_notMem_tsupport h)
  obtain ⟨X, x1⟩ := cpt_bc sm.continuous cs
  --> X : Bc Cf;  x1 : ∀ (x : Cf), X x = χ x
  choose Y y1 using fun i d => cpt_bc ((sm.continuous_fderiv (by simp)).clm_apply continuous_const) (cs.fderiv_apply ℝ (e5 i d))
  --> Y : Fin 5 → Fin 3 → Bc Cf
  --> y1 : ∀ (i : Fin 5) (d : Fin 3) (x : Cf), (Y i d) x = (fderiv ℝ χ x) (e5 i d)
  let Z (s : ℝ) := pl (fun x : Cf => s • x) (continuous_const_smul s)
  let D' (s : ℝ) : Dv := fun i d => Z s X * D i d + s • (Z s (Y i d) * φ)
  have C {V} (I : Integrable V μ5) (A B A' B') : Continuous fun s => wI I (Z s A * B * (Z s A' * B')) := by
    simp only [mul_mul_mul_comm _ B, ← map_mul]
    --> ⊢ Continuous fun s => (wI I) ((Z s) (A * A') * (B * B'))
    refine continuous_of_dominated (fun s => (bc_int I _).1) (fun s => .of_forall fun x => ?_) (I.norm.mul_const (‖A * A'‖ * ‖B * B'‖)) (.of_forall fun x => by simp [Z]; /-> x : Cf  ⊢ Continuous fun x_1 => V x * (A (x_1 • x) * A' (x_1 • x) * (B x * B' x)) -/ fun_prop)
    --> s : ℝ;  x : Cf  ⊢ ‖V x * ((Z s) (A * A') * (B * B')) x‖ ≤ ‖V x‖ * (‖A * A'‖ * ‖B * B'‖)
    rw [norm_mul, BoundedContinuousFunction.mul_apply, norm_mul]; gcongr
    --> ⊢ ‖((Z s) (A * A')) x‖ ≤ ‖A * A'‖
    exacts [(A * A').norm_coe_le_norm _, (B * B').norm_coe_le_norm _]
  have C' (A B A' B') : Continuous fun s => E5 (Z s A * B * (Z s A' * B')) := C _ _ _ _ _
  have K : Continuous fun s => KE (D' s) (D' s) := by
    simp only [KE, D', mul_add, add_mul, smul_mul_assoc, mul_smul_comm, map_add, map_smul]
    --> ⊢ Continuous fun s => ∑ x, 1 / 2 * ∑ x_1, (E5 ((Z s) X * D x x_1 * ((Z s) X * D x x_1)) + s • E5 ((Z s) (Y x x_1) * φ * ((Z s) X * D x x_1)) + s • (E5 ((Z s) X * D x x_1 * ((Z s) (Y x x_1) * φ)) + s • E5 ((Z s) (Y x x_1) * φ * ((Z s) (Y x x_1) * φ))))
    exact continuous_finset_sum _ fun i _ => (continuous_finset_sum _ fun d _ => ((C' ..).add (continuous_id.smul (C' ..))).add
      (continuous_id.smul ((C' ..).add (continuous_id.smul (C' ..))))).const_mul _
  have z : Z 0 X = 1 := by ext; /-> x✝ : Cf  ⊢ ((Z 0) X) x✝ = 1 x✝ -/ simp [Z, x1, χ, β.one_of_mem_closedBall (Metric.mem_closedBall_self β.rIn_pos.le)]
  have := ge_of_tendsto (b := 0) (((((K.const_mul a).add ((C pot_int X φ X φ).const_mul b)).add ((C' X φ X φ).const_mul c)).tendsto 0).mono_left (nhdsWithin_le_nhds (s := {0}ᶜ)))
    (eventually_nhdsWithin_of_forall fun s hs => by
      --> s : ℝ;  hs : s ∈ {0}ᶜ
      --> ⊢ 0 ≤ (((fun x => a * KE (D' x) (D' x)) + fun x => b * (wI pot_int) ((Z x) X * φ * ((Z x) X * φ))) + fun x => c * E5 ((Z x) X * φ * ((Z x) X * φ))) s
      have u : ContDiff ℝ ∞ fun x => χ (s • x) * F x := (sm.comp (contDiff_const_smul s)).mul h.sm
      refine k (fun x => χ (s • x) * F x) (Z s X * φ) (D' s) ⟨u, fun x => by simp [Z, x1, h.val, mul_assoc], fun i d x => ?_⟩ (cs.comp_smul hs).mul_right fun i j n e x => ?_
      --> i : Fin 5;  d : Fin 3;  x : Cf
      --> ⊢ (fderiv ℝ (fun x => χ (s • x) * F x) x) (e5 i d) = (D' s i d) x * Om x
      · have v := line_der u x (e5 i d) 0
        --> v : HasDerivAt (fun t => χ (s • (x + t • e5 i d)) * F (x + t • e5 i d)) ((fderiv ℝ (fun x => χ (s • x) * F x) (x + 0 • e5 i d)) (e5 i d)) 0
        simp only [smul_add, smul_comm s] at v
        --> v : HasDerivAt (fun t => χ (s • x + t • s • e5 i d) * F (x + t • e5 i d)) … 0
        have := v.unique ((line_der sm (s • x) (s • e5 i d) 0).fun_mul (line_der h.sm x (e5 i d) 0))
        --> this : (fderiv ℝ (fun x => χ (s • x) * F x) (x + 0 • e5 i d)) (e5 i d) = (fderiv ℝ χ (s • x + 0 • s • e5 i d)) (s • e5 i d) * F (x + 0 • e5 i d) + χ (s • x + 0 • s • e5 i d) * (fderiv ℝ F (x + 0 • e5 i d)) (e5 i d)
        simp only [zero_smul, add_zero] at this; rw [this, h.der, h.val]; simp [D', Z, x1, y1]; /-> this : (fderiv ℝ (fun x => χ (s • x) * F x) x) (e5 i d) = (fderiv ℝ χ (s • x)) (s • e5 i d) * F x + χ (s • x) * (fderiv ℝ F x) (e5 i d)  ⊢ s * (fderiv ℝ χ (s • x)) (e5 i d) * (φ x * Om x) + χ (s • x) * ((D i d) x * Om x) = (χ (s • x) * (D i d) x + s * ((fderiv ℝ χ (s • x)) (e5 i d) * φ x)) * Om x -/ ring
      --> i j : Fin 5;  n : i ≠ j;  e : ↑i < 3 ↔ ↑j < 3;  x : Fin 5 → Space
      --> ⊢ ((Z s) X * φ) (x ∘ ⇑(Equiv.swap i j)) = -((Z s) X * φ) x
      · simp [Z, P i j n e x, x1, χ, Equiv.prod_comp (Equiv.swap i j) fun i => β (s • x i)])
  --> this : 0 ≤ (((fun x => a * KE (D' x) (D' x)) + fun x => b * (wI pot_int) ((Z x) X * φ * ((Z x) X * φ))) + fun x => c * E5 ((Z x) X * φ * ((Z x) X * φ))) 0
  simpa [D', z, Vt] using this
theorem state_rp {F} (h : Mol.IsState F) : ∃ φ D, Rp F φ D ∧ Pauli 3 φ ∧ E5 (φ * φ) = 1 :=
  let ⟨φ, D, r⟩ := cpt_rp h.1 h.2.1; ⟨φ, D, r, r.pauli.1 h.2.2.1, r.norm ▸ h.2.2.2⟩
theorem Rp.lower {F φ D} (h : Rp F φ D) (P : Pauli 3 φ) {e : ℝ} (k : ∀ F, Mol.IsState F → e ≤ Mol.energy F) : e * E5 (φ * φ) ≤ KE D D + Vt (φ * φ) := by
  suffices 0 ≤ 1 * KE D D + 1 * Vt (φ * φ) + -e * E5 (φ * φ) by linarith
  refine h.cutoff P _ _ _ fun F φ D h c P => ?_
  --> h✝ : Rp F✝ φ✝ D✝;  P✝ : Pauli 3 ⇑φ✝;  c : HasCompactSupport F
  obtain z | z := (show 0 ≤ E5 (φ * φ) from Ex_sq _ _).eq_or_lt
  --> z : 0 = E5 (φ * φ)
  · have := (abs_le.1 (h.pot_le c)).1; rw [← z] at this ⊢; /-> this : -(KE D D / 2 + 9000 * 0) ≤ Vt (φ * φ) - EN * 0  ⊢ 0 ≤ 1 * KE D D + 1 * Vt (φ * φ) + -e * 0 -/ linarith [KE_nn D]
  --> z : 0 < E5 (φ * φ)
  obtain ⟨s, hs⟩ : ∃ s, s * s = (E5 (φ * φ))⁻¹ := ⟨_, mul_self_sqrt (by positivity)⟩
  have r : Rp (fun x => s * F x) (s • φ) fun i d => s • D i d := ⟨contDiff_const.mul h.sm, fun x => by simp [h.val, mul_assoc], fun i d x => by
    --> i : Fin 5;  d : Fin 3;  x : Cf  ⊢ (fderiv ℝ (fun x => s * F x) x) (e5 i d) = (s • D i d) x * Om x
    rw [fderiv_const_mul (h.sm.differentiable (by simp) x)]; /-> ⊢ (s • fderiv ℝ F x) (e5 i d) = (s • D i d) x * Om x -/ simp [h.der, mul_assoc]⟩
  have := k _ ⟨r.sm, c.mul_left, r.pauli.2 fun i j n e x => by simp [P i j n e x], by rw [r.norm, smul_mul_smul_comm, hs, map_smul]; /-> ⊢ (E5 (φ * φ))⁻¹ • E5 (φ * φ) = 1 -/ exact inv_mul_cancel₀ z.ne'⟩
  --> this : e ≤ Mol.energy fun x => s * F x
  simp only [r.energy, KE, smul_mul_smul_comm, hs, map_smul, smul_eq_mul, ← mul_sum] at this ⊢
  --> this : e ≤ 1 / 2 * ((E5 (φ * φ))⁻¹ * ∑ i, ∑ i_1, E5 (D i i_1 * D i i_1)) + (E5 (φ * φ))⁻¹ * Vt (φ * φ)
  --> ⊢ 0 ≤ 1 * (1 / 2 * ∑ i, ∑ d, E5 (D i d * D i d)) + 1 * Vt (φ * φ) + -e * E5 (φ * φ)
  rw [mul_left_comm, ← mul_add, le_inv_mul_iff₀ z] at this; /-> this : E5 (φ * φ) * e ≤ 1 / 2 * ∑ i, ∑ i_1, E5 (D i i_1 * D i i_1) + Vt (φ * φ) -/ linarith
theorem ground_le (F) (h : Mol.IsState F) : Mol.groundEnergy ≤ Mol.energy F := by
  refine csInf_le ⟨EN - 9000, ?_⟩ ⟨F, h, rfl⟩
  --> ⊢ EN - 9000 ∈ lowerBounds (Mol.energy '' {ψ | Mol.IsState ψ})
  rintro _ ⟨F, h, rfl⟩
  --> h✝ : Mol.IsState F✝;  h : F ∈ {ψ | Mol.IsState ψ}  ⊢ EN - 9000 ≤ Mol.energy F
  obtain ⟨φ, D, r, -, n⟩ := state_rp h
  --> φ : Bc Cf;  D : Dv;  r : Rp F φ D;  n : E5 (φ * φ) = 1
  have := (abs_le.1 (r.pot_le h.2.1)).1; rw [n] at this; /-> this : -(KE D D / 2 + 9000 * 1) ≤ Vt (φ * φ) - EN * 1 -/ linarith [KE_nn D, r.energy]

theorem Rp.part {F φ D} (h : Rp F φ D) (c : HasCompactSupport F) (i) (f g : Sw) : ∃ G, Rp G (on1 i (hat g) * an μ0 i (hat f) φ)
    fun j d => if i = j then on1 i (hat (dd d g)) * an μ0 i (hat f) φ else on1 i (hat g) * an μ0 i (hat f) (D j d) := by
  have V {G : Cf → ℝ} {ψ : Bc Cf} (e : ∀ x, G x = ψ x * Om x) (g : Sw) (x) : g (x i) * ∫ y, f y * G (update x i y) = (on1 i (hat g) * an μ0 i (hat f) ψ) x * Om x := by
    have := Om_upd x i (x i); rw [update_eq_self] at this
    --> this : Om x = om (x i) * Om' i x
    rw [(((mu0_hi.1 (Ex_hi μ0 (hat f * sl i x ψ))).mul (Om' i x)).cg (g := fun y => f y * G (update x i y)) (fun y => by simp [e, Om_upd, hat_apply]; field_simp [om_ne]) rfl).2]
    --> ⊢ g (x i) * (Om' i x * (Ex μ0) (hat f * (sl i x) ψ)) = ((on1 i) (hat g) * ((an μ0 i) (hat f)) ψ) x * Om x
    simp [this, an_apply, hat_apply]; /-> ⊢ … = g (x i) / om (x i) * (Ex μ0) (hat f * (sl i x) ψ) * (om (x i) * Om' i x) -/ field_simp [om_ne]
  have U : ContDiff ℝ ∞ fun p : Cf × Space => update p.1 i (-p.2) := contDiff_pi.2 fun j => by by_cases e : j = i <;> simp [e] <;> fun_prop
  have S : ContDiff ℝ ∞ fun x : Cf => ∫ y, f y * F (update x i y) := by
    have := contDiffOn_convolution_right_with_param (n := ⊤) (μ := volume) (ContinuousLinearMap.mul ℝ ℝ) (g := fun (x : Cf) y => F (update x i (-y))) isOpen_univ
      (c.image (f := fun x => -x i) (by fun_prop)) (fun x y _ n => image_eq_zero_of_notMem_tsupport fun m => n ⟨_, m, by simp⟩) f.continuous.locallyIntegrable (h.sm.comp U).contDiffOn
    --> this : ContDiffOn ℝ ∞ (fun q => MeasureTheory.convolution (⇑f) (fun y => F (update q.1 i (-y))) (ContinuousLinearMap.mul ℝ ℝ) volume q.2) (Set.univ ×ˢ Set.univ)
    rw [Set.univ_prod_univ, contDiffOn_univ] at this
    --> this : ContDiff ℝ ∞ fun q => …
    simpa [comp_def, MeasureTheory.convolution] using this.comp (contDiff_id.prodMk (contDiff_const (c := (0 : Space))))
  have T : ContDiff ℝ ∞ fun x : Cf => g (x i) * ∫ y, f y * F (update x i y) := ((g.smooth ⊤).comp (contDiff_apply ℝ _ i)).mul S
  refine ⟨_, T, V h.val g, fun j d x => ?_⟩
  --> j : Fin 5;  d : Fin 3;  x : Cf
  --> ⊢ (fderiv ℝ (fun x => g (x i) * ∫ (y : Space), f y * F (update x i y)) x) (e5 j d) = (if i = j then … else …) x * Om x
  have L := line_der T x (e5 j d) 0
  --> L : HasDerivAt (fun t => g ((x + t • e5 j d) i) * ∫ (y : Space), f y * F (update (x + t • e5 j d) i y)) ((fderiv ℝ (fun x => g (x i) * ∫ (y : Space), f y * F (update x i y)) (x + 0 • e5 j d)) (e5 j d)) 0
  rw [zero_smul, add_zero] at L; refine L.unique ?_
  --> L : HasDerivAt … ((fderiv ℝ … x) (e5 j d)) 0
  --> ⊢ HasDerivAt (fun t => g ((x + t • e5 j d) i) * ∫ (y : Space), f y * F (update (x + t • e5 j d) i y)) (… * Om x) 0
  split_ifs with e
  --> e : i = j  ⊢ HasDerivAt … (((on1 i) (hat ((dd d) g)) * ((an μ0 i) (hat f)) φ) x * Om x) 0
  · subst e; rw [← V h.val]
    --> L : HasDerivAt (fun t => g ((x + t • e5 i d) i) * ∫ (y : Space), f y * F (update (x + t • e5 i d) i y)) (… (e5 i d)) 0
    --> ⊢ HasDerivAt (fun t => g ((x + t • e5 i d) i) * ∫ (y : Space), f y * F (update (x + t • e5 i d) i y)) (((dd d) g) (x i) * ∫ (y : Space), f y * F (update x i y)) 0
    have this (t : ℝ) (y) : update (x + t • e5 i d) i y = update x i y := by funext j; /-> ⊢ update (x + t • e5 i d) i y j = update x i y j -/ by_cases e : j = i <;> simp [e5, e]
    simp only [this]; /-> ⊢ HasDerivAt (fun t => g ((x + t • e5 i d) i) * …) (((dd d) g) (x i) * ∫ (y : Space), f y * F (update x i y)) 0 -/ simpa [e5, dd_eq] using (sw_hasDeriv g (x i) (ev3 d) 0).mul_const (∫ y, f y * F (update x i y))
  --> e : ¬i = j  ⊢ HasDerivAt … (((on1 i) (hat g) * ((an μ0 i) (hat f)) (D j d)) x * Om x) 0
  have this (t : ℝ) (y) : update (x + t • e5 j d) i y = update x i y + t • e5 j d := by funext l; /-> l : Fin 5  ⊢ update (x + t • e5 j d) i y l = (update x i y + t • e5 j d) l -/ by_cases n : l = i <;> simp [e5, n, e]
  rw [← V (h.der j d)]; simp only [this, show ∀ t : ℝ, (x + t • e5 j d) i = x i by simp [e5, e]]
  --> ⊢ HasDerivAt (fun t => g (x i) * ∫ (y : Space), f y * F (update x i y + t • e5 j d)) (g (x i) * ∫ (y : Space), f y * (fderiv ℝ F (update x i y)) (e5 j d)) 0
  have c1 := (h.sm.continuous_fderiv (by simp)).clm_apply (continuous_const (y := e5 j d))
  --> c1 : Continuous fun x => (fderiv ℝ F x) (e5 j d)
  have c0 := h.sm.continuous
  --> c0 : Continuous F
  obtain ⟨A, a⟩ := c0.bounded_above_of_compact_support c
  --> A : ℝ;  a : ∀ (x : Cf), ‖F x‖ ≤ A
  obtain ⟨B, b⟩ := c1.bounded_above_of_compact_support (c.fderiv_apply ℝ _)
  --> B : ℝ;  b : ∀ (x : Cf), ‖(fderiv ℝ F x) (e5 j d)‖ ≤ B
  have u (t : ℝ) : Continuous fun y => update x i y + t • e5 j d := by fun_prop
  have := (hasDerivAt_integral_of_dominated_loc_of_deriv_le (μ := volume) (x₀ := (0:ℝ)) (F := fun t y => f y * F (update x i y + t • e5 j d))
    (F' := fun t y => f y * fderiv ℝ F (update x i y + t • e5 j d) (e5 j d)) Filter.univ_mem (.of_forall fun t => (f.continuous.mul (c0.comp (u t))).aestronglyMeasurable)
    (f.integrable.mul_bdd (c0.comp (u 0)).aestronglyMeasurable (.of_forall fun _ => a _)) (f.continuous.mul (c1.comp (u 0))).aestronglyMeasurable
    (.of_forall fun y t _ => (norm_mul _ _).trans_le (mul_le_mul_of_nonneg_left (b _) (norm_nonneg _))) (f.integrable.norm.mul_const B)
    (.of_forall fun y t _ => (line_der h.sm _ _ t).const_mul _)).2.const_mul (g (x i))
  --> this : HasDerivAt (fun y => g (x i) * ∫ (a : Space), f a * F (update x i a + y • e5 j d)) (g (x i) * ∫ (a : Space), f a * (fderiv ℝ F (update x i a + 0 • e5 j d)) (e5 j d)) 0
  simpa only [zero_smul, add_zero] using this
theorem Rp.sum {ι : Type} (s : Finset ι) {φ : ι → Bc Cf} {D : ι → Dv} (h : ∀ a, ∃ F, Rp F (φ a) (D a)) : ∃ F, Rp F (∑ a ∈ s, φ a) fun i d => ∑ a ∈ s, D a i d := by
  choose F h using h
  --> F : ι → Cf → ℝ;  h : ∀ (a : ι), Rp (F a) (φ a) (D a)
  refine ⟨fun x => ∑ a ∈ s, F a x, ContDiff.sum fun a _ => (h a).sm, fun x => by simp [(h _).val, sum_mul], fun i d x => ?_⟩
  --> i : Fin 5;  d : Fin 3;  x : Cf
  --> ⊢ (fderiv ℝ (fun x => ∑ a ∈ s, F a x) x) (e5 i d) = (∑ a ∈ s, D a i d) x * Om x
  rw [fderiv_fun_sum fun a _ => (h a).sm.differentiable (by simp) x]; /-> ⊢ (∑ i ∈ s, fderiv ℝ (F i) x) (e5 i d) = (∑ a ∈ s, D a i d) x * Om x -/ simp [(h _).der, sum_mul]
theorem Rp.xi {F φ D} (h : Rp F φ D) (c : HasCompactSupport F) (k) : ∃ G, Rp G (xi k φ) (xiD k φ D) := by
  have := Rp.sum univ fun i => Rp.sum (range m) fun a => h.part c i (orb a) (chi k a)
  --> this : ∃ F, Rp F (∑ a, ∑ a_1 ∈ range m, (on1 a) (hat (chi k a_1)) * ((an μ0 a) (hat (orb a_1))) φ) fun i d => ∑ a, ∑ a_1 ∈ range m, if a = i then (on1 a) (hat ((dd d) (chi k a_1))) * ((an μ0 a) (hat (orb a_1))) φ else (on1 a) (hat (chi k a_1)) * ((an μ0 a) (hat (orb a_1))) (D i d)
  simp only [sum_ite_irrel] at this; /-> this : ∃ F, Rp F (∑ x, ∑ x_1 ∈ range m, (on1 x) (hat (chi k x_1)) * ((an μ0 x) (hat (orb x_1))) φ) fun i d => ∑ x, if x = i then ∑ x_1 ∈ range m, (on1 x) (hat ((dd d) (chi k x_1))) * ((an μ0 x) (hat (orb x_1))) φ else ∑ x_1 ∈ range m, (on1 x) (hat (chi k x_1)) * ((an μ0 x) (hat (orb x_1))) (D i d) -/ exact this
theorem xi_pauli {φ : Bc Cf} (P : Pauli 3 φ) (k) : Pauli 3 (xi k φ) := fun i j n e x => by
  --> ⊢ (xi k φ) (x ∘ ⇑(Equiv.swap i j)) = -(xi k φ) x
  have a : rl (Equiv.swap i j) φ = -φ := by ext x; /-> ⊢ ((rl ⇑(Equiv.swap i j)) φ) x = (-φ) x -/ exact P i j n e x
  suffices rl (Equiv.swap i j) (xi k φ) = -xi k φ from congrArg (· x) this
  rw [xi, map_sum, ← sum_neg_distrib]; refine Fintype.sum_equiv (Equiv.swap i j) _ _ fun l => ?_
  --> l : Fin 5  ⊢ (rl ⇑(Equiv.swap i j)) (Og (chi k) l φ) = -Og (chi k) ((Equiv.swap i j) l) φ
  simp only [Og, map_sum, map_mul, rl_on1, an_rl μ0 (Equiv.injective _), a, map_neg]; ext; /-> ⊢ (∑ x ∈ range m, (on1 ((Equiv.swap i j) l)) (hat (chi k x)) * -((an μ0 ((Equiv.swap i j) l)) (oB x)) φ) x✝ = (-∑ x ∈ range m, (on1 ((Equiv.swap i j) l)) (hat (chi k x)) * ((an μ0 ((Equiv.swap i j) l)) (oB x)) φ) x✝ -/ simp

/-- A family that is bounded in the mean square. -/
def Bd {α : Type} (f : α → Bc Cf) := ∃ C, ∀ a, E5 (f a * f a) ≤ C
theorem Bd.sum {α ι : Type} (s : Finset ι) {f : ι → α → Bc Cf} (h : ∀ i, Bd (f i)) : Bd fun a => ∑ i ∈ s, f i a := by
  choose C h using h
  --> C : ι → ℝ;  h : ∀ (i : ι) (a : α), E5 (f i a * f i a) ≤ C i
  refine ⟨s.card * ∑ i ∈ s, C i, fun a => le_trans ?_ (mul_le_mul_of_nonneg_left (sum_le_sum fun i _ => h i a) (by positivity))⟩
  --> a : α
  --> ⊢ E5 ((fun a => ∑ i ∈ s, f i a) a * (fun a => ∑ i ∈ s, f i a) a) ≤ ↑(#s) * ∑ i ∈ s, E5 (f i a * f i a)
  exact (Ex_hi _ _).le ((HI.sum _ fun _ _ => Ex_hi _ _).mul _) fun x => by simpa [sq] using sq_sum_le_card_mul_sum_sq (s := s) (f := fun i => f i a x)
theorem Bd.mul {α : Type} {f : α → Bc Cf} (h : Bd f) (g : Bc Cf) : Bd fun a => g * f a := by
  obtain ⟨C, h⟩ := h
  --> C : ℝ;  h : ∀ (a : α), E5 (f a * f a) ≤ C
  refine ⟨‖g * g‖ * C, fun a => le_trans ((Ex_hi _ _).le ((Ex_hi _ _).mul _) fun x => ?_) (mul_le_mul_of_nonneg_left (h a) (norm_nonneg _))⟩
  --> a : α;  x : Cf  ⊢ ((fun a => g * f a) a * (fun a => g * f a) a) x ≤ ‖g * g‖ * (f a * f a) x
  rw [mul_mul_mul_comm]; /-> ⊢ (g * g * (f a * f a)) x ≤ ‖g * g‖ * (f a * f a) x -/ exact mul_le_mul_of_nonneg_right ((g * g).apply_le_norm x) (mul_self_nonneg (f a x))
theorem Bd.og {α : Type} {f : α → Bc Cf} (h : Bd f) (g i) : Bd fun a => Og g i (f a) :=
  Bd.sum _ fun p => Bd.mul ((h.mul (on1 i (oB p))).imp fun _ k a => (sub_nonneg.1 ((Ex_sq _ _).trans_eq (CE_proj μ0 i _))).trans (k a)) _

theorem near_ground (H : Facts) {k} (hk : k < 2) {δ : ℝ} (hδ : 0 < δ) : ∃ ε > 0, ∀ F, Mol.IsState F → Mol.energy F ≤ Mol.groundEnergy + ε →
    low k ≤ Mol.groundEnergy + δ + lam k * autocorrelation !₂[0, 1.5, 0] F := by
  set e := Mol.groundEnergy
  --> ⊢ ∃ ε > 0, ∀ (F : (Fin 5 → Space) → ℝ), Mol.IsState F → Mol.energy F ≤ e + ε → low k ≤ e + δ + …
  let α := {p : Bc Cf × Dv // E5 (p.1 * p.1) = 1 ∧ KE p.2 p.2 ≤ 2 * (e + 9001 - EN)}
  have b0 : Bd fun p : α => p.1.1 := ⟨1, fun p => p.2.1.le⟩
  have b1 (i d) : Bd fun p : α => p.1.2 i d := ⟨4 * (e + 9001 - EN), fun p => by
    --> i : Fin 5;  d : Fin 3;  p : α
    --> ⊢ E5 ((fun p => (↑p).2 i d) p * (fun p => (↑p).2 i d) p) ≤ 4 * (e + 9001 - EN)
    have a := (single_le_sum (f := fun i => 1 / 2 * ∑ d, E5 (p.1.2 i d * p.1.2 i d)) (fun _ _ => mul_nonneg (by norm_num) (sum_nonneg fun _ _ => Ex_sq _ _)) (mem_univ i)).trans p.2.2
    --> a : 1 / 2 * ∑ d, E5 ((↑p).2 i d * (↑p).2 i d) ≤ 2 * (e + 9001 - EN)
    linarith [single_le_sum (f := fun d => E5 (p.1.2 i d * p.1.2 i d)) (fun _ _ => Ex_sq _ _) (mem_univ d)]⟩
  obtain ⟨A, hA⟩ : Bd fun p : α => xi k p.1.1 := Bd.sum _ fun i => b0.og _ _
  have b2 (j d) : Bd fun p : α => xiD k p.1.1 p.1.2 j d := Bd.sum _ fun i => by split_ifs; /-> j : Fin 5;  d : Fin 3;  i : Fin 5;  h✝ : i = j  ⊢ Bd fun p => Og (fun a => (dd d) (chi k a)) i (↑p).1 -/ exacts [b0.og _ _, (b1 j d).og _ _]
  choose B hB using b2
  --> B : Fin 5 → Fin 3 → ℝ
  --> hB : ∀ (j : Fin 5) (d : Fin 3) (a : α), E5 ((fun p => xiD k (↑p).1 (↑p).2 j d) a * (fun p => xiD k (↑p).1 (↑p).2 j d) a) ≤ B j d
  obtain ⟨s, s0, s1⟩ := exists_pos_mul_lt (half_pos hδ) (3 / 2 * ∑ i, 1 / 2 * ∑ d, B i d + |EN + 9000 - e| * A)
  --> s : ℝ;  s0 : 0 < s;  s1 : (3 / 2 * ∑ i, 1 / 2 * ∑ d, B i d + |EN + 9000 - e| * A) * s < δ / 2
  refine ⟨min 1 (min (δ / 4) (s * δ / 4)), by positivity, fun F st en => ?_⟩
  --> F : (Fin 5 → Space) → ℝ;  st : Mol.IsState F;  en : Mol.energy F ≤ e + min 1 (min (δ / 4) (s * δ / 4))
  obtain ⟨φ, D, r, P, n⟩ := state_rp st
  --> φ : Bc Cf;  D : Dv;  r : Rp F φ D;  P : Pauli 3 ⇑φ;  n : E5 (φ * φ) = 1
  simp only [← sub_le_iff_le_add', le_min_iff, r.energy] at en
  --> en : KE D D + Vt (φ * φ) - e ≤ 1 ∧ KE D D + Vt (φ * φ) - e ≤ δ / 4 ∧ KE D D + Vt (φ * φ) - e ≤ s * δ / 4
  let p : α := ⟨(φ, D), n, by have := (abs_le.1 (r.pot_le st.2.1)).1; rw [n] at this; /-> this : -(KE D D / 2 + 9000 * 1) ≤ Vt (φ * φ) - EN * 1  ⊢ KE (φ, D).2 (φ, D).2 ≤ 2 * (e + 9001 - EN) -/ linarith only [this, en.1]⟩
  obtain ⟨G, g⟩ := r.xi st.2.1 k
  --> G : Cf → ℝ;  g : Rp G (xi k φ) (xiD k φ D)
  have Q := xi_pauli P k
  --> Q : Pauli 3 ⇑(xi k φ)
  have a1 : |EN + 9000 - e| * E5 (xi k φ * xi k φ) ≤ _ := mul_le_mul_of_nonneg_left (hA p) (abs_nonneg _)
  --> a1 : |EN + 9000 - e| * E5 (xi k φ * xi k φ) ≤ |EN + 9000 - e| * A
  have a2 : KE (xiD k φ D) (xiD k φ D) ≤ ∑ i, 1 / 2 * ∑ d, B i d := by unfold KE; gcongr; /-> i : Fin 5;  a✝¹ : i ∈ univ;  d : Fin 3;  a✝ : d ∈ univ  ⊢ E5 (xiD k φ D i d * xiD k φ D i d) ≤ B i d -/ exact hB _ _ p
  have mb := many_body H hk r st.2.1 P n
  --> mb : low k ≤ KE D D + Vt (φ * φ) + 2 * (KE (xiD k φ D) D + Vt (xi k φ * φ)) + lam k * autocorrelation !₂[0, 1.5, 0] F
  have z : E5 (xi k φ * φ) = 0 := by rw [xi, sum_mul, map_sum]; exact sum_eq_zero fun i _ => Og_anti k _ (fun _ _ => rfl) _
  generalize xi k φ = ξ at *; generalize xiD k φ D = Y at *
  --> ξ : Bc Cf;  Q : Pauli 3 ⇑ξ;  a1 : |EN + 9000 - e| * E5 (ξ * ξ) ≤ |EN + 9000 - e| * A
  --> z : E5 (ξ * φ) = 0;  Y : Dv;  a2 : KE Y Y ≤ ∑ i, 1 / 2 * ∑ d, B i d;  g : Rp G ξ Y
  --> mb : low k ≤ KE D D + Vt (φ * φ) + 2 * (KE Y D + Vt (ξ * φ)) + lam k * autocorrelation !₂[0, 1.5, 0] F
  have a3 := g.cutoff Q (1 / 2) (-1) (EN + 9000) fun _ _ _ r c _ => by linarith only [(abs_le.1 (r.pot_le c)).2]
  --> a3 : 0 ≤ 1 / 2 * KE Y Y + -1 * Vt (ξ * ξ) + (EN + 9000) * E5 (ξ * ξ)
  have a4 : (EN + 9000 - e) * E5 (ξ * ξ) ≤ |EN + 9000 - e| * E5 (ξ * ξ) := mul_le_mul_of_nonneg_right (le_abs_self _) (Ex_sq _ _)
  have a5 : (KE Y Y + Vt (ξ * ξ) - e * E5 (ξ * ξ)) * s ≤ δ / 2 := (mul_le_mul_of_nonneg_right (by linarith only [a1, a2, a3, a4]) s0.le).trans s1.le
  have t : Rp (fun x => F x - s * G x) (φ - s • ξ) fun i d => D i d - s • Y i d := ⟨r.sm.sub (contDiff_const.mul g.sm), fun x => by simp [r.val, g.val]; ring, fun i d x => by
    --> i : Fin 5;  d : Fin 3;  x : Cf
    --> ⊢ (fderiv ℝ (fun x => F x - s * G x) x) (e5 i d) = (D i d - s • Y i d) x * Om x
    have := g.sm.differentiable (by simp) x
    --> this : DifferentiableAt ℝ G x
    rw [fderiv_fun_sub (r.sm.differentiable (by simp) x) (this.const_mul s), fderiv_const_mul this]; simp [r.der, g.der]; /-> ⊢ (D i d) x * Om x - s * ((Y i d) x * Om x) = ((D i d) x - s * (Y i d) x) * Om x -/ ring⟩
  have l := t.lower (e := e) (fun i j n e x => by simp [P i j n e x, Q i j n e x]; ring) ground_le
  --> l : e * E5 ((φ - s • ξ) * (φ - s • ξ)) ≤ (KE (fun i d => D i d - s • Y i d) fun i d => D i d - s • Y i d) + Vt ((φ - s • ξ) * (φ - s • ξ))
  have X (L : Bc Cf →ₗ[ℝ] ℝ) (a b) : L ((a - s • b) * (a - s • b)) = L (a * a) - 2 * s * L (b * a) + s * s * L (b * b) := by
    simp only [mul_sub, sub_mul, smul_mul_assoc, mul_smul_comm, mul_comm a b, map_sub, map_smul, smul_eq_mul]; /-> ⊢ L (a * a) - s * L (b * a) - (s * L (b * a) - s * (s * L (b * b))) = … -/ ring
  rw [X, X, show KE _ _ = KE D D - 2 * s * KE Y D + s * s * KE Y Y by simp only [KE, X, sum_add_distrib, sum_sub_distrib, ← mul_sum]; ring, n, z] at l
  --> l : e * (1 - 2 * s * 0 + s * s * E5 (ξ * ξ)) ≤ KE D D - 2 * s * KE Y D + s * s * KE Y Y + (Vt (φ * φ) - 2 * s * Vt (ξ * φ) + s * s * Vt (ξ * ξ))
  have : 2 * (KE Y D + Vt (ξ * φ)) ≤ 3 / 4 * δ := le_of_mul_le_mul_left (by linarith only [l, en.2.2, mul_le_mul_of_nonneg_right a5 s0.le]) s0
  linarith only [this, mb, en.2.1]

theorem conclude (H : Facts) (T : ∃ F φ D, Rp F φ D ∧ Pauli 3 φ ∧ KE D D + Vt (φ * φ) < Eup * E5 (φ * φ)) {a b : ℝ}
    (h : 0 < lam 0 ∧ lam 1 < 0 ∧ Eup + lam 0 * a < low 0 ∧ Eup + lam 1 * b < low 1) : Claim a ∧ ¬Claim b := by
  obtain ⟨l0, l1, h0, h1⟩ := h
  --> l0 : 0 < lam 0;  l1 : lam 1 < 0;  h0 : Eup + lam 0 * a < low 0;  h1 : Eup + lam 1 * b < low 1
  obtain ⟨F, s, u⟩ : ∃ F, Mol.IsState F ∧ Mol.energy F < Eup := by
    obtain ⟨F, φ, D, r, P, l⟩ := T
    --> F : Cf → ℝ;  φ : Bc Cf;  D : Dv;  r : Rp F φ D;  P : Pauli 3 ⇑φ
    --> l : KE D D + Vt (φ * φ) < Eup * E5 (φ * φ)
    by_contra! k; /-> k : ∀ (F : (Fin 5 → Space) → ℝ), Mol.IsState F → Eup ≤ Mol.energy F  ⊢ False -/ exact (r.lower P k).not_gt l
  have e := (ground_le F s).trans u.le
  --> e : Mol.groundEnergy ≤ Eup
  have A : a ∈ {a | ∃ ε > 0, ∀ F, Mol.IsState F → Mol.energy F ≤ Mol.groundEnergy + ε → a ≤ autocorrelation !₂[0, 1.5, 0] F} := by
    obtain ⟨ε, p, k⟩ := near_ground H two_pos (sub_pos.2 h0)
    --> ε : ℝ;  p : ε > 0
    --> k : ∀ (F : (Fin 5 → Space) → ℝ), Mol.IsState F → Mol.energy F ≤ Mol.groundEnergy + ε → low 0 ≤ Mol.groundEnergy + (low 0 - (Eup + lam 0 * a)) + lam 0 * autocorrelation !₂[0, 1.5, 0] F
    exact ⟨ε, p, fun F s l => le_of_mul_le_mul_left (by linarith [k F s l]) l0⟩
  obtain ⟨c, c1, c2⟩ := exists_between (show (low 1 - Eup) / lam 1 < b by rw [div_lt_iff_of_neg l1]; /-> ⊢ b * lam 1 < low 1 - Eup -/ linarith)
  --> c : ℝ;  c1 : (low 1 - Eup) / lam 1 < c;  c2 : c < b
  rw [div_lt_iff_of_neg l1] at c1
  --> c1 : c * lam 1 < low 1 - Eup
  have B : c ∈ upperBounds {a | ∃ ε > 0, ∀ F, Mol.IsState F → Mol.energy F ≤ Mol.groundEnergy + ε → a ≤ autocorrelation !₂[0, 1.5, 0] F} := by
    rintro x ⟨η, q, j⟩
    --> x η : ℝ;  q : η > 0
    --> j : ∀ (F : (Fin 5 → Space) → ℝ), Mol.IsState F → Mol.energy F ≤ Mol.groundEnergy + η → x ≤ autocorrelation !₂[0, 1.5, 0] F
    --> ⊢ x ≤ c
    obtain ⟨ε, p, k⟩ := near_ground H one_lt_two (sub_pos.2 c1)
    --> ε : ℝ;  p : ε > 0
    --> k : ∀ (F : (Fin 5 → Space) → ℝ), Mol.IsState F → Mol.energy F ≤ Mol.groundEnergy + ε → low 1 ≤ Mol.groundEnergy + (low 1 - Eup - c * lam 1) + lam 1 * autocorrelation !₂[0, 1.5, 0] F
    obtain ⟨_, ⟨G, t, rfl⟩, l : _ < Mol.groundEnergy + _⟩ := Real.lt_sInf_add_pos (s := Mol.energy '' {ψ | Mol.IsState ψ}) ⟨_, F, s, rfl⟩ (lt_min p q)
    --> G : (Fin 5 → Space) → ℝ;  t : G ∈ {ψ | Mol.IsState ψ};  l : Mol.energy G < Mol.groundEnergy + min ε η
    have := k G t (by linarith [min_le_left ε η])
    --> this : low 1 ≤ Mol.groundEnergy + (low 1 - Eup - c * lam 1) + lam 1 * autocorrelation !₂[0, 1.5, 0] G
    exact (j G t (by linarith [min_le_right ε η])).trans (by nlinarith)
  exact ⟨le_csSup ⟨c, B⟩ A, not_le.2 ((csSup_le ⟨a, A⟩ B).trans_lt c2)⟩
end
end
section
/-! ## Explicitly correlated Gaussians -/
section
open Matrix
abbrev M5 := Matrix (Fin 5) (Fin 5) ℝ
abbrev S5 := 𝓢(Cf, ℝ)
def dev (s : Cf) (d : Fin 3) (x : Cf) : Fin 5 → ℝ := fun i => x i d - s i d
def QQ (A : M5) (s x : Cf) := ∑ d, dev s d x ⬝ᵥ A *ᵥ dev s d x
def Good (A : M5) := Aᵀ = A ∧ ∀ v, 0.0001 * (v ⬝ᵥ v) ≤ v ⬝ᵥ A *ᵥ v
theorem sym_dot {A : M5} (h : Aᵀ = A) (u v) : u ⬝ᵥ A *ᵥ v = v ⬝ᵥ A *ᵥ u := by rw [dotProduct_mulVec, ← mulVec_transpose, h, dotProduct_comm]
theorem dev_temp (s d i) : (fun x => dev s d x i).HasTemperateGrowth :=
  ((EuclideanSpace.proj (𝕜 := ℝ) d).comp (ContinuousLinearMap.proj (R := ℝ) (φ := fun _ : Fin 5 => Space) i)).hasTemperateGrowth.sub (.const _)
theorem lin_temp (s d) (u : Fin 5 → ℝ) : (fun x => u ⬝ᵥ dev s d x).HasTemperateGrowth := .sum fun i _ => (Function.HasTemperateGrowth.const _).mul (dev_temp s d i)
theorem Good.schwartz {A} (h : Good A) (s) : ∃ f : S5, ∀ x, f x = exp (-QQ A s x) := by
  refine exists_schwartz _ (.sum fun d _ => .sum fun i _ => (dev_temp s d i).mul (lin_temp s d _)) 0.0001 (by norm_num) s fun x => le_trans ?_ (sum_le_sum fun d _ => h.2 _)
  --> x : Cf  ⊢ 1e-4 * ‖x - s‖ ^ 2 ≤ ∑ i, 1e-4 * dev s i x ⬝ᵥ dev s i x
  rw [← mul_sum]; gcongr
  --> ⊢ ‖x - s‖ ^ 2 ≤ ∑ i, dev s i x ⬝ᵥ dev s i x
  obtain ⟨i, k⟩ := Finite.exists_max fun i => ‖(x - s) i‖
  --> i : Fin 5;  k : ∀ (x_1 : Fin 5), ‖(x - s) x_1‖ ≤ ‖(x - s) i‖
  refine ((pow_le_pow_left₀ (norm_nonneg _) ((pi_norm_le_iff_of_nonneg (norm_nonneg _)).2 k) 2).trans (single_le_sum (f := fun i => ‖(x - s) i‖ ^ 2) (fun _ _ => sq_nonneg _) (mem_univ i))).trans_eq ?_
  --> ⊢ ∑ x_1, ‖(x - s) x_1‖ ^ 2 = ∑ i, dev s i x ⬝ᵥ dev s i x
  simp only [dotProduct]; rw [sum_comm]; /-> ⊢ ∑ x_1, ‖(x - s) x_1‖ ^ 2 = ∑ y, ∑ x_1, dev s x_1 x y * dev s x_1 x y -/ simp [nsq, sq3, dev, Fin.sum_univ_three]
def dir (v : Fin 5 → ℝ) (y : Space) : Cf := fun i => v i • y
theorem dev_dir (s d x v y) : dev s d (x + dir v y) = dev s d x + y d • v := by ext; simp [dev, dir]; /-> x✝ : Fin 5  ⊢ (x x✝).ofLp d + v x✝ * y.ofLp d - (s x✝).ofLp d = (x x✝).ofLp d - (s x✝).ofLp d + y.ofLp d * v x✝ -/ ring
theorem smul_dir (t : ℝ) (v y) : t • dir v y = dir v (t • y) := by funext i; /-> i : Fin 5  ⊢ (t • dir v y) i = dir v (t • y) i -/ exact smul_comm t (v i) y
theorem QQ_dir {A : M5} (h : Aᵀ = A) (s x v y) : QQ A s (x + dir v y) = QQ A s x + 2 * ∑ d, y d * (A *ᵥ v ⬝ᵥ dev s d x) + ‖y‖ ^ 2 * (A *ᵥ v ⬝ᵥ v) := by
  simp only [QQ, dev_dir, mulVec_add, mulVec_smul, dotProduct_add, add_dotProduct, dotProduct_smul, smul_dotProduct, sym_dot h v (dev _ _ _), dotProduct_comm (A *ᵥ v), Fin.sum_univ_three, nsq, sq3, smul_eq_mul]; ring
theorem ecg_der {A : M5} (h : Aᵀ = A) {s} {f : S5} (e : ∀ x, f x = exp (-QQ A s x)) (v d x) : ∂_{dir v (ev3 d)} f x = -(2 * (A *ᵥ v ⬝ᵥ dev s d x)) * f x :=
  sw_deriv_exp _ _ _ _ e _ (A *ᵥ v ⬝ᵥ v) fun t => by rw [smul_dir, QQ_dir h]; simp [ev3, norm_smul]; /-> ⊢ QQ A s x + 2 * (t * A *ᵥ v ⬝ᵥ dev s d x) + t ^ 2 * A *ᵥ v ⬝ᵥ v = QQ A s x + 2 * A *ᵥ v ⬝ᵥ dev s d x * t + A *ᵥ v ⬝ᵥ v * t ^ 2 -/ ring
theorem ecg_mom {C V : M5} (h : Good C) (I : C * V = 1) {s Z} (z : HI volume (fun x => exp (-QQ C s x)) Z) (d u v) (a b : ℝ) :
    HI volume (fun x => (u ⬝ᵥ dev s d x + a) * (v ⬝ᵥ dev s d x + b) * exp (-QQ C s x)) ((u ⬝ᵥ V *ᵥ v / 2 + a * b) * Z) := by
  obtain ⟨f, e⟩ := h.schwartz s
  --> f : S5;  e : ∀ (x : Cf), f x = rexp (-QQ C s x)
  have p := parts volume f (dir (V *ᵥ v) (ev3 d)) (fun x => u ⬝ᵥ dev s d x + a) (fun _ => u ⬝ᵥ V *ᵥ v) ((lin_temp s d u).add (.const _)) fun x => by
    --> x : Cf  ⊢ HasDerivAt (fun t => u ⬝ᵥ dev s d (x + t • dir (V *ᵥ v) (ev3 d)) + a) (u ⬝ᵥ V *ᵥ v) 0
    simpa [smul_dir, dev_dir, ev3] using ((hasDerivAt_id' (0:ℝ)).mul_const (u ⬝ᵥ V *ᵥ v))
  --> p : HI volume (fun x => u ⬝ᵥ V *ᵥ v * f x + (u ⬝ᵥ dev s d x + a) * (∂_{dir (V *ᵥ v) (ev3 d)} f) x) 0
  have q := parts volume f (dir (V *ᵥ u) (ev3 d)) (fun _ => b) (fun _ => 0) (.const _) fun _ => hasDerivAt_const _ _
  --> q : HI volume (fun x => 0 * f x + b * (∂_{dir (V *ᵥ u) (ev3 d)} f) x) 0
  exact ((z.mul (u ⬝ᵥ V *ᵥ v / 2 + a * b)).sub ((p.add q).mul (1 / 2))).cg (fun x => by simp only [ecg_der h.1 e, e, mulVec_mulVec, I, one_mulVec]; ring) (by ring)
theorem ecg_coul {C V : M5} (h : Good C) (I : C * V = 1) {s Z} (z : HI volume (fun x => exp (-QQ C s x)) Z) (w : Fin 5 → ℝ) (w0 : w ≠ 0) (R : Space) :
    HI volume (fun x => 1 / ‖∑ i, w i • x i - R‖ * exp (-QQ C s x)) (Z * cl (w ⬝ᵥ V *ᵥ w) (‖∑ i, w i • s i - R‖ ^ 2)) := by
  have cv : C *ᵥ V *ᵥ w = w := by rw [mulVec_mulVec, I, one_mulVec]
  generalize V *ᵥ w = v at *
  --> v : Fin 5 → ℝ;  cv : C *ᵥ v = w
  --> ⊢ HI volume (fun x => 1 / ‖∑ i, w i • x i - R‖ * rexp (-QQ C s x)) (Z * cl (w ⬝ᵥ v) (‖∑ i, w i • s i - R‖ ^ 2))
  have p : 0 < w ⬝ᵥ v := by
    have a := h.2 v
    --> a : 1e-4 * v ⬝ᵥ v ≤ v ⬝ᵥ C *ᵥ v
    have b : 0 < v ⬝ᵥ v := by simpa using dotProduct_self_star_pos_iff.2 (show v ≠ 0 by rintro rfl; /-> cv : C *ᵥ 0 = w;  a : 1e-4 * 0 ⬝ᵥ 0 ≤ 0 ⬝ᵥ C *ᵥ 0  ⊢ False -/ simp [← cv] at w0)
    rw [cv, dotProduct_comm v w] at a; /-> a : 1e-4 * v ⬝ᵥ v ≤ w ⬝ᵥ v -/ linarith
  set σ := w ⬝ᵥ v with hσ
  --> ⊢ HI volume (fun x => 1 / ‖∑ i, w i • x i - R‖ * rexp (-QQ C s x)) (Z * cl σ (‖∑ i, w i • s i - R‖ ^ 2))
  let L (x : Cf) := ∑ i, w i • x i
  have T := tonelli (μ := volume) (ν := volume) (F := fun p : Cf × Space => exp (-QQ C s p.1) * (ug σ (L s) (L p.1 - p.2) / ‖L p.1 - p.2 - R‖))
    (by simp only [QQ, dev, dotProduct, mulVec, L]; fun_prop) (fun _ => mul_nonneg (exp_pos _).le (div_nonneg (ug_pos p ..).le (norm_nonneg _)))
    (fun x => (((ug_coul p (L s) R).comp (Measure.measurePreserving_sub_left volume (L x))).mul (exp (-QQ C s x))).cg (fun _ => rfl) (mul_comm _ _)) (z.mul _)
  --> T : HI (volume.prod volume) (fun p => rexp (-QQ C s p.1) * (ug σ (L s) (L p.1 - p.2) / ‖L p.1 - p.2 - R‖)) (cl σ (‖L s - R‖ ^ 2) * Z)
  have m := (MeasurePreserving.id (volume : Measure Space)).skew_product (μc := volume) (g := fun y (x : Cf) => x + dir v (σ⁻¹ • y))
    (Continuous.measurable (by unfold dir; fun_prop)) (.of_forall fun y => map_add_right_eq_self _ _)
  --> m : MeasurePreserving (fun p => (id p.1, p.2 + dir v (σ⁻¹ • p.1))) (volume.prod volume) (volume.prod volume)
  refine (T.comp (Measure.measurePreserving_swap.comp (m.comp Measure.measurePreserving_swap))).left.cg (fun x => ?_) (mul_comm _ _)
  --> x : Cf  ⊢ (long)
  refine ((((ug_int p (L s)).comp (measurePreserving_add_left volume (L x))).mul _).cg (fun y => ?_) (mul_one _)).2
  --> y : Space  ⊢ (long)
  have a : L (x + dir v (σ⁻¹ • y)) - y = L x := by
    simp only [L, Pi.add_apply, dir, smul_add, sum_add_distrib, ← mul_smul (w _), ← sum_smul]
    --> ⊢ ∑ x_1, w x_1 • x x_1 + (∑ i, w i * v i) • σ⁻¹ • y - y = ∑ i, w i • x i
    rw [show ∑ i, w i * v i = σ from rfl, smul_inv_smul₀ p.ne', add_sub_cancel_right]
  have b : exp (-QQ C s x) * gf (1 / σ) (L s) (L x + y) = exp (-QQ C s (x + dir v (σ⁻¹ • y))) * gf (1 / σ) (L s) (L x) := by
    have this (d) : w ⬝ᵥ dev s d x = L x d - L s d := by simp [L, dev, dotProduct, mul_sub]
    simp only [gf, ← exp_add, QQ_dir h.1, cv, this, ← hσ]; congr 1; simp [nsq, sq3, Fin.sum_univ_three]; field_simp; ring
  simp only [Function.comp, Prod.swap, id, a, ug]; /-> ⊢ … * (gf (1 / σ) (L s) (L x + y) / gn (1 / σ)) = rexp (-QQ C s (x + dir v (σ⁻¹ • y))) * (gf (1 / σ) (L s) (L x) / gn (1 / σ) / ‖L x - R‖) -/ linear_combination b / gn (1 / σ) / ‖∑ i, w i • x i - R‖
theorem ecg_norm {C G : M5} {D : Fin 5 → ℝ} (p : ∀ i, 0 < D i) (h : G * C * Gᵀ = diagonal D) (g : G.det = 1) (s) :
    HI volume (fun x => exp (-QQ C s x)) (∏ i, gn (D i)) := by
  let e : (Fin 3 → Fin 5 → ℝ) ≃ₗ[ℝ] Cf := ⟨⟨⟨fun y i => WithLp.toLp 2 fun d => y d i, fun _ _ => rfl⟩, fun _ _ => rfl⟩, fun x d i => x i d, fun _ => rfl, fun _ => rfl⟩
  let L : Cf →ₗ[ℝ] Cf := e.toLinearMap ∘ₗ (LinearMap.pi fun d => toLin' G⁻¹ᵀ ∘ₗ LinearMap.proj d) ∘ₗ e.symm.toLinearMap
  have d : LinearMap.det L = 1 := by rw [LinearMap.det_conj, LinearMap.det_pi]; /-> ⊢ ∏ i, LinearMap.det (toLin' G⁻¹ᵀ) = 1 -/ simp [g]
  have m : MeasurePreserving L volume volume := ⟨L.continuous_of_finiteDimensional.measurable, by rw [Measure.map_linearMap_addHaar_eq_smul_addHaar _ (by simp [d])]; /-> ⊢ ENNReal.ofReal |(LinearMap.det L)⁻¹| • volume = volume -/ simp [d]⟩
  have A : HI volume (fun x : Cf => ∏ i, gf (D i) 0 (x i)) (∏ i, gn (D i)) :=
    ⟨Integrable.fintype_prod fun i => (gf_int (p i) 0).1, by rw [integral_fintype_prod_volume_eq_prod]; /-> ⊢ ∏ i, ∫ (x : Space), gf (D i) 0 x = ∏ i, gn (D i) -/ simp only [(gf_int (p _) 0).2]⟩
  refine ((A.comp m).comp (measurePreserving_sub_right volume s)).cg (fun x => ?_) rfl
  --> x : Cf  ⊢ ∏ i, gf (D i) 0 (L (x - s) i) = rexp (-QQ C s x)
  have u : IsUnit G.det := by simp [g]
  have c : C = G⁻¹ * diagonal D * G⁻¹ᵀ := by simp only [← h, Matrix.mul_assoc, ← transpose_mul, nonsing_inv_mul _ u, transpose_one, mul_one, nonsing_inv_mul_cancel_left _ _ u]
  have l (i d) : L (x - s) i d = (G⁻¹ᵀ *ᵥ dev s d x) i := rfl
  simp only [gf, ← exp_sum, QQ, c, ← mulVec_mulVec, dotProduct_mulVec _ G⁻¹, ← mulVec_transpose, sum_neg_distrib]; congr 2
  --> ⊢ ∑ x_1, D x_1 * ‖L (x - s) x_1 - 0‖ ^ 2 = ∑ x_1, G⁻¹ᵀ *ᵥ dev s x_1 x ⬝ᵥ diagonal D *ᵥ G⁻¹ᵀ *ᵥ dev s x_1 x
  simp only [dotProduct, mulVec_diagonal]; rw [sum_comm]; simp only [sub_zero, nsq, sq3, l, Fin.sum_univ_three]; /-> ⊢ ∑ x_1, D x_1 * ((G⁻¹ᵀ *ᵥ dev s 0 x) x_1 * (G⁻¹ᵀ *ᵥ dev s 0 x) x_1 + (G⁻¹ᵀ *ᵥ dev s 1 x) x_1 * (G⁻¹ᵀ *ᵥ dev s 1 x) x_1 + (G⁻¹ᵀ *ᵥ dev s 2 x) x_1 * (G⁻¹ᵀ *ᵥ dev s 2 x) x_1) = ∑ x_1, ((G⁻¹ᵀ *ᵥ dev s 0 x) x_1 * (D x_1 * (G⁻¹ᵀ *ᵥ dev s 0 x) x_1) + (G⁻¹ᵀ *ᵥ dev s 1 x) x_1 * (D x_1 * (G⁻¹ᵀ *ᵥ dev s 1 x) x_1) + (G⁻¹ᵀ *ᵥ dev s 2 x) x_1 * (D x_1 * (G⁻¹ᵀ *ᵥ dev s 2 x) x_1)) -/ exact sum_congr rfl fun _ _ => by ring

theorem s5_lift (f : S5) : ∃ φ : Bc Cf, ∀ x, f x = φ x * Om x := by
  refine ⟨.ofNormedAddCommGroup (fun x => f x / Om x) (f.continuous.div Om_cont fun x => (Om_pos x).ne') _ fun x =>
    le_trans ?_ (mul_le_mul_of_nonneg_left (one_add_le_sup_seminorm_apply (𝕜 := ℝ) (m := (10, 0)) le_rfl le_rfl f x) (pow_nonneg (sqrt_nonneg omZ) 5)), fun x => (div_mul_cancel₀ _ (Om_pos x).ne').symm⟩
  --> x : Cf  ⊢ ‖f x / Om x‖ ≤ √omZ ^ 5 * ((1 + ‖x‖) ^ (10, 0).1 * ‖iteratedFDeriv ℝ (10, 0).2 (⇑f) x‖)
  have : (Om x)⁻¹ ≤ ∏ _i : Fin 5, √omZ * (1 + ‖x‖) ^ 2 := by
    simp only [Om, ← prod_inv_distrib, om, one_div, inv_inv]; gcongr; /-> x : Fin 5;  a✝ : x ∈ univ  ⊢ ‖x✝ x‖ ≤ ‖x✝‖ -/ exact norm_le_pi_norm _ _
  rw [norm_div, norm_of_nonneg (Om_pos x).le]; /-> ⊢ ‖f x‖ / Om x ≤ √omZ ^ 5 * ((1 + ‖x‖) ^ (10, 0).1 * ‖iteratedFDeriv ℝ (10, 0).2 (⇑f) x‖) -/ exact (mul_le_mul_of_nonneg_left this (norm_nonneg _)).trans_eq (by simp; /-> ⊢ |f x| * (√omZ * (1 + ‖x‖) ^ 2) ^ 5 = √omZ ^ 5 * ((1 + ‖x‖) ^ 10 * |f x|) -/ ring)
def Hd (f g : S5) (x : Cf) := ∑ i, 1 / 2 * ∑ d, ∂_{e5 i d} f x * ∂_{e5 i d} g x + (Mol.potential x - Eup) * (f x * g x)
theorem s5_rp (f : S5) : ∃ φ D, Rp f φ D := by choose L h using s5_lift; /-> L : S5 → Bc Cf;  h : ∀ (f : S5) (x : Cf), f x = (L f) x * Om x -/ exact ⟨L f, fun i d => L (∂_{e5 i d} f), f.smooth ⊤, h f, fun _ _ => h (∂_{e5 _ _} f)⟩
theorem Hd_rp {f g : S5} {φ ψ D D'} (r : Rp f φ D) (s : Rp g ψ D') : HI volume (Hd f g) (KE D D' + Vt (φ * ψ) - Eup * E5 (φ * ψ)) :=
  (mu5_hi.1 (((KE_hi D D').add (wI_hi pot_int (φ * ψ))).sub ((Ex_hi _ (φ * ψ)).mul Eup))).cg (fun x => by
    --> ⊢ Om x ^ 2 * (∑ i, 1 / 2 * ∑ d, (D i d) x * (D' i d) x + Mol.potential x * (φ * ψ) x - Eup * (φ * ψ) x) = Hd f g x
    simp only [Hd, lineDerivOp_apply_eq_fderiv, r.der, s.der]; simp only [r.val, s.val, Fin.sum_univ_five, Fin.sum_univ_three, BoundedContinuousFunction.mul_apply]; ring) rfl
theorem Hd_hi (f g) : HI volume (Hd f g) (∫ x, Hd f g x) := let ⟨_, _, r⟩ := s5_rp f; let ⟨_, _, s⟩ := s5_rp g; hi (Hd_rp r s).1
theorem Hd_comm (f g x) : Hd f g x = Hd g f x := by simp only [Hd, mul_comm]
theorem Hd_add (f f' g x) : Hd (f + f') g x = Hd f g x + Hd f' g x := by
  simp only [Hd, lineDerivOp_add, _root_.add_apply, add_mul, mul_add, sum_add_distrib]; ring
theorem Hd_smul (c : ℝ) (f g x) : Hd (c • f) g x = c * Hd f g x := by
  simp only [Hd, lineDerivOp_smul, _root_.smul_apply, smul_eq_mul, mul_assoc, ← mul_sum]; /-> ⊢ 1 / 2 * (c * ∑ i, ∑ i_1, (∂_{e5 i i_1} f) x * (∂_{e5 i i_1} g) x) + (Mol.potential x - Eup) * (c * (f x * g x)) = c * (1 / 2 * ∑ i, ∑ d, (∂_{e5 i d} f) x * (∂_{e5 i d} g) x + (Mol.potential x - Eup) * (f x * g x)) -/ ring
def Hq : BF S5 := LinearMap.mk₂ ℝ (fun f g => ∫ x, Hd f g x) (fun _ _ _ => (Hd_hi _ _).eq ((Hd_hi _ _).add (Hd_hi _ _)) (Hd_add _ _ _))
  (fun _ _ _ => (Hd_hi _ _).eq ((Hd_hi _ _).mul _) (Hd_smul _ _ _))
  (fun f _ _ => (Hd_hi _ _).eq ((Hd_hi _ _).add (Hd_hi _ _)) fun x => by simp only [Hd_comm f, Hd_add])
  (fun _ f _ => (Hd_hi _ _).eq ((Hd_hi _ _).mul _) fun x => by simp only [Hd_comm f, Hd_smul])
theorem Hq_eq (f g) : Hq f g = ∫ x, Hd f g x := rfl
theorem Hq_comm (f g) : Hq f g = Hq g f := by simp only [Hq_eq, Hd_comm f]
def sperm (e : Equiv.Perm (Fin 5)) : S5 →L[ℝ] S5 := compCLMOfContinuousLinearEquiv ℝ (LinearEquiv.funCongrLeft ℝ Space e).toContinuousLinearEquiv
theorem sperm_apply (e f x) : sperm e f x = f (x ∘ e) := rfl
theorem Hq_perm (e f g) : Hq (sperm e f) (sperm e g) = Hq f g := by
  have d (f i d x) : ∂_{e5 (e i) d} (sperm e f) x = ∂_{e5 i d} f (x ∘ e) := by
    have this (t : ℝ) : (x + t • e5 (e i) d) ∘ e = x ∘ e + t • e5 i d := by funext j; /-> j : Fin 5  ⊢ ((x + t • e5 (e i) d) ∘ ⇑e) j = (x ∘ ⇑e + t • e5 i d) j -/ simp [e5, Pi.single_apply]
    exact sw_deriv _ _ _ (by simpa only [sperm_apply, this, zero_smul, add_zero] using sw_hasDeriv f (x ∘ e) (e5 i d) 0)
  --> d : ∀ (f : S5) (i : Fin 5) (d : Fin 3) (x : Cf), (∂_{e5 (e i) d} ((sperm e) f)) x = (∂_{e5 i d} f) (x ∘ ⇑e)
  have m : MeasurePreserving (fun x : Cf => x ∘ e) volume volume := (volume_measurePreserving_piCongrLeft (fun _ => Space) e).symm
  refine (Hd_hi _ _).eq ((Hd_hi f g).comp m) fun x => ?_
  --> x : Cf  ⊢ Hd ((sperm e) f) ((sperm e) g) x = Hd f g (x ∘ ⇑e)
  have : Mol.potential x = Mol.potential (x ∘ e) := by
    rw [pot_eq, pot_eq, ← Equiv.sum_comp e]; congr 1; /-> ⊢ ∑ i, (1 / 2 * ∑ j, 1 / ‖x (e i) - x j‖ - ∑ n ∈ range 3, ZN n * (1 / ‖x (e i) - vec (RN n)‖)) = ∑ i, (1 / 2 * ∑ j, 1 / ‖(x ∘ ⇑e) i - (x ∘ ⇑e) j‖ - ∑ n ∈ range 3, ZN n * (1 / ‖(x ∘ ⇑e) i - vec (RN n)‖)) -/ exact sum_congr rfl fun i _ => by rw [← Equiv.sum_comp e]; /-> i : Fin 5;  x✝ : i ∈ univ  ⊢ 1 / 2 * ∑ i_1, 1 / ‖x (e i) - x (e i_1)‖ - … = … - … -/ rfl
  rw [Hd, ← Equiv.sum_comp e, this]; simp only [d]; /-> ⊢ ∑ x_1, 1 / 2 * ∑ x_2, (∂_{e5 x_1 x_2} f) (x ∘ ⇑e) * (∂_{e5 x_1 x_2} g) (x ∘ ⇑e) + (Mol.potential (x ∘ ⇑e) - Eup) * (((sperm e) f) x * ((sperm e) g) x) = Hd f g (x ∘ ⇑e) -/ rfl

theorem ecg_elem {A B V : M5} (a : Good A) (b : Good B) (I : (A + B) * V = 1) {Z} (z : ∀ s, HI volume (fun x => exp (-QQ (A + B) s x)) Z) {s t c : Cf} {f g : S5}
    (hf : ∀ x, f x = exp (-QQ A s x)) (hg : ∀ x, g x = exp (-QQ B t x)) (hc : ∀ d, dev s d c = V *ᵥ B *ᵥ dev s d t) :
    Hq f g = exp (-∑ d, A *ᵥ dev s d c ⬝ᵥ dev s d t) * Z * (∑ i, (3 * (A i ⬝ᵥ V *ᵥ B i) - 2 * ∑ d, (A *ᵥ dev s d c) i * (A *ᵥ dev s d c) i) +
      ∑ i, (∑ j, (if j < i then cl (V i i - 2 * V i j + V j j) (‖c i - c j‖ ^ 2) else 0) - ∑ n ∈ range 3, ZN n * cl (V i i) (‖c i - vec (RN n)‖ ^ 2)) + (EN - Eup)) := by
  have C : Good (A + B) := ⟨by rw [transpose_add, a.1, b.1], fun v => by
    --> v : Fin 5 → ℝ  ⊢ 1e-4 * v ⬝ᵥ v ≤ v ⬝ᵥ (A + B) *ᵥ v
    rw [add_mulVec, dotProduct_add]; /-> ⊢ 1e-4 * v ⬝ᵥ v ≤ v ⬝ᵥ A *ᵥ v + v ⬝ᵥ B *ᵥ v -/ linarith [a.2 v, b.2 v, show 0 ≤ v ⬝ᵥ v from sum_nonneg fun _ _ => mul_self_nonneg _]⟩
  have vs (i j) : V j i = V i j := congrFun₂ (show Vᵀ = V by rw [← inv_eq_right_inv I, transpose_nonsing_inv, C.1]) i j
  have sp (s d c x) : dev s d x = dev c d x + dev s d c := by ext; /-> x✝ : Fin 5  ⊢ dev s d x x✝ = (dev c d x + dev s d c) x✝ -/ simp [dev]
  have q (d) : B *ᵥ dev t d c = -(A *ᵥ dev s d c) := by
    have : (A + B) *ᵥ dev s d c = B *ᵥ dev s d t := by rw [hc, mulVec_mulVec, I, one_mulVec]
    rw [eq_sub_of_add_eq (sp s d t c).symm, mulVec_sub, ← this, add_mulVec]; /-> ⊢ B *ᵥ dev s d c - (A *ᵥ dev s d c + B *ᵥ dev s d c) = -(A *ᵥ dev s d c) -/ abel
  have pr (x) : f x * g x = exp (-∑ d, A *ᵥ dev s d c ⬝ᵥ dev s d t) * exp (-QQ (A + B) c x) := by
    simp only [hf, hg, ← exp_add, ← neg_add, QQ, ← sum_add_distrib]; congr 3; ext d
    --> d : Fin 3
    --> ⊢ dev s d x ⬝ᵥ A *ᵥ dev s d x + dev t d x ⬝ᵥ B *ᵥ dev t d x = A *ᵥ dev s d c ⬝ᵥ dev s d t + dev c d x ⬝ᵥ (A + B) *ᵥ dev c d x
    rw [sp s d c x, sp t d c x, eq_sub_of_add_eq' (sp s d t c).symm]
    --> ⊢ (dev c d x + dev s d c) ⬝ᵥ A *ᵥ (dev c d x + dev s d c) + (dev c d x + dev t d c) ⬝ᵥ B *ᵥ (dev c d x + dev t d c) = A *ᵥ dev s d c ⬝ᵥ (dev s d c - dev t d c) + dev c d x ⬝ᵥ (A + B) *ᵥ dev c d x
    simp only [mulVec_add, add_mulVec, dotProduct_add, add_dotProduct, sym_dot a.1 (dev s d c) (dev c d x), sym_dot b.1 (dev t d c) (dev c d x), q, dotProduct_neg, dotProduct_comm (A *ᵥ _), sub_dotProduct]; /-> ⊢ dev c d x ⬝ᵥ A *ᵥ dev c d x + dev c d x ⬝ᵥ A *ᵥ dev s d c + (dev c d x ⬝ᵥ A *ᵥ dev s d c + dev s d c ⬝ᵥ A *ᵥ dev s d c) + (dev c d x ⬝ᵥ B *ᵥ dev c d x + -(dev c d x ⬝ᵥ A *ᵥ dev s d c) + -(dev c d x ⬝ᵥ A *ᵥ dev s d c + dev t d c ⬝ᵥ A *ᵥ dev s d c)) = dev s d c ⬝ᵥ A *ᵥ dev s d c - dev t d c ⬝ᵥ A *ᵥ dev s d c + (dev c d x ⬝ᵥ A *ᵥ dev c d x + dev c d x ⬝ᵥ B *ᵥ dev c d x) -/ ring
  generalize exp (-∑ d, A *ᵥ dev s d c ⬝ᵥ dev s d t) = K at *
  --> K : ℝ;  pr : ∀ (x : Cf), f x * g x = K * rexp (-QQ (A + B) c x)  ⊢ (Hq f) g = K * Z * …
  have n (i) (R : Space) : HI volume (fun x => 1 / ‖x i - R‖ * exp (-QQ (A + B) c x)) (Z * cl (V i i) (‖c i - R‖ ^ 2)) := by
    simpa [Pi.single_apply] using ecg_coul C I (z c) (Pi.single i 1) (by simp) R
  have e (i j) : HI volume (fun x => (if j < i then 1 / ‖x i - x j‖ else 0) * exp (-QQ (A + B) c x)) (Z * if j < i then cl (V i i - 2 * V i j + V j j) (‖c i - c j‖ ^ 2) else 0) := by
    split_ifs with h
    swap; /-> h : ¬j < i  ⊢ HI volume (fun x => 0 * rexp (-QQ (A + B) c x)) (Z * 0) -/ · simp [HI]
    --> h : j < i  ⊢ HI volume (fun x => 1 / ‖x i - x j‖ * rexp (-QQ (A + B) c x)) (Z * …)
    have this (x : Cf) : ∑ l, (Pi.single i 1 - Pi.single j 1 : Fin 5 → ℝ) l • x l = x i - x j := by simp [sub_smul, Pi.single_apply]
    refine (ecg_coul C I (z c) (Pi.single i 1 - Pi.single j 1) (fun k => by simpa [h.ne] using congrFun k i) 0).cg (fun x => by rw [this, sub_zero]) ?_
    --> ⊢ Z * cl ((Pi.single i 1 - Pi.single j 1) ⬝ᵥ V *ᵥ (Pi.single i 1 - Pi.single j 1)) (‖∑ i_1, (Pi.single i 1 - Pi.single j 1) i_1 • c i_1 - 0‖ ^ 2) = Z * …
    rw [this, sub_zero]; congr 2; simp [mulVec_sub, vs i j]; /-> ⊢ V i i - V i j - (V i j - V j j) = V i i - 2 * V i j + V j j -/ ring
  refine ((((HI.sum univ fun i _ => (HI.sum univ fun d _ => ecg_mom C I (z c) d (A i) (B i) ((A *ᵥ dev s d c) i) (-(A *ᵥ dev s d c) i)).mul 2).add
    (HI.sum univ fun i _ => (HI.sum univ fun j _ => e i j).sub (HI.sum (range 3) fun l _ => (n i (vec (RN l))).mul (ZN l)))).add ((z c).mul (EN - Eup))).mul K |>.cg (fun x => ?_) ?_).2
  --> x : Cf
  --> ⊢ K * (∑ i, 2 * ∑ i_1, (A i ⬝ᵥ dev c i_1 x + (A *ᵥ dev s i_1 c) i) * (B i ⬝ᵥ dev c i_1 x + -(A *ᵥ dev s i_1 c) i) * rexp (-QQ (A + B) c x) + ∑ i, (∑ i_1, (if i_1 < i then 1 / ‖x i - x i_1‖ else 0) * rexp (-QQ (A + B) c x) - ∑ i_1 ∈ range 3, ZN i_1 * (1 / ‖x i - vec (RN i_1)‖ * rexp (-QQ (A + B) c x))) + (EN - Eup) * rexp (-QQ (A + B) c x)) = Hd f g x
  · have this (i d) : ∂_{e5 i d} f x * ∂_{e5 i d} g x = 4 * K * ((A i ⬝ᵥ dev c d x + (A *ᵥ dev s d c) i) * (B i ⬝ᵥ dev c d x + -(A *ᵥ dev s d c) i) * exp (-QQ (A + B) c x)) := by
      have r {A : M5} (h : Aᵀ = A) (s) : A *ᵥ Pi.single i 1 ⬝ᵥ dev s d x = A i ⬝ᵥ dev c d x + (A *ᵥ dev s d c) i := by
        rw [dotProduct_comm, sym_dot h, single_one_dotProduct, sp s d c, mulVec_add]; /-> ⊢ (A *ᵥ dev c d x + A *ᵥ dev s d c) i = A i ⬝ᵥ dev c d x + (A *ᵥ dev s d c) i -/ rfl
      rw [show e5 i d = dir (Pi.single i 1) (ev3 d) by funext j; simp [e5, dir, Pi.single_apply], ecg_der a.1 hf, ecg_der b.1 hg, r a.1, r b.1, q, mul_mul_mul_comm, pr, Pi.neg_apply]; /-> ⊢ -(2 * …) * -(2 * …) * (K * rexp (-QQ (A + B) c x)) = 4 * K * ((A i ⬝ᵥ dev c d x + (A *ᵥ dev s d c) i) * (B i ⬝ᵥ dev c d x + -(A *ᵥ dev s d c) i) * rexp (-QQ (A + B) c x)) -/ ring
    --> this : ∀ (i : Fin 5) (d : Fin 3), (∂_{e5 i d} f) x * (∂_{e5 i d} g) x = 4 * K * ((A i ⬝ᵥ dev c d x + (A *ᵥ dev s d c) i) * (B i ⬝ᵥ dev c d x + -(A *ᵥ dev s d c) i) * rexp (-QQ (A + B) c x))
    simp only [Hd, this, pr, pot_eq']; simp only [← mul_assoc (ZN _), ← mul_sum, ← sum_mul, ← sub_mul]; ring
  --> ⊢ K * (∑ i, 2 * ∑ i_1, (A i ⬝ᵥ V *ᵥ B i / 2 + (A *ᵥ dev s i_1 c) i * -(A *ᵥ dev s i_1 c) i) * Z + ∑ i, ((∑ i_1, Z * if i_1 < i then cl (V i i - 2 * V i i_1 + V i_1 i_1) (‖c i - c i_1‖ ^ 2) else 0) - ∑ i_1 ∈ range 3, ZN i_1 * (Z * cl (V i i) (‖c i - vec (RN i_1)‖ ^ 2))) + (EN - Eup) * Z) = …
  · simp only [mul_left_comm (ZN _), ← mul_sum _ _ Z, ← mul_sub]; simp only [Fin.sum_univ_five, Fin.sum_univ_three]; ring

theorem pm_lt : ∀ (g : Fin 12) (i : Fin 5), pm g i < 5 := by decide
def pmE (g : Fin 12) : Equiv.Perm (Fin 5) := .ofBijective (fun i => ⟨pm g i, pm_lt g i⟩) (by revert g; /-> ⊢ ∀ (g : Fin 12), Function.Bijective fun i => ⟨pm ↑g ↑i, ⋯⟩ -/ decide +kernel)
theorem pmE_val (g i) : (pmE g i).1 = pm g i := rfl
theorem ea_comm (n i j) : ea n i j = ea n j i := by rw [ea, ea, max_comm, min_comm]
theorem psd_good (A : ℕ → ℕ → ℝ) : (psd 5 fun i j => A i j - dl i j 0.0001) ↔ ∀ v, 0.0001 * (v ⬝ᵥ v) ≤ v ⬝ᵥ (of fun i j : Fin 5 => A i j) *ᵥ v := by
  have this (x : ℕ → ℝ) : 0 ≤ bf (range 5) (fun i j => A i j - dl i j 0.0001) x x ↔
      0.0001 * ((fun i : Fin 5 => x i) ⬝ᵥ fun i => x i) ≤ (fun i : Fin 5 => x i) ⬝ᵥ (of fun i j : Fin 5 => A i j) *ᵥ fun i => x i := by
    rw [bf_sub, bf_dl _ fun _ => _, sub_nonneg]; /-> ⊢ ∑ a ∈ range 5, x a * 1e-4 * x a ≤ bf (range 5) A x x ↔ … -/ simp only [bf, sum_range, dotProduct, mulVec, mul_sum, of_apply, mul_assoc, mul_left_comm (x _) 0.0001]
  exact ⟨fun h v => by simpa using (this _).1 (h fun i => if h : i < 5 then v ⟨i, h⟩ else 0), fun h x => (this x).2 (h _)⟩
theorem ea_good (H : Facts) {n} (h : n < nE) : Good (of fun i j => ea n i j) := ⟨by ext; exact ea_comm .., (psd_good _).1 (f_ea H n h)⟩
theorem elem_eq (H : Facts) {n l} (hn : n < nE) (hl : l < nE) (p : Fin 12) {f g : S5} (hf : ∀ x, f x = exp (-QQ (of fun i j => ea n i j) (fun i => vec (es n i)) x))
    (hg : ∀ x, g x = exp (-QQ (of fun i j => ea l i j) (fun i => vec (es l i)) x)) : elem n l p 0 = Hq f (sperm (pmE p)⁻¹ g) := by
  unfold elem; extract_lets B C G0 G1 G2 G3 G4 D V F x q S T P
  --> B C G0 G1 G2 G3 G4 : ℕ → ℕ → ℝ;  D : ℕ → ℝ;  V F x q : ℕ → ℕ → ℝ;  S T P : ℝ
  --> ⊢ S * (T + P + (EN - Eup)) = (Hq f) ((sperm (pmE p)⁻¹) g)
  have pe (v : Fin 5 → ℝ) : v ∘ ⇑(pmE p)⁻¹ ⬝ᵥ (of fun i j : Fin 5 => ea l i j) *ᵥ (v ∘ ⇑(pmE p)⁻¹) = v ⬝ᵥ (of fun i j : Fin 5 => B i j) *ᵥ v := by
    simp only [dotProduct, mulVec]; rw [← Equiv.sum_comp (pmE p)]; /-> ⊢ ∑ i, (v ∘ ⇑(pmE p)⁻¹) ((pmE p) i) * ∑ x, of (fun i j => ea l ↑i ↑j) ((pmE p) i) x * (v ∘ ⇑(pmE p)⁻¹) x = ∑ x, v x * ∑ x_1, of (fun i j => B ↑i ↑j) x x_1 * v x_1 -/ exact sum_congr rfl fun i _ => by rw [← Equiv.sum_comp (pmE p)]; /-> i : Fin 5;  x✝ : i ∈ univ  ⊢ (v ∘ ⇑(pmE p)⁻¹) ((pmE p) i) * ∑ i_1, of (fun i j => ea l ↑i ↑j) ((pmE p) i) ((pmE p) i_1) * (v ∘ ⇑(pmE p)⁻¹) ((pmE p) i_1) = v i * ∑ x, of (fun i j => B ↑i ↑j) i x * v x -/ simp [B, pmE_val]
  have a := ea_good H hn
  --> a : Good (of fun i j => ea n ↑i ↑j)
  have b : Good (of fun i j => B i j) := ⟨by ext; exact ea_comm .., fun v => by
    --> v : Fin 5 → ℝ  ⊢ 1e-4 * v ⬝ᵥ v ≤ v ⬝ᵥ (of fun i j => B ↑i ↑j) *ᵥ v
    have := (ea_good H hl).2 (v ∘ ⇑(pmE p)⁻¹); /-> this : 1e-4 * v ∘ ⇑(pmE p)⁻¹ ⬝ᵥ v ∘ ⇑(pmE p)⁻¹ ≤ v ∘ ⇑(pmE p)⁻¹ ⬝ᵥ (of fun i j => ea l ↑i ↑j) *ᵥ v ∘ ⇑(pmE p)⁻¹ -/ rwa [pe, comp_equiv_dotProduct_comp_equiv] at this⟩
  have K := gsI_spec (n := 5) (C := C) (by norm_num) (fun i j => congrArg₂ (· + ·) (ea_comm n i j) (ea_comm l _ _)) ((psd_good C).2 fun v => by
    --> v : Fin 5 → ℝ  ⊢ 1e-4 * v ⬝ᵥ v ≤ v ⬝ᵥ (of fun i j => C ↑i ↑j) *ᵥ v
    rw [show (of fun i j : Fin 5 => C i j) = (of fun i j : Fin 5 => ea n i j) + of fun i j : Fin 5 => B i j from rfl, add_mulVec, dotProduct_add]
    --> ⊢ 1e-4 * v ⬝ᵥ v ≤ v ⬝ᵥ (of fun i j => ea n ↑i ↑j) *ᵥ v + v ⬝ᵥ (of fun i j => B ↑i ↑j) *ᵥ v
    linarith only [a.2 v, b.2 v, show 0 ≤ v ⬝ᵥ v from sum_nonneg fun _ _ => mul_self_nonneg _]) 4 le_rfl
  --> K : ∀ i < 5, 0 < ∑ b ∈ range 5, gsI 5 C 4 i b * C b i ∧ ∀ j < 5, bf (range 5) C (gsI 5 C 4 i) (gsI 5 C 4 j) = dl i j (∑ b ∈ range 5, gsI 5 C 4 i b * C b i)
  have g1 : gsI 5 C 1 = G1 := rfl
  have g2 : gsI 5 C 2 = G2 := by ext; /-> ⊢ gsI 5 C 2 x✝¹ x✝ = G2 x✝¹ x✝ -/ rw [gsI, g1]
  have g3 : gsI 5 C 3 = G3 := by ext; /-> ⊢ gsI 5 C 3 x✝¹ x✝ = G3 x✝¹ x✝ -/ rw [gsI, g2]
  have g4 : gsI 5 C 4 = G4 := by ext; /-> ⊢ gsI 5 C 4 x✝¹ x✝ = G4 x✝¹ x✝ -/ rw [gsI, g3]
  have up := gsI_up 5 C 4
  --> up : ∀ (i a : ℕ), i ≤ a → gsI 5 C 4 i a = dl i a 1
  rw [g4] at K up; clear g1 g2 g3 g4; clear_value G4
  --> K : ∀ i < 5, 0 < ∑ b ∈ range 5, G4 i b * C b i ∧ ∀ j < 5, bf (range 5) C (G4 i) (G4 j) = dl i j (∑ b ∈ range 5, G4 i b * C b i)
  --> up : ∀ (i a : ℕ), i ≤ a → G4 i a = dl i a 1
  let G : M5 := of fun i j => G4 i j
  have d1 : G.det = 1 := by
    rw [det_of_lowerTriangular G fun i j (h : i < j) => (up i j h.le).trans (if_neg (by omega))]; /-> ⊢ ∏ i, G i i = 1 -/ exact prod_eq_one fun i _ => (up i i le_rfl).trans (if_pos rfl)
  have d2 : G * (of fun i j : Fin 5 => C i j) * Gᵀ = diagonal fun i : Fin 5 => D i := by
    ext i j; refine Eq.trans ?_ (((K i i.2).2 j j.2).trans (if_congr Fin.val_inj rfl rfl))
    --> i j : Fin 5  ⊢ ((G * of fun i j => C ↑i ↑j) * Gᵀ) i j = bf (range 5) C (G4 ↑i) (G4 ↑j)
    simp only [Matrix.mul_apply, bf, sum_range, sum_mul]; /-> ⊢ ∑ j_1, ∑ i_1, G i i_1 * of (fun i j => C ↑i ↑j) i_1 j_1 * Gᵀ j_1 j = ∑ i_1, ∑ i_2, G4 ↑i ↑i_1 * C ↑i_1 ↑i_2 * G4 ↑j ↑i_2 -/ exact sum_comm
  have dp (i : Fin 5) : 0 < D i := (K i i.2).1
  have I : (of fun i j : Fin 5 => C i j) * (of fun i j : Fin 5 => V i j) = 1 := by
    rw [show (of fun i j : Fin 5 => V i j) = Gᵀ * (diagonal fun i : Fin 5 => (D i)⁻¹) * G by
      ext i j; rw [Matrix.mul_apply]; simp only [mul_diagonal, V, sum_range, G, of_apply, transpose_apply]; /-> i j : Fin 5  ⊢ ∑ i_1, G4 ↑i_1 ↑i * G4 ↑i_1 ↑j / D ↑i_1 = ∑ j_1, G4 ↑j_1 ↑i * (D ↑j_1)⁻¹ * G4 ↑j_1 ↑j -/ exact sum_congr rfl fun _ _ => by ring,
      ← mul_assoc, mul_eq_one_comm, ← mul_assoc, ← mul_assoc, d2]
    --> ⊢ ((diagonal fun i => D ↑i) * diagonal fun i => (D ↑i)⁻¹) = 1
    simp [(dp _).ne']
  rw [ecg_elem a b I (ecg_norm dp d2 d1) (t := fun i => vec (es l (pm p i))) (c := fun i => vec (x i)) hf (fun y => ?_) fun d => ?_]
  · simp only [Nat.mul_zero, Nat.zero_mod, show ∀ s r, clo 0 s r = cl s r from fun _ _ => if_pos (.inl rfl), vsq, S, T, P, q, sum_range, prod_range, Fin.sum_univ_three]; rfl
  --> y : Cf
  --> ⊢ ((sperm (pmE p)⁻¹) g) y = rexp (-QQ (of fun i j => B ↑i ↑j) (fun i => vec (es l (pm ↑p ↑i))) y)
  · simp only [sperm_apply, hg, QQ, ← pe]; congr 3; funext d; /-> d : Fin 3  ⊢ dev (fun i => vec (es l ↑i)) d (y ∘ ⇑(pmE p)⁻¹) ⬝ᵥ (of fun i j => ea l ↑i ↑j) *ᵥ dev (fun i => vec (es l ↑i)) d (y ∘ ⇑(pmE p)⁻¹) = dev (fun i => vec (es l (pm ↑p ↑i))) d y ∘ ⇑(pmE p)⁻¹ ⬝ᵥ (of fun i j => ea l ↑i ↑j) *ᵥ dev (fun i => vec (es l (pm ↑p ↑i))) d y ∘ ⇑(pmE p)⁻¹ -/ congr 2 <;> ext i <;> simp [dev, ← pmE_val]
  --> d : Fin 3
  --> ⊢ (dev (fun i => vec (es n ↑i)) d fun i => vec (x ↑i)) = (of fun i j => V ↑i ↑j) *ᵥ (of fun i j => B ↑i ↑j) *ᵥ dev (fun i => vec (es n ↑i)) d fun i => vec (es l (pm ↑p ↑i))
  · have this (c : ℕ → ℝ) : vec c d = c d := by fin_cases d <;> rfl
    ext i; /-> i : Fin 5  ⊢ dev (fun i => vec (es n ↑i)) d (fun i => vec (x ↑i)) i = ((of fun i j => V ↑i ↑j) *ᵥ …) i -/ simp only [dev, this, x, F, sum_range, mulVec, dotProduct, of_apply, add_sub_cancel_left]

theorem clo_le (s r) : clo 2 s r ≤ clo 0 s r ∧ clo 0 s r ≤ clo 1 s r := by
  by_cases h : s < 0.00000001
  --> h : s < 1e-8
  · simp [clo, h]
  --> h : ¬s < 1e-8
  have a : 0.0001 ≤ √s := le_sqrt_of_sq_le (by linarith)
  have := abs_le.1 ((cla_err (s := s) (r := r) (by linarith)).trans (div_le_div_of_nonneg_left (by norm_num) (by norm_num) a))
  --> this : -(6e-22 / 1e-4) ≤ cla s r - cl s r ∧ cla s r - cl s r ≤ 6e-22 / 1e-4
  simp only [clo, h, or_false, if_true, one_ne_zero, two_ne_zero, if_false, Nat.reduceEqDiff]; norm_num at this ⊢; /-> this : cl s r ≤ cla s r + 3 / 500000000000000000 ∧ cla s r ≤ 3 / 500000000000000000 + cl s r  ⊢ cla s r ≤ cl s r + 1 / 100000000000000000 ∧ cl s r ≤ cla s r + 1 / 100000000000000000 -/ constructor <;> linarith
theorem elem_mono (n l g) {o u} (a : ∀ s r, clo o s r ≤ clo u s r) (b : ∀ s r, clo (2 * u % 3) s r ≤ clo (2 * o % 3) s r) (H : Facts) (hn : n < nE) (hl : l < nE) :
    elem n l g o ≤ elem n l g u := by
  unfold elem; extract_lets B C G0 G1 G2 G3 G4 D V F x q S T P P'
  --> B C G0 G1 G2 G3 G4 : ℕ → ℕ → ℝ;  D : ℕ → ℝ;  V F x q : ℕ → ℕ → ℝ;  S T P P' : ℝ
  --> ⊢ S * (T + P + (EN - Eup)) ≤ S * (T + P' + (EN - Eup))
  have : P ≤ P' := sum_le_sum fun i _ => sub_le_sub (sum_le_sum fun j _ => by split_ifs; exacts [a _ _, le_rfl]) (sum_le_sum fun n _ => mul_le_mul_of_nonneg_left (b _ _) (ZN_nn n))
  refine mul_le_mul_of_nonneg_left (add_le_add (add_le_add le_rfl this) le_rfl) (mul_nonneg (exp_pos _).le (prod_nonneg fun i _ => ?_))
  --> i : ℕ;  x✝ : i ∈ range 5  ⊢ 0 ≤ gn (D i)
  unfold gn; generalize PI / D i = y
  --> y : ℝ  ⊢ 0 ≤ y * √y
  obtain h | h := le_total 0 y
  --> h : 0 ≤ y
  · positivity
  --> h : y ≤ 0
  · rw [sqrt_eq_zero_of_nonpos h, mul_zero]
def HE0 (n l : ℕ) := ∑ g ∈ range 12, (-1) ^ (g / 3 + g / 6) * elem n l g 0
theorem HE_le (H : Facts) {n l} (hn : n < nE) (hl : l < nE) : ec n * HE0 n l * ec l ≤ ec n * HE n l * ec l := by
  simp only [HE0, HE, mul_sum, sum_mul]; refine sum_le_sum fun g _ => ?_
  --> g : ℕ;  x✝ : g ∈ range 12
  --> ⊢ ec n * ((-1) ^ (g / 3 + g / 6) * elem n l g 0) * ec l ≤ ec n * ((-1) ^ (g / 3 + g / 6) * elem n l g (if 0 < ec n * (-1) ^ (g / 3 + g / 6) * ec l then 1 else 2)) * ec l
  split_ifs with h
  --> h : 0 < ec n * (-1) ^ (g / 3 + g / 6) * ec l
  --> ⊢ ec n * ((-1) ^ (g / 3 + g / 6) * elem n l g 0) * ec l ≤ ec n * ((-1) ^ (g / 3 + g / 6) * elem n l g 1) * ec l
  · linarith [mul_le_mul_of_nonneg_left (elem_mono n l g (o := 0) (u := 1) (fun s r => (clo_le s r).2) (fun s r => (clo_le s r).1) H hn hl) h.le]
  --> h : ¬0 < ec n * (-1) ^ (g / 3 + g / 6) * ec l
  --> ⊢ ec n * ((-1) ^ (g / 3 + g / 6) * elem n l g 0) * ec l ≤ ec n * ((-1) ^ (g / 3 + g / 6) * elem n l g 2) * ec l
  · linarith [mul_le_mul_of_nonpos_left (elem_mono n l g (o := 2) (u := 0) (fun s r => (clo_le s r).1) (fun s r => (clo_le s r).2) H hn hl) (not_lt.1 h)]
theorem trial_state (H : Facts) : ∃ F φ D, Rp F φ D ∧ Pauli 3 φ ∧ KE D D + Vt (φ * φ) < Eup * E5 (φ * φ) := by
  choose! f hf using fun n (h : n < nE) => (ea_good H h).schwartz fun i => vec (es n i)
  --> f : ℕ → S5
  --> hf : ∀ n < nE, ∀ (x : Cf), (f n) x = rexp (-QQ (of fun i j => ea n ↑i ↑j) (fun i => vec (es n ↑i)) x)
  let sg (g : Fin 12) : ℝ := (-1) ^ (g.1 / 3 + g.1 / 6)
  let A (f : S5) := ∑ g, sg g • sperm (pmE g)⁻¹ f
  let mu (p g : Fin 12) : Fin 12 := Fin.ofNat 12 (pm g (pm p 0) + 3 * ((p.1 / 3 + g.1 / 3) % 2) + 6 * (p.1 / 6 + g.1 / 6))
  have m1 : ∀ p, Function.Bijective (mu p) := by decide +kernel
  have m2 : ∀ p g : Fin 12, (∀ i : Fin 5, pm (mu p g) i = pm g (pm p i)) ∧ (-1 : ℤ) ^ (g.1 / 3 + g.1 / 6) = (-1) ^ (p.1 / 3 + p.1 / 6) * (-1) ^ ((mu p g).1 / 3 + (mu p g).1 / 6) := by decide +kernel
  have an (p f) : sperm (pmE p)⁻¹ (A f) = sg p • A f := by
    rw [map_sum, smul_sum]; refine Fintype.sum_bijective _ (m1 p) _ _ fun g => ?_
    --> g : Fin 12
    --> ⊢ (sperm (pmE p)⁻¹) (sg g • (sperm (pmE g)⁻¹) f) = sg p • sg (mu p g) • (sperm (pmE (mu p g))⁻¹) f
    rw [map_smul, smul_smul, show sg g = sg p * sg (mu p g) by simp only [sg]; exact_mod_cast (m2 p g).2, show pmE (mu p g) = pmE g * pmE p from Equiv.ext fun i => Fin.ext ((m2 p g).1 i)]; /-> ⊢ (sg p * sg (mu p g)) • (sperm (pmE p)⁻¹) ((sperm (pmE g)⁻¹) f) = (sg p * sg (mu p g)) • (sperm (pmE g * pmE p)⁻¹) f -/ rfl
  have he (n) (hn : n ∈ range nE) (l) (hl : l ∈ range nE) : HE0 n l = Hq (A (f n)) (A (f l)) / 12 := by
    have this (p) : sg p * Hq (sperm (pmE p)⁻¹ (f n)) (A (f l)) = Hq (f n) (A (f l)) := by rw [← Hq_perm (pmE p)⁻¹ (f n), an, map_smul]; /-> ⊢ sg p * (Hq ((sperm (pmE p)⁻¹) (f n))) (A (f l)) = sg p • (Hq ((sperm (pmE p)⁻¹) (f n))) (A (f l)) -/ rfl
    rw [mem_range] at hn hl
    --> hn : n < nE;  hl : l < nE
    rw [lcl]; simp only [this]; rw [lcr, HE0, sum_range]; /-> ⊢ ∑ i, (-1) ^ (↑i / 3 + ↑i / 6) * elem n l (↑i) 0 = (∑ x, ∑ a, sg a * (Hq (f n)) ((sperm (pmE a)⁻¹) (f l))) / 12 -/ simp [elem_eq H hn hl _ (hf n hn) (hf l hl), sg]
  have neg : bf (range nE) (fun n l => if l < n then 2 * HE0 n l else if l = n then HE0 n l else 0) ec ec < 0 := by
    refine lt_of_le_of_lt (sum_le_sum fun n a => sum_le_sum fun l b => ?_) (f_HE H)
    --> n : ℕ;  a : n ∈ range nE;  l : ℕ;  b : l ∈ range nE
    --> ⊢ ec n * … n l * ec l ≤ (ec n * if l < n then 2 * HE n l else if l = n then HE n l else 0) * ec l
    have := HE_le H (mem_range.1 a) (mem_range.1 b)
    --> this : ec n * HE0 n l * ec l ≤ ec n * HE n l * ec l
    beta_reduce; /-> ⊢ (ec n * …) * ec l ≤ … -/ split_ifs <;> linarith only [this]
  rw [bf_lower fun n a l b => by rw [he n a l b, he l b n a, Hq_comm], bf_congr he, bf_div, bf, ← lc2] at neg
  --> neg : (Hq (∑ a ∈ range nE, ec a • A (f a))) (∑ a ∈ range nE, ec a • A (f a)) / 12 < 0
  obtain ⟨φ, D, r⟩ := s5_rp (∑ n ∈ range nE, ec n • A (f n))
  --> φ : Bc Cf;  D : Dv;  r : Rp (⇑(∑ n ∈ range nE, ec n • A (f n))) φ D
  rw [Hq_eq, (Hd_rp r r).2] at neg
  --> neg : (KE D D + Vt (φ * φ) - Eup * E5 (φ * φ)) / 12 < 0
  refine ⟨_, φ, D, r, r.pauli.1 fun i j n e x => ?_, by linarith only [neg]⟩
  --> i j : Fin 5;  n : i ≠ j;  e : ↑i < 3 ↔ ↑j < 3;  x : Fin 5 → Space
  --> ⊢ (∑ n ∈ range nE, ec n • A (f n)) (x ∘ ⇑(Equiv.swap i j)) = -(∑ n ∈ range nE, ec n • A (f n)) x
  obtain ⟨p, a, b⟩ : ∃ p : Fin 12, Odd (p.1 / 3 + p.1 / 6) ∧ ∀ l : Fin 5, pm p l = Equiv.swap i j l := by revert i j; /-> ⊢ ∀ (i j : Fin 5), i ≠ j → (↑i < 3 ↔ ↑j < 3) → … -/ decide +kernel
  have this (f) : A f (x ∘ Equiv.swap i j) = -A f x := by
    have := an p f
    --> this : (sperm (pmE p)⁻¹) (A f) = sg p • A f
    rw [show pmE p = Equiv.swap i j from Equiv.ext fun l => Fin.ext (b l), Equiv.swap_inv] at this
    --> this : (sperm (Equiv.swap i j)) (A f) = sg p • A f
    rw [← sperm_apply, this]; /-> ⊢ (sg p • A f) x = -(A f) x -/ simp [sg, a.neg_one_pow]
  simp [this]
end
end
end Numerics
end
theorem main : Facts → Claim (2.07719) ∧ ¬Claim (2.44551) :=
  fun H => Numerics.conclude H (Numerics.trial_state H) (Numerics.f_fin H)
```
